# The two-valley electron gas of a silicon transistor: a lower bound proved in Lean

## Problem

I want a rigorous lower bound on the ground-state energy of the two-dimensional electron gas with two valleys, as in the inversion layer of a silicon transistor, in effective hartree per electron. Two spins and two valleys make four equally populated kinds of electron, and the exclusion principle acts only within each kind. There is one electron for each disc of radius 2 effective bohr. The electrons are nonrelativistic and repel as 1/r, and a rigid, uniform positive background makes the system neutral. The energy includes the background's own. The n² electrons move in a plane, and the background covers n × n square cells of it, in the limit of large n. The known value, from published diffusion Monte Carlo, is -0.2933.

## Result

The exact value is at least -0.3052149. That is below the reference value by 4.1% of that value's size.

## The claim in Lean 4

```lean
import Mathlib

open MeasureTheory

abbrev Space := EuclideanSpace ℝ (Fin 2)

/-- The Wigner–Seitz radius: a disc of this radius holds one electron on average. -/
noncomputable def rs : ℝ := 2

/-- The number of kinds of electron: spins times valleys. -/
abbrev kinds : ℕ := 4

/-- `ψ` is a normalised state of `N` electrons, of which electron `i` is of the kind `i % kinds`. -/
def IsState (N : ℕ) (ψ : (Fin N → Space) → ℝ) : Prop :=
  ContDiff ℝ (⊤ : ℕ∞) ψ ∧ HasCompactSupport ψ ∧
    (∀ i j : Fin N, i ≠ j → i.val % kinds = j.val % kinds →
      ∀ x, ψ (x ∘ Equiv.swap i j) = -ψ x) ∧
    ∫ x, ψ x ^ 2 = 1

noncomputable def kinetic {N : ℕ} (ψ : (Fin N → Space) → ℝ) : ℝ :=
  1 / 2 * ∫ x, ∑ i, ∑ k, fderiv ℝ ψ x (Pi.single i (EuclideanSpace.single k 1)) ^ 2

/-- The mean energy of `ψ`, if particles at `x` have the potential energy `V x`. -/
noncomputable def energy {N : ℕ} (V ψ : (Fin N → Space) → ℝ) : ℝ :=
  kinetic ψ + ∫ x, V x * ψ x ^ 2

/-- The side of a square that holds one electron on average. -/
noncomputable def side : ℝ := √Real.pi * rs

/-- The edges of a cell, which has one electron and a unit of uniform positive charge. -/
noncomputable def edge : Fin 2 → Space :=
  ![!₂[side, 0], !₂[0, side]]

/-- The electric potential at `r` of the positive charge in `n` cells along each edge. -/
noncomputable def background (n : ℕ) (r : Space) : ℝ :=
  ∫ t in Set.Icc (0 : Fin 2 → ℝ) (fun _ => n), 1 / ‖r - ∑ k, t k • edge k‖

/-- The Coulomb energy of electrons at `x` and of that positive charge. -/
noncomputable def coulomb {N : ℕ} (n : ℕ) (x : Fin N → Space) : ℝ :=
  (∑ i, ∑ j ∈ Finset.Iio i, 1 / ‖x i - x j‖) - (∑ i, background n (x i)) +
    (∫ t in Set.Icc (0 : Fin 2 → ℝ) (fun _ => n), background n (∑ k, t k • edge k)) / 2

/-- At every large enough size, every state's energy per electron is at least `bound`. -/
def Claim (bound : ℝ) : Prop :=
  ∀ᶠ n : ℕ in Filter.atTop, ∀ ψ, IsState (n ^ 2) ψ →
    n ^ 2 * bound ≤ energy (coulomb n) ψ
```

## Numerical facts

These assertions were checked in ball arithmetic. The proof assumes them, as the proposition `Facts` about exact real numbers, with their definitions in the namespace `Numerics`. A body of `...` stands for an array in the certificate.

```python
bits = 256
# Sections ending in _0, _1, _2 are the three families of orbitals. Sections ending in _b0 ... _b4 are the
# four symmetry blocks of the two-body inequality, and the one-body inequality. See solver/README.md.
def size(i: Nat) -> Nat: ...
def par(i: Nat) -> Real: ...
def fH(s: Nat) -> Nat: ...
def fR(s: Nat) -> Nat: ...
def fb(s: Nat) -> Real: ...
def bsize(k: Nat) -> Nat: ...
def halfm(k: Nat, p: Nat) -> Nat: ...
def Ld(s: Nat, k: Nat, p: Nat, n: Nat) -> Real: ...
def nnode(k: Nat) -> Nat: ...
def node(k: Nat, i: Nat) -> Real: ...
def weight(k: Nat, p: Nat) -> Real: ...
alpha = par(0)
mu = par(1)
Hmax = max(fH(0), max(fH(1), fH(2)))
assert 0 < alpha and 0 < par(2) and all(0 < fb(s) for s in range(3))

# The integral over the plane of |x|^k exp(-a |x|^2).
def gm(k: Nat, a: Real) -> Real:
    return pi * ((1 if k % 2 == 0 else sqrt(pi) / 2) * prod((2 * i + 2 + k % 2) / 2 for i in range(k // 2))) / sqrt(a) ** (k + 2)
def Sg(b: Real, i: Nat, j: Nat, k: Nat, l: Nat) -> Real:
    return gm(2 * (j + k), b) if j + k == i + l else 0
@table(Hmax, Hmax, 2 * Hmax)
def kr(i: Nat, j: Nat, m: Nat) -> Real:
    return sum(choose(i, k) * choose(j, l) * (-1) ** l if k + l == m else 0 for k in range(i + 1) for l in range(j + 1))
def hc(b: Real, i: Nat, j: Nat, k: Nat) -> Real:
    return pi / b * choose(i, k) * choose(j, k) * factorial(k) / b ** k * (pi / b) ** (i - k) * (-(pi / b)) ** (j - k)
# The data are in orthonormal bases, and the proof uses monomials. It assumes nothing about these conversions.
def tomono(b: Real, i: Nat, j: Nat, k: Nat) -> Real:
    return (-1) ** k * choose(i + k, k) * choose(j + k, k) * factorial(k) / sqrt(pi * factorial(i + k) * factorial(j + k)) * sqrt(2 * b) ** (i + j + 1)
def am(k: Nat, p: Nat) -> Nat:
    return 2 * halfm(k, p) + k // 2
@table(3, 4, size(0), 2 * Hmax)
def Lc(s: Nat, k: Nat, p: Nat, r: Nat) -> Real:
    m = am(k, p)
    return sum(choose(r + m, r - n) * factorial(r) * sqrt(pi * factorial(n + m) / factorial(n)) * Ld(s, k, p, n) for n in range(r + 1)) / sqrt(4 * fb(s)) ** (2 * r + m + 1)

# U(r) is at least the reciprocal of the short-range potential erfc(alpha r) / r.
def uc(l: Nat) -> Real: ...
def up(l: Nat) -> Nat: ...
def ua(l: Nat) -> Real: ...
nU = size(1)
nr = size(2)
def U(r: Real) -> Real:
    return sum(uc(l) * (r ** up(l) * exp(ua(l) * r ** 2)) for l in range(nU))
def rr(i: Nat) -> Real:
    return (par(3) * i) ** 2
assert 1 < nU and up(0) == 0 and up(1) == 0 and all(0 < uc(l) and 0 <= ua(l) and all(ua(l) < pi ** 2 / fb(s) for s in range(3)) for l in range(nU))
assert (1.1 * alpha) ** 2 <= ua(1) and 1 <= uc(1) * (2 / sqrt(pi) * (alpha / 10)) * exp((ua(1) - (1.1 * alpha) ** 2) * rr(nr) ** 2)
assert all(rr(i + 1) <= U(rr(i)) * (1 - erf(alpha * rr(i + 1))) for i in range(nr))

# The Gram matrix of the relative functions, with the weight U, is at most Lam Lam^T.
def place(s: Nat, i: Nat, j: Nat) -> Nat: ...
def who(x: Nat, u: Nat) -> Nat: ...
@table(3, 3, 4 * Hmax)
def mom(s: Nat, t: Nat, n: Nat) -> Real:
    return sum(uc(l) * gm(2 * n + up(l), pi ** 2 / (2 * fb(s)) + pi ** 2 / (2 * fb(t)) - ua(l)) for l in range(nU))
@table(3, 2 * Hmax, 2 * Hmax, 2 * Hmax)
def hct(s: Nat, i: Nat, j: Nat, k: Nat) -> Real:
    return hc(2 * fb(s), i, j, k)
def gram(s: Nat, i: Nat, j: Nat, t: Nat, k: Nat, l: Nat) -> Real:
    return sum(hct(s, i, j, m) * hct(t, k, l, n) * (mom(s, t, j - m + (k - n)) if j - m + (k - n) == i - m + (l - n) else 0) for m in range(i + 1) for n in range(k + 1))
def Lam(k: Nat, p: Nat, s: Nat, i: Nat, j: Nat) -> Real:
    return (Lc(s, k, p, j) if i == j + am(k, p) else 0) + (-1) ** k * (Lc(s, k, p, i) if j == i + am(k, p) else 0)
@table(size(3), 4, size(0))
def Lamt(x: Nat, k: Nat, p: Nat) -> Real:
    return Lam(k, p, who(x, 0), who(x, 1), who(x, 2))
assert all(place(s, i, j) < size(3) and who(place(s, i, j), 0) == s and who(place(s, i, j), 1) == i and who(place(s, i, j), 2) == j for s in range(3) for i in range(2 * fH(s) - 1) for j in range(2 * fH(s) - 1))
assert psd(size(3), lambda x, y: sum(Lamt(x, k, p) * Lamt(y, k, p) for k in range(4) for p in range(bsize(k))) - gram(who(x, 0), who(x, 1), who(x, 2), who(y, 0), who(y, 1), who(y, 2)))

# The contracted orbital (i, j) of a cubic operator in the role k has i + qq = j + pp.
def pp(k: Nat, L: Nat, i1: Nat, j1: Nat, i2: Nat, j2: Nat) -> Nat:
    return i1 + i2 if k == 0 else i1 + j2 + L
def qq(k: Nat, L: Nat, i1: Nat, j1: Nat, i2: Nat, j2: Nat) -> Nat:
    return j1 + j2 + L if k == 0 else j1 + i2

def less(a: Nat, b: Nat) -> Nat:
    return 2 if a < b else 1 if a == b else 0

# ---- Family 0 ----
def L_0(r: Nat) -> Nat: ...
def nu_0(r: Nat) -> Real: ...
def cd_0(r: Nat, i1: Nat, j1: Nat, i2: Nat, j2: Nat, i3: Nat) -> Real: ...
def lamd_0(r: Nat, n: Nat) -> Real: ...
def betad_0(r: Nat, k: Nat, n: Nat) -> Real: ...
def wB_0(j1: Nat, j2: Nat, i3: Nat, i4: Nat) -> Nat: ...
def idx_0(j1: Nat, j2: Nat, i3: Nat, i4: Nat) -> Nat: ...
def unB_0(x: Nat, u: Nat) -> Nat: ...
H_0 = fH(0)
R_0 = fR(0)
R1_0 = fR(3 + 0)
b_0 = fb(0)
bx_0 = par(2)
nb_0 = size(4)
def hf_0(k: Nat, p: Nat) -> Nat:
    return halfm(k, p)
def Lc_0(k: Nat, p: Nat, r: Nat) -> Real:
    return Lc(0, k, p, r)
@table(H_0, H_0, H_0)
def hm_0(i: Nat, j: Nat, k: Nat) -> Real:
    return tomono(b_0, i, j, k)
@table(R_0, H_0, H_0, H_0, H_0, H_0)
def ca_0(r: Nat, i1: Nat, j1: Nat, i2: Nat, j2: Nat, i3: Nat) -> Real:
    return sum(hm_0(i1, j1, k) * cd_0(r, i1 + k, j1 + k, i2, j2, i3) for k in range(H_0 - max(i1, j1)))
@table(R_0, H_0, H_0, H_0, H_0, H_0)
def cb_0(r: Nat, i1: Nat, j1: Nat, i2: Nat, j2: Nat, i3: Nat) -> Real:
    return sum(hm_0(i2, j2, k) * ca_0(r, i1, j1, i2 + k, j2 + k, i3) for k in range(H_0 - max(i2, j2)))
@table(R_0, H_0, H_0, H_0, H_0, H_0)
def cm_0(r: Nat, i1: Nat, j1: Nat, i2: Nat, j2: Nat, i3: Nat) -> Real:
    j3 = j1 + i2 + i3 - (i1 + j2 + L_0(r))
    return par(4) * sum(hm_0(i3, j3, k) * cb_0(r, i1, j1, i2, j2, i3 + k) for k in range(H_0 - max(i3, j3)))
@table(R_0, H_0)
def lamm_0(r: Nat, j: Nat) -> Real:
    return sum(tomono(b_0, j + L_0(r), j, k) * lamd_0(r, j + k) for k in range(H_0 - j))
@table(R_0, 2, nb_0)
def beta_0(r: Nat, u: Nat, j: Nat) -> Real:
    return sum(tomono(b_0 if u == 0 else bx_0, j + L_0(r), j, k) * betad_0(r, u, j + k) for k in range(nb_0 - j))
def c_0(r: Nat, i1: Nat, j1: Nat, i2: Nat, j2: Nat, i3: Nat, j3: Nat) -> Real:
    return (cm_0(r, i1, j1, i2, j2, i3) if r < R1_0 else (cm_0(r, i1, j1, i2, j2, i3) + cm_0(r, j1, i1, j2, i2, j3)) / 2) if i1 + j2 + j3 + L_0(r) == j1 + i2 + i3 else 0
def lam_0(r: Nat, i: Nat, j: Nat) -> Real:
    return lamm_0(r, j) if i == j + L_0(r) else 0
def bb_0(k: Nat) -> Real:
    return b_0 if k == 0 else bx_0
@table(H_0, H_0, H_0, H_0)
def S_0(i: Nat, j: Nat, k: Nat, l: Nat) -> Real:
    return Sg(b_0 + b_0, i, j, k, l)
def xs_0(k: Nat, r: Nat, i: Nat, j: Nat, i1: Nat, j1: Nat, i2: Nat, j2: Nat) -> Real:
    return c_0(r, i, j, i1, j1, i2, j2) if k == 0 else c_0(r, i1, j1, i, j, i2, j2) if k == 2 else c_0(r, i1, j1, i2, j2, i, j)
def ys_0(k: Nat, r: Nat, i: Nat, j: Nat, i1: Nat, j1: Nat, i2: Nat, j2: Nat) -> Real:
    return c_0(r, i, j, i1, j1, i2, j2) if k == 0 else -c_0(r, i1, j1, i, j, i2, j2) if k == 2 else nu_0(r) * c_0(r, i1, j1, i2, j2, i, j) - (real(2) if k == 1 else 1) * c_0(r, i1, j1, i, j, i2, j2)
def oi_0(k: Nat, i1: Nat, j1: Nat, i2: Nat, j2: Nat, r: Nat) -> Nat:
    return pp(k, L_0(r), i1, j1, i2, j2) - qq(k, L_0(r), i1, j1, i2, j2)
def oj_0(k: Nat, i1: Nat, j1: Nat, i2: Nat, j2: Nat, r: Nat) -> Nat:
    return qq(k, L_0(r), i1, j1, i2, j2) - pp(k, L_0(r), i1, j1, i2, j2)
def cnt_0(k: Nat, i1: Nat, j1: Nat, i2: Nat, j2: Nat, r: Nat) -> Nat:
    return H_0 - oi_0(k, i1, j1, i2, j2, r) - oj_0(k, i1, j1, i2, j2, r)
@table(4, H_0, H_0, H_0, H_0, R_0, H_0)
def X_0(k: Nat, i1: Nat, j1: Nat, i2: Nat, j2: Nat, r: Nat, n: Nat) -> Real:
    return xs_0(k, r, n + oi_0(k, i1, j1, i2, j2, r), n + oj_0(k, i1, j1, i2, j2, r), i1, j1, i2, j2) if n < cnt_0(k, i1, j1, i2, j2, r) else 0
@table(4, H_0, H_0, H_0, H_0, R_0, H_0)
def Y_0(k: Nat, i1: Nat, j1: Nat, i2: Nat, j2: Nat, r: Nat, n: Nat) -> Real:
    i = oi_0(k, i1, j1, i2, j2, r)
    j = oj_0(k, i1, j1, i2, j2, r)
    return sum(S_0(n + i, n + j, m + i, m + j) * ys_0(k, r, m + i, m + j, i1, j1, i2, j2) for m in range(cnt_0(k, i1, j1, i2, j2, r))) if n < cnt_0(k, i1, j1, i2, j2, r) else 0
# One contraction between a cubic operator and its adjoint.
def con_0(k: Nat, i1: Nat, j1: Nat, i2: Nat, j2: Nat, i3: Nat, j3: Nat, i4: Nat, j4: Nat) -> Real:
    return sum(X_0(k, i1, j1, i2, j2, r, n) * Y_0(k, i3, j3, i4, j4, r, n) for r in range(R_0) for n in range(cnt_0(k, i1, j1, i2, j2, r))) if pp(k, 0, i1, j1, i2, j2) + qq(k, 0, i3, j3, i4, j4) == qq(k, 0, i1, j1, i2, j2) + pp(k, 0, i3, j3, i4, j4) else 0
# The local two-body kernel.
def h2_0(i1: Nat, j1: Nat, i2: Nat, j2: Nat, i3: Nat, j3: Nat, i4: Nat, j4: Nat) -> Real:
    return con_0(0, i1, j1, i2, j2, i3, j3, i4, j4) + con_0(1, i1, j1, i3, j3, i4, j4, i2, j2) + con_0(2, i1, j1, i4, j4, i3, j3, i2, j2) + 2 * sum(lam_0(r, i2, j2) * c_0(r, i1, j1, i3, j3, i4, j4) for r in range(R_0))
# Its sum over the eight symmetries (transposition, exchange, reflection), kept on about an eighth of the entries.
# The operators from R1 on are their own mirror images.
def cp_0(first: Nat, count: Nat, k: Nat, i1: Nat, j1: Nat, i2: Nat, j2: Nat, i3: Nat, j3: Nat, i4: Nat, j4: Nat) -> Real:
    return sum(X_0(k, i1, j1, i2, j2, first + r, n) * Y_0(k, i3, j3, i4, j4, first + r, n) for r in range(count) for n in range(cnt_0(k, i1, j1, i2, j2, first + r))) if pp(k, 0, i1, j1, i2, j2) + qq(k, 0, i3, j3, i4, j4) == qq(k, 0, i1, j1, i2, j2) + pp(k, 0, i3, j3, i4, j4) else 0
def both_0(k: Nat, i1: Nat, j1: Nat, i2: Nat, j2: Nat, i3: Nat, j3: Nat, i4: Nat, j4: Nat) -> Real:
    return cp_0(0, R1_0, k, i1, j1, i2, j2, i3, j3, i4, j4) + cp_0(0, R1_0, k, j1, i1, j2, i2, j3, i3, j4, i4) + 2 * cp_0(R1_0, R_0 - R1_0, k, i1, j1, i2, j2, i3, j3, i4, j4)
def lin_0(i1: Nat, j1: Nat, i2: Nat, j2: Nat, i3: Nat, j3: Nat, i4: Nat, j4: Nat) -> Real:
    return 0 if sum(1 if i2 == j2 + L_0(r) else 0 for r in range(R_0)) == 0 else sum(lam_0(r, i2, j2) * c_0(r, i1, j1, i3, j3, i4, j4) for r in range(R_0))
def h2s_0(i1: Nat, j1: Nat, i2: Nat, j2: Nat, i3: Nat, j3: Nat, i4: Nat, j4: Nat) -> Real:
    return both_0(1, i1, j1, i3, j3, i4, j4, i2, j2) + both_0(1, i3, j3, i1, j1, i2, j2, i4, j4) + 2 * (lin_0(i1, j1, i2, j2, i3, j3, i4, j4) + lin_0(i3, j3, i4, j4, i1, j1, i2, j2) + lin_0(j1, i1, j2, i2, j3, i3, j4, i4) + lin_0(j3, i3, j4, i4, j1, i1, j2, i2) + both_0(0, i1, j1, i2, j2, i3, j3, i4, j4) + both_0(2, i1, j1, i4, j4, i3, j3, i2, j2))
def h2f_0(i1: Nat, j1: Nat, i2: Nat, j2: Nat, i3: Nat, j3: Nat, i4: Nat, j4: Nat) -> Real:
    return wB_0(j1, j2, i3, i4) * less(min(i1 + i2, j3 + j4), min(j1 + j2, i3 + i4)) / 8 * (h2s_0(i1, j1, i2, j2, i3, j3, i4, j4) + h2s_0(i2, j2, i1, j1, i4, j4, i3, j3))
def h2x_0(j1: Nat, j2: Nat, i3: Nat, i4: Nat, j3: Nat, j4: Nat, i1: Nat) -> Real:
    return h2f_0(i1, j1, j1 + j2 + i3 + i4 - (i1 + j3 + j4), j2, i3, j3, i4, j4) if i1 + j3 + j4 <= j1 + j2 + i3 + i4 and j1 + j2 + i3 + i4 < i1 + j3 + j4 + H_0 and min(j1 + j2 + i3 + i4 - (j3 + j4), j3 + j4) <= min(j1 + j2, i3 + i4) else 0
@table(size(5 + 0), H_0, H_0, H_0)
def h2t_0(z: Nat, j3: Nat, j4: Nat, i1: Nat) -> Real:
    return h2x_0(unB_0(z, 0), unB_0(z, 1), unB_0(z, 2), unB_0(z, 3), j3, j4, i1)
# Its change to total and relative momenta: first the holomorphic variables, then their conjugates.
@table(size(5 + 0), 2 * H_0 - 1, 2 * H_0 - 1)
def At_0(z: Nat, m: Nat, n: Nat) -> Real:
    J = unB_0(z, 0) + unB_0(z, 1) + unB_0(z, 2) + unB_0(z, 3)
    top = min(unB_0(z, 0) + unB_0(z, 1), unB_0(z, 2) + unB_0(z, 3))
    return sum(kr(x, y, n) * sum(kr(w + (J + 1 - (x + y + H_0)), J - (x + y) - (w + (J + 1 - (x + y + H_0))), m) * h2t_0(z, x, y, w + (J + 1 - (x + y + H_0))) for w in range(min(H_0, J + 1 - (x + y)) - (J + 1 - (x + y + H_0)))) if (n <= x + y and m + x + y <= J) and min(J - (x + y), x + y) <= top else 0 for x in range(H_0) for y in range(H_0))
# The same table in the order in which it is read.
@table(2 * H_0 - 1, 2 * H_0 - 1, size(5 + 0))
def Au_0(m: Nat, n: Nat, z: Nat) -> Real:
    return At_0(z, m, n)
def KA_0(j1: Nat, j2: Nat, i3: Nat, i4: Nat, m1: Nat, n2: Nat, m: Nat) -> Real:
    return 0 if wB_0(j1, j2, i3, i4) == 0 else kr(j1, j2, m) * Au_0(m1, n2, idx_0(j1, j2, i3, i4))
@table(2 * H_0 - 1, 2 * H_0 - 1, 2 * H_0 - 1, 2 * H_0 - 1, 4 * H_0 - 3)
def Wt_0(m1: Nat, n2: Nat, m: Nat, n: Nat, l: Nat) -> Real:
    J = l + (m1 + m + n + n2) // 2
    return sum(kr(x, y, n) * sum(KA_0(w + (J + 1 - (x + y + H_0)), J - (x + y) - (w + (J + 1 - (x + y + H_0))), x, y, m1, n2, m) for w in range(min(H_0, J + 1 - (x + y)) - (J + 1 - (x + y + H_0)))) if n <= x + y and m + x + y <= J else 0 for x in range(H_0) for y in range(H_0)) if (m1 + m + n + n2) % 2 == 0 and J < 4 * H_0 - 3 else 0
def am_0(k: Nat, p: Nat) -> Nat:
    return 2 * hf_0(k, p) + k // 2
def WL_0(k: Nat, q: Nat, i: Nat, j: Nat, l: Nat) -> Real:
    sign = (-1) ** k
    return sum(Lc_0(k, q, r) * (Wt_0(i, r, j, r + am_0(k, q), l) + sign * Wt_0(i, r + am_0(k, q), j, r, l)) for r in range(2 * H_0 - 1 - am_0(k, q)))
@table(4, H_0, 2 * H_0 - 1, size(0), 4 * H_0 - 3)
def WLt_0(k: Nat, m: Nat, r: Nat, q: Nat, l: Nat) -> Real:
    return WL_0(k, q, r + (2 * m + k // 2), r, l) + (-1) ** k * WL_0(k, q, r, r + (2 * m + k // 2), l) if r < 2 * H_0 - 1 - (2 * m + k // 2) else 0
def LWL_0(k: Nat, p: Nat, q: Nat, l: Nat) -> Real:
    return sum(Lc_0(k, p, r) * WLt_0(k, hf_0(k, p), r, q, l) for r in range(2 * H_0 - 1 - am_0(k, p)))
assert (R1_0 <= R_0 and all(L_0(R1_0 + r) == 0 for r in range(R_0 - R1_0))) and all(wB_0(i, j, k, l) + wB_0(j, i, l, k) + wB_0(k, l, i, j) + wB_0(l, k, j, i) == 4 and (wB_0(i, j, k, l) == 0 or unB_0(idx_0(i, j, k, l), 0) == i and unB_0(idx_0(i, j, k, l), 1) == j and unB_0(idx_0(i, j, k, l), 2) == k and unB_0(idx_0(i, j, k, l), 3) == l) for i in range(H_0) for j in range(H_0) for k in range(H_0) for l in range(H_0))
# The one-body kernel, its symbol, and the constant.
@table(R_0, H_0, H_0)
def ov_0(r: Nat, i: Nat, j: Nat) -> Real:
    return sum(beta_0(r, k, n) * Sg(b_0 + bb_0(k), i, j, n + L_0(r), n) for k in range(2) for n in range(nb_0))
@table(H_0, H_0, H_0, H_0)
def h1_0(i1: Nat, j1: Nat, i2: Nat, j2: Nat) -> Real:
    return sum(S_0(i, j, k, l) * con_0(3, i1, j1, i, j, i2, j2, k, l) if j + k == i + l else 0 for i in range(H_0) for j in range(H_0) for k in range(H_0) for l in range(H_0)) + 2 * sum((nu_0(r) * c_0(r, i1, j1, i2, j2, i, j) - c_0(r, i1, j1, i, j, i2, j2)) * ov_0(r, i, j) for r in range(R_0) for i in range(H_0) for j in range(H_0)) + sum(lam_0(r, i1, j1) * lam_0(r, i2, j2) for r in range(R_0))
def oc_0(k: Nat, l: Nat) -> Real:
    return (sum(h1_0(i1, j1, i2, j2) if i1 + j2 == l else 0 for i1 in range(H_0) for j1 in range(H_0) for i2 in range(H_0) for j2 in range(H_0)) if k == 0 else 0) + 2 * sum(lam_0(r, i, j) * beta_0(r, k, n) if i + n == l else 0 for r in range(R_0) for i in range(H_0) for j in range(H_0) for n in range(nb_0))
cst_0 = sum(beta_0(r, k, n) * beta_0(r, u, m) * (nu_0(r) * Sg(bb_0(k) + bb_0(u), n + L_0(r), n, m + L_0(r), m)) for r in range(R_0) for k in range(2) for n in range(nb_0) for u in range(2) for m in range(nb_0))

# Left out here: 252 repetitive lines, which define L_1, nu_1, cd_1, lamd_1, betad_1, wB_1, idx_1, unB_1, hf_1, Lc_1, hm_1, ca_1 and more.

# ---- Two-body block 0 ----
n_b0 = bsize(0)
ns_b0 = 3
c0_b0 = 1 / 2
c1_b0 = real(0)
def D_b0(s: Nat) -> Nat:
    return 4 * fH(s) - 3
def e_b0(s: Nat) -> Real:
    return 4 * fb(s)
Dm_b0 = 4 * Hmax
def P_b0(s: Nat, p: Nat, q: Nat, l: Nat) -> Real:
    return (LWL_0(0, p, q, l) if s == 0 else LWL_1(0, p, q, l) if s == 1 else LWL_2(0, p, q, l)) if l < D_b0(s) else 0
nT_b0 = nnode(0)
def T_b0(i: Nat) -> Real:
    return node(0, i)
def wt_b0(p: Nat) -> Real:
    return weight(0, p)
# For all t >= 0, the sum over s and l of exp(-e t) P t^l is at most c0 + c1 t, by cubic Hermite interpolation.
@table(ns_b0, n_b0, n_b0, Dm_b0 + 4)
def d0_b0(s: Nat, p: Nat, q: Nat, l: Nat) -> Real:
    return (P_b0(s, p, q, l) + P_b0(s, q, p, l) if q < p else P_b0(s, p, p, l) if q == p else 0) if l < D_b0(s) else 0
@table(n_b0)
def w2_b0(p: Nat) -> Real:
    return wt_b0(p) ** 2
@table(ns_b0, n_b0, Dm_b0 + 4, Dm_b0 + 4)
def fr_b0(s: Nat, p: Nat, l: Nat, m: Nat) -> Real:
    return w2_b0(p) * sum(w2_b0(q) * d0_b0(s, p, q, l) * d0_b0(s, p, q, m) for q in range(p + 1)) if l < D_b0(s) and m < D_b0(s) else 0
@table(ns_b0, Dm_b0 + 4, Dm_b0 + 4)
def frs_b0(s: Nat, l: Nat, m: Nat) -> Real:
    return sum(fr_b0(s, p, l, m) for p in range(n_b0))
def co_b0(s: Nat, l: Nat, a: Nat) -> Real:
    return choose(4, a) * (-e_b0(s)) ** (4 - a) * prod(l + 1 + i for i in range(a))
# The squared Frobenius norm of the weighted fourth derivative.
@table(ns_b0, 2 * Dm_b0)
def fc_b0(s: Nat, j: Nat) -> Real:
    return sum(sum(co_b0(s, l, a) * co_b0(s, m, b) * frs_b0(s, l + a, m + b) for a in range(5) for b in range(5)) if l + m == j else 0 for l in range(D_b0(s)) for m in range(D_b0(s)))
@table(nT_b0 + 1, 2 * Dm_b0)
def pw_b0(i: Nat, j: Nat) -> Real:
    return T_b0(i) ** j
@table(2 * Dm_b0, 2 * Dm_b0)
def bin_b0(j: Nat, r: Nat) -> Real:
    return choose(j, r)
@table(nT_b0 + 1)
def err_b0(i: Nat) -> Real:
    return (T_b0(i + 1) - T_b0(i)) ** 4 / 288 * sum(exp(-e_b0(s) * T_b0(i)) * sqrt(sum(abs(sum(fc_b0(s, j) * bin_b0(j, r) * pw_b0(i, j - r) for j in range(2 * D_b0(s)))) * (T_b0(i + 1) - T_b0(i)) ** r for r in range(2 * D_b0(s)))) for s in range(ns_b0))
@table(nT_b0 + 1, 2, ns_b0, Dm_b0)
def bf_b0(i: Nat, u: Nat, s: Nat, l: Nat) -> Real:
    return exp(-e_b0(s) * T_b0(i)) * (T_b0(i) ** l + (T_b0(i + 2 * u - 1) - T_b0(i)) / 3 * (l * T_b0(i) ** (l - 1) - e_b0(s) * T_b0(i) ** l))
assert all(0 < wt_b0(p) for p in range(n_b0)) and T_b0(0) <= 0 and 0 <= c1_b0 and all(0 < e_b0(s) for s in range(ns_b0)) and all(T_b0(i) < T_b0(i + 1) for i in range(nT_b0 + 1)) and sum(factorial(l) / (e_b0(s) / 2) ** l * exp(-(e_b0(s) / 2) * T_b0(nT_b0)) * sqrt(sum(d0_b0(s, p, q, l) ** 2 for p in range(n_b0) for q in range(n_b0))) for s in range(ns_b0) for l in range(D_b0(s))) <= c0_b0 + c1_b0 * T_b0(nT_b0) and all(psd(n_b0, lambda p, q: (c0_b0 + c1_b0 * (T_b0(i) + (T_b0(i + 2 * u - 1) - T_b0(i)) / 3) - err_b0(i + u - 1) / wt_b0(p) ** 2 if p == q else 0) - (sum(bf_b0(i, u, s, l) * d0_b0(s, p, q, l) for s in range(ns_b0) for l in range(D_b0(s))) if q <= p else 0)) for i in range(nT_b0 + 1) for u in range(2))

# Left out here: 150 repetitive lines, which define D_b1, e_b1, P_b1, T_b1, wt_b1, d0_b1, w2_b1, fr_b1, frs_b1, co_b1, fc_b1, pw_b1 and more.

# ---- The one-body inequality ----
n_b4 = 1
ns_b4 = 6
c0_b4 = -mu
c1_b4 = 2 * pi ** 2
def D_b4(s: Nat) -> Nat:
    return 2 * fH(s // 2) + size(4)
def e_b4(s: Nat) -> Real:
    return fb(s // 2) + (fb(s // 2) if s % 2 == 0 else par(2))
Dm_b4 = 2 * Hmax + size(4)
def P_b4(s: Nat, p: Nat, q: Nat, l: Nat) -> Real:
    return oc_0(s % 2, l) if s // 2 == 0 else oc_1(s % 2, l) if s // 2 == 1 else oc_2(s % 2, l)
# Left out here: 38 repetitive lines, which define T_b4, wt_b4, d0_b4, w2_b4, fr_b4, frs_b4, co_b4, fc_b4, pw_b4, bin_b4, err_b4, bf_b4.

# ---- The bound ----
assert all(real(4) <= nu_0(r) for r in range(R_0)) and all(real(4) <= nu_1(r) for r in range(R_1)) and all(real(4) <= nu_2(r) for r in range(R_2))
assert -0.3052149 < show(mu - (cst_0 + cst_1 + cst_2) * (pi * real(2) ** 2) - (alpha + 1 / real(2) ** 2 / alpha) / sqrt(pi))
```

The certificate's arrays, by value or by size: size = [362, 12, 1000000, 1331, 16, 16576, 1701, 175]; par = [0.07911542970284399, 3.209821785582874, 1168.000520838977, 1.124266847644569e-05, 0.9999849161275675]; fH = [16, 9, 5]; fb = [115.6718681259865, 13.754086578595304, 1.3861513306722402]; bsize = [362, 305, 332, 332]; halfm: 4 × 362; Ld: 3 × 4 × 362 × 32; nnode = [194, 145, 170, 152, 177]; node: 5 × 196; weight: 5 × 362; uc: 12; up = [0, 0, 2, 3, 5, 6, 9, 10, 14, 1, 2, 3]; ua: 12; place: 3 × 32 × 32; who: 1331 × 3; fR = [5, 2, 2, 1, 0, 0]; L_0 = [1, 0, 0, 0, 0]; nu_0 = [4.0, 4.0, 4.0, 4.0, 1.152921504606847e+18]; cd_0: 5 × 16 × 16 × 16 × 16 × 16; lamd_0: 5 × 16; betad_0: 5 × 2 × 16; wB_0: 16 × 16 × 16 × 16; idx_0: 16 × 16 × 16 × 16; unB_0: 16576 × 4; L_1 = [0, 0]; nu_1 = [4.0, 4.0]; cd_1: 2 × 9 × 9 × 9 × 9 × 9; lamd_1: 2 × 9; betad_1: 2 × 2 × 16; wB_1: 9 × 9 × 9 × 9; idx_1: 9 × 9 × 9 × 9; unB_1: 1701 × 4; L_2 = [0, 0]; nu_2 = [4.0, 4.0]; cd_2: 2 × 5 × 5 × 5 × 5 × 5; lamd_2: 2 × 5; betad_2: 2 × 2 × 16; wB_2: 5 × 5 × 5 × 5; idx_2: 5 × 5 × 5 × 5; unB_2: 175 × 4.

The calls to `show` printed:

```text
[-0.3052144103607743351618492 +/- 3.07e-26]
```

## Proof

Comments that start with `-->` or `/->` are Lean's own output: what is new in the first goal and its hypotheses before the next tactic, apart from very long entries. In them, … is a subterm that hasn't changed since that goal or hypothesis was last shown.

```lean
set_option maxHeartbeats 2000000
/-! Bounded integrable functions, and their inner product. -/
noncomputable section
namespace EG
open ComplexConjugate
variable {α β : Type} [MeasureSpace α] [MeasureSpace β]

structure Good (f : α → ℂ) : Prop where
  m : Measurable f
  i : Integrable f
  b : ∃ C, ∀ x, ‖f x‖ ≤ C

theorem Good.zero : Good (fun _ : α => (0 : ℂ)) := ⟨measurable_const, by simp, 0, by simp⟩
theorem Good.add {f g : α → ℂ} (hf : Good f) (hg : Good g) : Good (fun x => f x + g x) := by
  obtain ⟨C, hC⟩ := hf.b
  --> C : ℝ;  hC : ∀ (x : α), ‖f x‖ ≤ C
  obtain ⟨D, hD⟩ := hg.b
  --> D : ℝ;  hD : ∀ (x : α), ‖g x‖ ≤ D
  exact ⟨hf.m.add hg.m, hf.i.add hg.i, C + D, fun x => norm_add_le_of_le (hC x) (hD x)⟩
theorem Good.mul_bdd {f g : α → ℂ} (hf : Good f) (hm : Measurable g) (hb : ∃ C, ∀ x, ‖g x‖ ≤ C) :
    Good (fun x => f x * g x) := by
  obtain ⟨C, hC⟩ := hf.b
  --> C : ℝ;  hC : ∀ (x : α), ‖f x‖ ≤ C
  obtain ⟨D, hD⟩ := hb
  --> D : ℝ;  hD : ∀ (x : α), ‖g x‖ ≤ D
  exact ⟨hf.m.mul hm, hf.i.mul_bdd hm.aestronglyMeasurable (.of_forall hD), C * D,
    fun x => norm_mul_le_of_le (hC x) (hD x)⟩
theorem Good.mul {f g : α → ℂ} (hf : Good f) (hg : Good g) : Good (fun x => f x * g x) :=
  hf.mul_bdd hg.m hg.b
theorem Good.const_mul {f : α → ℂ} (hf : Good f) (c : ℂ) : Good (fun x => c * f x) := by
  simpa only [mul_comm] using hf.mul_bdd (measurable_const (a := c)) ⟨‖c‖, fun _ => le_rfl⟩
theorem Good.cj {f : α → ℂ} (hf : Good f) : Good (fun x => conj (f x)) :=
  have h := Complex.continuous_conj.measurable.comp hf.m
  ⟨h, hf.i.mono h.aestronglyMeasurable (by simp), by simpa using hf.b⟩
theorem Good.sum {ι : Type} (s : Finset ι) {f : ι → α → ℂ} (hf : ∀ i ∈ s, Good (f i)) :
    Good (fun x => ∑ i ∈ s, f i x) := by
  simpa only [← Finset.sum_apply] using Finset.sum_induction f Good (fun _ _ => Good.add) Good.zero hf
theorem Good.comp {f : α → ℂ} (hf : Good f) {T : β → α} (hT : MeasurePreserving T) :
    Good (fun x => f (T x)) :=
  ⟨hf.m.comp hT.measurable, hT.integrable_comp_of_integrable hf.i, hf.b.imp fun _ h _ => h _⟩
theorem Good.prod {f : α → ℂ} {g : β → ℂ} (hf : Good f) (hg : Good g) :
    Good (fun p : α × β => f p.1 * g p.2) := by
  obtain ⟨C, hC⟩ := hf.b
  --> C : ℝ;  hC : ∀ (x : α), ‖f x‖ ≤ C
  obtain ⟨D, hD⟩ := hg.b
  --> D : ℝ;  hD : ∀ (x : β), ‖g x‖ ≤ D
  exact ⟨(hf.m.comp measurable_fst).mul (hg.m.comp measurable_snd), hf.i.mul_prod hg.i, C * D,
    fun x => norm_mul_le_of_le (hC _) (hD _)⟩
theorem Good.of_cpt [TopologicalSpace α] [OpensMeasurableSpace α]
    [IsFiniteMeasureOnCompacts (volume : Measure α)] {f : α → ℂ} (hc : Continuous f)
    (hs : HasCompactSupport f) : Good f :=
  ⟨hc.measurable, hc.integrable_of_hasCompactSupport hs, hs.exists_bound_of_continuous hc⟩
theorem Good.sq {f : α → ℂ} (hf : Good f) : Integrable (fun x => ‖f x‖ ^ 2) := by
  simpa [pow_two] using (hf.mul hf).i.norm
theorem Good.memLp {f : α → ℂ} (hf : Good f) : MemLp f 2 :=
  (memLp_two_iff_integrable_sq_norm hf.i.1).2 hf.sq

theorem int_comp {F : Type} [NormedAddCommGroup F] [NormedSpace ℝ F] {T : β → α}
    (hT : MeasurePreserving T) {f : α → F} (hf : Integrable f) : ∫ x, f (T x) = ∫ x, f x := by
  rw [← integral_map hT.aemeasurable (hT.map_eq ▸ hf.1), hT.map_eq]
theorem int_re {f : α → ℂ} (hf : Integrable f) : ∫ x, (f x).re = (∫ x, f x).re := integral_re hf
theorem intble_re {f : α → ℂ} (hf : Integrable f) : Integrable fun x => (f x).re := hf.re

def GS (α : Type) [MeasureSpace α] : Submodule ℝ (α → ℂ) where
  carrier := {f | Good f}
  add_mem' := Good.add
  zero_mem' := Good.zero
  smul_mem' c f h := by
    --> ⊢ c • f ∈ {f | Good f}
    have := Good.const_mul h c
    --> this : Good fun x => ↑c * f x
    simp only [← Complex.real_smul] at this
    --> this : Good fun x => c • f x
    exact this
theorem gd (f : GS α) : Good f.1 := f.2

def ip (f g : α → ℂ) : ℂ := ∫ x, conj (f x) * g x
theorem ip_conj (f g : α → ℂ) : conj (ip f g) = ip g f := by
  simp [ip, ← integral_conj, mul_comm]
theorem ip_self (f : α → ℂ) : ip f f = (∫ x, ‖f x‖ ^ 2 : ℝ) := by
  rw [← integral_complex_ofReal]; /-> ⊢ ip f f = ∫ (x : α), ↑(‖f x‖ ^ 2) -/ simp [ip, Complex.conj_mul']
theorem ip_re (f g : α → ℂ) : (ip f g).re = (ip g f).re := by rw [← ip_conj g, Complex.conj_re]
theorem ip_add (f g h : GS α) : (ip f.1 (g + h).1).re = (ip f.1 g.1).re + (ip f.1 h.1).re := by
  simp [ip, mul_add, integral_add ((gd f).cj.mul (gd g)).i ((gd f).cj.mul (gd h)).i]
theorem ip_smul (c : ℝ) (f g : GS α) : (ip f.1 (c • g).1).re = c • (ip f.1 g.1).re := by
  simp [ip, mul_left_comm _ (c : ℂ), integral_const_mul]
def rp : GS α →ₗ[ℝ] GS α →ₗ[ℝ] ℝ :=
  LinearMap.mk₂ ℝ (fun f g => (ip f.1 g.1).re)
    (fun f g h => by rw [ip_re, ip_add, ip_re h.1, ip_re h.1])
    (fun c f g => by rw [ip_re, ip_smul, ip_re]) ip_add ip_smul
theorem rp_def (f g : GS α) : rp f g = (ip f.1 g.1).re := rfl
theorem rp_comm (f g : GS α) : rp f g = rp g f := ip_re _ _
theorem rp_self (f : GS α) : 0 ≤ rp f f := by
  rw [rp_def, ip_self, Complex.ofReal_re]; /-> ⊢ 0 ≤ ∫ (x : α), ‖↑f x‖ ^ 2 -/ positivity
end EG
end

/-! One-particle operators on many-body states, the Pauli principle, and the cubic sum of squares. -/
noncomputable section
namespace EG
open ComplexConjugate Function
abbrev Cf (N : ℕ) := Fin N → Space
variable {N : ℕ}

def sw (i : Fin N) (p : Cf N × Space) : Cf N × Space := (update p.1 i p.2, p.1 i)
@[simp] theorem sw_sw (i : Fin N) (p : Cf N × Space) : sw i (sw i p) = p := by simp [sw]
theorem sw_mp (i : Fin N) : MeasurePreserving (sw i) := by
  have h1 : MeasurePreserving (fun x : Cf (N + 1) => ((fun j => x j.succ, x 0) : Cf N × Space)) :=
    Measure.measurePreserving_swap.comp (volume_preserving_piFinSuccAbove (fun _ => Space) 0)
  have h2 : MeasurePreserving (fun x : Cf (N + 1) => x ∘ Equiv.swap 0 i.succ) :=
    (volume_measurePreserving_piCongrLeft (fun _ => Space) (Equiv.swap 0 i.succ)).symm
  have hm : Measurable (sw i) := by unfold sw; /-> ⊢ Measurable fun p => (update p.1 i p.2, p.1 i) -/ fun_prop
  refine ⟨hm, ?_⟩
  --> ⊢ Measure.map (sw i) volume = volume
  conv_rhs => rw [← (h1.comp h2).map_eq]
  --> ⊢ Measure.map (sw i) volume = Measure.map ((fun x => (fun j => x j.succ, x 0)) ∘ fun x => x ∘ ⇑(Equiv.swap 0 i.succ)) volume
  rw [← h1.map_eq, Measure.map_map hm h1.measurable]
  --> ⊢ Measure.map (sw i ∘ fun x => (fun j => x j.succ, x 0)) volume = …
  congr 1
  --> ⊢ … = (fun x => (fun j => x j.succ, x 0)) ∘ fun x => x ∘ ⇑(Equiv.swap 0 i.succ)
  funext x
  --> x : Cf (N + 1)  ⊢ … x = ((fun x => (fun j => x j.succ, x 0)) ∘ fun x => x ∘ ⇑(Equiv.swap 0 i.succ)) x
  refine Prod.ext (funext fun j => ?_) (by simp [sw])
  --> j : Fin N  ⊢ (… x).1 j = (… x).1 j
  by_cases h : j = i <;> simp [sw, h, Equiv.swap_apply_def]

def e0 (i : Fin N) (u v : Space → ℂ) (F : Cf N → ℂ) (x : Cf N) : ℂ :=
  u (x i) * ∫ y, conj (v y) * F (update x i y)

theorem slice_good {v : Space → ℂ} {F : Cf N → ℂ} (hv : Good v) (hF : Good F) (x : Cf N) (i : Fin N) :
    Good fun y => conj (v y) * F (update x i y) :=
  hv.cj.mul_bdd (hF.m.comp (measurable_update x)) (hF.b.imp fun _ h _ => h _)
theorem ker_good (i : Fin N) {u v : Space → ℂ} {F : Cf N → ℂ} (hu : Good u) (hv : Good v) (hF : Good F) :
    Good fun p : Cf N × Space => u (p.1 i) * (conj (v p.2) * F (update p.1 i p.2)) := by
  convert ((hF.prod hu).comp (sw_mp i)).mul_bdd (hv.cj.m.comp measurable_snd) (hv.cj.b.imp fun _ h _ => h _) using 2
  --> x✝ : Cf N × Space
  --> ⊢ u (x✝.1 i) * ((starRingEnd ℂ) (v x✝.2) * F (update x✝.1 i x✝.2)) = F (sw i x✝).1 * u (sw i x✝).2 * ((fun x => (starRingEnd ℂ) (v x)) ∘ Prod.snd) x✝
  simp only [sw, comp]; /-> ⊢ … = F (update x✝.1 i x✝.2) * u (x✝.1 i) * (starRingEnd ℂ) (v x✝.2) -/ ring
theorem e0_good (i : Fin N) {u v : Space → ℂ} {F : Cf N → ℂ} (hu : Good u) (hv : Good v) (hF : Good F) :
    Good (e0 i u v F) := by
  have h := ker_good i hu hv hF
  --> h : Good fun p => u (p.1 i) * ((starRingEnd ℂ) (v p.2) * F (update p.1 i p.2))
  obtain ⟨C, hC⟩ := hu.b
  --> C : ℝ;  hC : ∀ (x : Space), ‖u x‖ ≤ C
  obtain ⟨D, hD⟩ := hF.b
  --> D : ℝ;  hD : ∀ (x : Cf N), ‖F x‖ ≤ D
  unfold e0
  --> ⊢ Good fun x => u (x i) * ∫ (y : Space), (starRingEnd ℂ) (v y) * F (update x i y)
  refine ⟨?_, ?_, C * ∫ y, ‖conj (v y)‖ * D, fun x => norm_mul_le_of_le (hC _) ?_⟩
  --> ⊢ Measurable fun x => u (x i) * ∫ (y : Space), (starRingEnd ℂ) (v y) * F (update x i y)
  · simpa only [integral_const_mul] using (h.m.stronglyMeasurable.integral_prod_right' (ν := volume)).measurable
  --> ⊢ Integrable (fun x => u (x i) * ∫ (y : Space), (starRingEnd ℂ) (v y) * F (update x i y)) volume
  · simpa only [integral_const_mul] using h.i.integral_prod_left
  --> x : Cf N
  --> ⊢ ‖∫ (y : Space), (starRingEnd ℂ) (v y) * F (update x i y)‖ ≤ ∫ (y : Space), ‖(starRingEnd ℂ) (v y)‖ * D
  · exact norm_integral_le_of_norm_le (hv.cj.i.norm.mul_const D) (.of_forall fun y => norm_mul_le_of_le le_rfl (hD _))

abbrev Orb := GS Space
def ee (i : Fin N) (u v : Orb) : GS (Cf N) →ₗ[ℝ] GS (Cf N) where
  toFun F := ⟨e0 i u.1 v.1 F.1, e0_good i u.2 v.2 F.2⟩
  map_add' F G := by
    --> ⊢ ⟨e0 i ↑u ↑v ↑(F + G), ⋯⟩ = ⟨e0 i ↑u ↑v ↑F, ⋯⟩ + ⟨e0 i ↑u ↑v ↑G, ⋯⟩
    ext x
    --> x : Cf N  ⊢ ↑⟨e0 i ↑u ↑v ↑(F + G), ⋯⟩ x = ↑(⟨e0 i ↑u ↑v ↑F, ⋯⟩ + ⟨e0 i ↑u ↑v ↑G, ⋯⟩) x
    simp [e0, mul_add, integral_add (slice_good v.2 F.2 x i).i (slice_good v.2 G.2 x i).i]
  map_smul' c F := by
    --> ⊢ ⟨e0 i ↑u ↑v ↑(c • F), ⋯⟩ = (RingHom.id ℝ) c • ⟨e0 i ↑u ↑v ↑F, ⋯⟩
    ext x
    --> x : Cf N  ⊢ ↑⟨e0 i ↑u ↑v ↑(c • F), ⋯⟩ x = ↑((RingHom.id ℝ) c • ⟨e0 i ↑u ↑v ↑F, ⋯⟩) x
    simp [e0, mul_left_comm _ (c : ℂ), integral_const_mul]
theorem ee_apply (i : Fin N) (u v : Orb) (F : GS (Cf N)) (x : Cf N) :
    (ee i u v F).1 x = u.1 (x i) * ∫ y, conj (v.1 y) * F.1 (update x i y) := rfl

theorem ee_same (i : Fin N) (a b c d : Orb) {s : ℝ} (h : ip b.1 c.1 = s) (F : GS (Cf N)) :
    ee i a b (ee i c d F) = s • ee i a d F := by
  ext x
  --> x : Cf N  ⊢ ↑((ee i a b) ((ee i c d) F)) x = ↑(s • (ee i a d) F) x
  simp only [ee_apply, update_self, update_idem, ← mul_assoc, integral_mul_const, Submodule.coe_smul,
    Pi.smul_apply, Complex.real_smul, ← h, ip]
  --> ⊢ (↑a (x i) * ∫ (a : Space), (starRingEnd ℂ) (↑b a) * ↑c a) * ∫ (y : Space), (starRingEnd ℂ) (↑d y) * ↑F (update x i y) = (∫ (x : Space), (starRingEnd ℂ) (↑b x) * ↑c x) * ↑a (x i) * ∫ (y : Space), (starRingEnd ℂ) (↑d y) * ↑F (update x i y)
  ring
theorem ee_two {i j : Fin N} (h : i ≠ j) (a b c d : Orb) (F : GS (Cf N)) (x : Cf N) :
    (ee i a b (ee j c d F)).1 x = a.1 (x i) * c.1 (x j) *
      ∫ y : Space × Space, conj (b.1 y.1) * conj (d.1 y.2) * F.1 (update (update x i y.1) j y.2) := by
  have := ((gd b).cj.prod (gd d).cj).mul_bdd (g := fun y => F.1 (update (update x i y.1) j y.2))
    ((gd F).m.comp (by fun_prop)) ((gd F).b.imp fun _ h _ => h _)
  --> this : Good fun x_1 => (starRingEnd ℂ) (↑b x_1.1) * (starRingEnd ℂ) (↑d x_1.2) * ↑F (update (update x i x_1.1) j x_1.2)
  rw [Measure.volume_eq_prod, integral_prod _ this.i]
  --> ⊢ ↑((ee i a b) ((ee j c d) F)) x = ↑a (x i) * ↑c (x j) * ∫ (x_1 : Space) (y : Space), (starRingEnd ℂ) (↑b (x_1, y).1) * (starRingEnd ℂ) (↑d (x_1, y).2) * ↑F (update (update x i (x_1, y).1) j (x_1, y).2)
  simp only [ee_apply, update_of_ne h.symm, mul_assoc, mul_left_comm (conj _) (c.1 (x j)), integral_const_mul]
theorem ee_comm {i j : Fin N} (h : i ≠ j) (a b c d : Orb) (F : GS (Cf N)) :
    ee i a b (ee j c d F) = ee j c d (ee i a b F) := by
  ext x
  --> x : Cf N  ⊢ ↑((ee i a b) ((ee j c d) F)) x = ↑((ee j c d) ((ee i a b) F)) x
  rw [ee_two h, ee_two h.symm, Measure.volume_eq_prod, ← integral_prod_swap, mul_comm (a.1 _)]
  --> ⊢ ↑c (x j) * ↑a (x i) * ∫ (z : Space × Space), (starRingEnd ℂ) (↑b z.swap.1) * (starRingEnd ℂ) (↑d z.swap.2) * ↑F (update (update x i z.swap.1) j z.swap.2) ∂volume.prod volume = ↑c (x j) * ↑a (x i) * ∫ (y : Space × Space), (starRingEnd ℂ) (↑d y.1) * (starRingEnd ℂ) (↑b y.2) * ↑F (update (update x j y.1) i y.2) ∂volume.prod volume
  simp only [Prod.fst_swap, Prod.snd_swap, update_comm h, mul_comm (conj (b.1 _))]
theorem ee_adj (i : Fin N) (u v : Orb) (F G : GS (Cf N)) : rp (ee i u v F) G = rp F (ee i v u G) := by
  have k (u v : Orb) (F G : GS (Cf N)) : Integrable fun p : Cf N × Space =>
      u.1 (p.1 i) * (conj (v.1 p.2) * F.1 (update p.1 i p.2)) * conj (G.1 p.1) := ((ker_good i u.2 v.2 F.2).mul_bdd (g := fun p : Cf N × Space => conj (G.1 p.1))
    (Measurable.comp (f := (Prod.fst : Cf N × Space → Cf N)) (gd G).cj.m measurable_fst) ((gd G).cj.b.imp fun _ h _ => h _)).i
  have e (u v : Orb) (F G : GS (Cf N)) : ip G.1 (ee i u v F).1 =
      ∫ p : Cf N × Space, u.1 (p.1 i) * (conj (v.1 p.2) * F.1 (update p.1 i p.2)) * conj (G.1 p.1) := by
    rw [Measure.volume_eq_prod, integral_prod _ (k u v F G)]
    --> ⊢ ip ↑G ↑((ee i u v) F) = ∫ (x : Cf N) (y : Space), ↑u ((x, y).1 i) * ((starRingEnd ℂ) (↑v (x, y).2) * ↑F (update (x, y).1 i (x, y).2)) * (starRingEnd ℂ) (↑G (x, y).1)
    simp only [ip, ee_apply, integral_mul_const, integral_const_mul, mul_comm (conj (G.1 _))]
  rw [rp_def, rp_def, ← ip_conj, e, e, ← int_comp (sw_mp i) (k u v F G), ← integral_conj]
  --> ⊢ (∫ (x : Cf N × Space), (starRingEnd ℂ) (↑u ((sw i x).1 i) * ((starRingEnd ℂ) (↑v (sw i x).2) * ↑F (update (sw i x).1 i (sw i x).2)) * (starRingEnd ℂ) (↑G (sw i x).1))).re = (∫ (p : Cf N × Space), ↑v (p.1 i) * ((starRingEnd ℂ) (↑u p.2) * ↑G (update p.1 i p.2)) * (starRingEnd ℂ) (↑F p.1)).re
  refine congrArg Complex.re (integral_congr_ae (.of_forall fun p => ?_))
  --> p : Cf N × Space  ⊢ (fun x => …) p = (fun p => …) p
  simp [sw]; /-> ⊢ (starRingEnd ℂ) (↑u p.2) * (↑v (p.1 i) * (starRingEnd ℂ) (↑F p.1)) * ↑G (update p.1 i p.2) = … -/ ring

def EE (u v : Orb) : GS (Cf N) →ₗ[ℝ] GS (Cf N) := ∑ i, ee i u v
theorem EE_apply (u v : Orb) (F : GS (Cf N)) : EE u v F = ∑ i, ee i u v F := by simp [EE]
theorem EE_adj (u v : Orb) (F G : GS (Cf N)) : rp (EE u v F) G = rp F (EE v u G) := by
  simp [EE_apply, ee_adj]
theorem EE_EE (a b c d : Orb) {s : ℝ} (h : ip b.1 c.1 = s) (F : GS (Cf N)) :
    EE a b (EE c d F) = (∑ i, ∑ j, if i = j then 0 else ee i a b (ee j c d F)) + s • EE a d F := by
  rw [EE_apply]
  --> ⊢ ∑ i, (ee i a b) ((EE c d) F) = (∑ i, ∑ j, if i = j then 0 else (ee i a b) ((ee j c d) F)) + s • (EE a d) F
  simp only [EE_apply, map_sum, Finset.smul_sum, ← Finset.sum_add_distrib]
  --> ⊢ ∑ x, ∑ x_1, (ee x a b) ((ee x_1 c d) F) = ∑ x, ((∑ j, if x = j then 0 else (ee x a b) ((ee j c d) F)) + s • (ee x a d) F)
  refine Finset.sum_congr rfl fun i _ => ?_
  --> i : Fin N;  x✝ : i ∈ Finset.univ
  --> ⊢ ∑ x, (ee i a b) ((ee x c d) F) = (∑ j, if i = j then 0 else (ee i a b) ((ee j c d) F)) + s • (ee i a d) F
  rw [← ee_same i a b c d h, ← Fintype.sum_ite_eq i (fun j => ee i a b (ee j c d F)), ← Finset.sum_add_distrib]
  --> ⊢ ∑ x, (ee i a b) ((ee x c d) F) = ∑ x, ((if i = x then 0 else (ee i a b) ((ee x c d) F)) + if i = x then (ee i a b) ((ee x c d) F) else 0)
  refine Finset.sum_congr rfl fun j _ => ?_
  --> j : Fin N;  x✝ : j ∈ Finset.univ
  --> ⊢ (ee i a b) ((ee j c d) F) = (if i = j then 0 else (ee i a b) ((ee j c d) F)) + if i = j then (ee i a b) ((ee j c d) F) else 0
  split_ifs <;> simp
theorem EE_comm (a b c d : Orb) {s t : ℝ} (h : ip b.1 c.1 = s) (h' : ip d.1 a.1 = t) (F : GS (Cf N)) :
    EE a b (EE c d F) = EE c d (EE a b F) - t • EE c b F + s • EE a d F := by
  rw [EE_EE _ _ _ _ h, EE_EE _ _ _ _ h', add_sub_cancel_right, Finset.sum_comm]
  --> ⊢ (∑ y, ∑ x, if x = y then 0 else (ee x a b) ((ee y c d) F)) + s • (EE a d) F = (∑ i, ∑ j, if i = j then 0 else (ee i c d) ((ee j a b) F)) + s • (EE a d) F
  congr 1
  --> ⊢ (∑ y, ∑ x, if x = y then 0 else (ee x a b) ((ee y c d) F)) = ∑ i, ∑ j, if i = j then 0 else (ee i c d) ((ee j a b) F)
  refine Finset.sum_congr rfl fun i _ => Finset.sum_congr rfl fun j _ => ?_
  --> i : Fin N;  x✝¹ : i ∈ Finset.univ;  j : Fin N;  x✝ : j ∈ Finset.univ
  --> ⊢ (if j = i then 0 else (ee j a b) ((ee i c d) F)) = if i = j then 0 else (ee i c d) ((ee j a b) F)
  by_cases e : i = j
  --> e : i = j
  · simp [e]
  --> e : ¬i = j
  · rw [if_neg e, if_neg (Ne.symm e), ee_comm e]

def Anti (ν : ℕ) (F : Cf N → ℂ) : Prop :=
  ∀ i j : Fin N, i ≠ j → i.val % ν = j.val % ν → ∀ x, F (x ∘ Equiv.swap i j) = -F x
theorem Anti.EE {ν : ℕ} {F : GS (Cf N)} (h : Anti ν F.1) (u v : Orb) : Anti ν (EE u v F).1 := by
  intro i j hij hk x
  --> i j : Fin N;  hij : i ≠ j;  hk : ↑i % ν = ↑j % ν;  x : Fin N → Space
  --> ⊢ ↑((EG.EE u v) F) (x ∘ ⇑(Equiv.swap i j)) = -↑((EG.EE u v) F) x
  simp only [EE_apply, Submodule.coe_sum, Finset.sum_apply, ee_apply, ← Finset.sum_neg_distrib]
  --> ⊢ ∑ c, ↑u ((x ∘ ⇑(Equiv.swap i j)) c) * ∫ (y : Space), (starRingEnd ℂ) (↑v y) * ↑F (update (x ∘ ⇑(Equiv.swap i j)) c y) = ∑ x_1, -(↑u (x x_1) * ∫ (y : Space), (starRingEnd ℂ) (↑v y) * ↑F (update x x_1 y))
  refine Fintype.sum_equiv (Equiv.swap i j) _ _ fun k => ?_
  --> k : Fin N
  --> ⊢ ↑u ((x ∘ ⇑(Equiv.swap i j)) k) * ∫ (y : Space), (starRingEnd ℂ) (↑v y) * ↑F (update (x ∘ ⇑(Equiv.swap i j)) k y) = -(↑u (x ((Equiv.swap i j) k)) * ∫ (y : Space), (starRingEnd ℂ) (↑v y) * ↑F (update x ((Equiv.swap i j) k) y))
  simp only [← update_comp_eq_of_injective x (Equiv.swap i j).injective, h i j hij hk, mul_neg, integral_neg, comp_apply]

def swL (i : Fin N) : GS (Cf N × Space) →ₗ[ℝ] GS (Cf N × Space) where
  toFun F := ⟨fun p => F.1 (sw i p), (gd F).comp (sw_mp i)⟩
  map_add' _ _ := rfl
  map_smul' _ _ := rfl
theorem swL_apply (i : Fin N) (F : GS (Cf N × Space)) (p) : (swL i F).1 p = F.1 (sw i p) := rfl
theorem swL_adj (i : Fin N) (F G : GS (Cf N × Space)) : rp (swL i F) G = rp F (swL i G) := by
  rw [rp_def, rp_def, ip, ← int_comp (sw_mp i) ((gd _).cj.mul (gd _)).i]
  --> ⊢ (∫ (x : Cf N × Space), (starRingEnd ℂ) (↑((swL i) F) (sw i x)) * ↑G (sw i x)).re = (ip ↑F ↑((swL i) G)).re
  simp [swL_apply, ip]

theorem pauli {ν : ℕ} (hν : 0 < ν) (F : GS (Cf N × Space)) (h : ∀ y, Anti ν fun x => F.1 (x, y)) :
    ∑ i, rp F (swL i F) ≤ ν * rp F F := by
  rw [← Finset.sum_fiberwise_of_maps_to (t := Finset.range ν) (g := fun i : Fin N => i.val % ν)
    (fun i _ => Finset.mem_range.2 (Nat.mod_lt _ hν))]
  --> ⊢ ∑ j ∈ Finset.range ν, ∑ i with ↑i % ν = j, (rp F) ((swL i) F) ≤ ↑ν * (rp F) F
  refine (Finset.sum_le_card_nsmul _ _ (rp F F) fun k _ => ?_).trans (by simp)
  --> k : ℕ;  x✝ : k ∈ Finset.range ν  ⊢ ∑ i with ↑i % ν = k, (rp F) ((swL i) F) ≤ (rp F) F
  set s : Finset (Fin N) := {i | i.val % ν = k}
  --> ⊢ ∑ i ∈ s, (rp F) ((swL i) F) ≤ (rp F) F
  have h1 (j) (hj : j ∈ s) : ∑ i ∈ s, rp (swL i F) (swL j F) = rp F F + (1 - s.card) * rp F (swL j F) := by
    have : ∀ i ∈ s, rp (swL i F) (swL j F) = (if i = j then rp F F + rp F (swL j F) else 0) - rp F (swL j F) := by
      intro i hi
      --> i : Fin N;  hi : i ∈ s
      rw [swL_adj]
      --> ⊢ (rp F) ((swL i) ((swL j) F)) = (if i = j then (rp F) F + (rp F) ((swL j) F) else 0) - (rp F) ((swL j) F)
      split_ifs with e
      --> e : i = j  ⊢ (rp F) ((swL i) ((swL j) F)) = (rp F) F + (rp F) ((swL j) F) - (rp F) ((swL j) F)
      · rw [add_sub_cancel_right]; congr 1; ext p; /-> p : Cf N × Space  ⊢ ↑((swL i) ((swL j) F)) p = ↑F p -/ simp [swL_apply, e]
      --> e : ¬i = j  ⊢ (rp F) ((swL i) ((swL j) F)) = 0 - (rp F) ((swL j) F)
      · rw [zero_sub, ← map_neg]; congr 1; ext p
        --> p : Cf N × Space  ⊢ ↑((swL i) ((swL j) F)) p = ↑(-(swL j) F) p
        have := h (p.1 j) i j e (by simp_all [s]) (update p.1 j p.2)
        --> this : (fun x => ↑F (x, p.1 j)) (update p.1 j p.2 ∘ ⇑(Equiv.swap i j)) = -(fun x => ↑F (x, p.1 j)) (update p.1 j p.2)
        simp only [swL_apply, sw, Submodule.coe_neg, Pi.neg_apply, ← this, update_of_ne (Ne.symm e)]
        --> ⊢ ↑F (update (update p.1 i p.2) j (p.1 i), p.1 j) = ↑F (update p.1 j p.2 ∘ ⇑(Equiv.swap i j), p.1 j)
        refine congrArg (fun x => F.1 (x, p.1 j)) (funext fun l => ?_)
        --> l : Fin N  ⊢ update (update p.1 i p.2) j (p.1 i) l = (update p.1 j p.2 ∘ ⇑(Equiv.swap i j)) l
        simp only [comp, Equiv.swap_apply_def, update_apply]
        --> ⊢ (if l = j then p.1 i else if l = i then p.2 else p.1 l) = if (if l = i then j else if l = j then i else l) = j then p.2 else p.1 (if l = i then j else if l = j then i else l)
        grind
    rw [Finset.sum_congr rfl this]; simp [hj]; /-> ⊢ (rp F) F + (rp F) ((swL j) F) - ↑s.card * (rp F) ((swL j) F) = (rp F) F + (1 - ↑s.card) * (rp F) ((swL j) F) -/ ring
  have h2 := rp_self (F - ∑ i ∈ s, swL i F)
  --> h2 : 0 ≤ (rp (F - ∑ i ∈ s, (swL i) F)) (F - ∑ i ∈ s, (swL i) F)
  simp only [map_sub, map_sum, LinearMap.sub_apply, LinearMap.sum_apply, Finset.sum_sub_distrib] at h2
  --> h2 : 0 ≤ (rp F) F - ∑ d ∈ s, (rp ((swL d) F)) F - (∑ x ∈ s, (rp F) ((swL x) F) - ∑ x ∈ s, ∑ d ∈ s, (rp ((swL d) F)) ((swL x) F))
  rw [Finset.sum_congr rfl h1] at h2
  --> h2 : 0 ≤ … - (∑ x ∈ s, (rp F) ((swL x) F) - ∑ x ∈ s, ((rp F) F + (1 - ↑s.card) * (rp F) ((swL x) F)))
  simp only [swL_adj, Finset.sum_add_distrib, ← Finset.mul_sum, Finset.sum_const, nsmul_eq_mul] at h2
  --> h2 : 0 ≤ (rp F) F - ∑ x ∈ s, (rp F) ((swL x) F) - (∑ x ∈ s, (rp F) ((swL x) F) - (↑s.card * (rp F) F + (1 - ↑s.card) * ∑ x ∈ s, (rp F) ((swL x) F)))
  exact le_of_mul_le_mul_left (a := (s.card : ℝ) + 1) (by linarith) (by positivity)

def tens (F : GS (Cf N)) (u : Orb) : GS (Cf N × Space) := ⟨fun p => F.1 p.1 * u.1 p.2, (gd F).prod u.2⟩
def B2 (ν : ℝ) : GS (Cf N × Space) →ₗ[ℝ] GS (Cf N × Space) →ₗ[ℝ] ℝ := (ν : ℝ) • rp - ∑ i, rp.compl₂ (swL i)
theorem B2_apply (ν : ℝ) (F G : GS (Cf N × Space)) : B2 ν F G = ν * rp F G - ∑ i, rp F (swL i G) := by simp [B2]
theorem B2_comm (ν : ℝ) (F G : GS (Cf N × Space)) : B2 ν F G = B2 ν G F := by
  simp only [B2_apply, rp_comm F, swL_adj]
theorem B2_tens (ν : ℝ) (F G : GS (Cf N)) (u v : Orb) {s : ℝ} (h : ip u.1 v.1 = s) :
    B2 ν (tens F u) (tens G v) = ν * s * rp F G - rp F (EE v u G) := by
  rw [B2_apply, EE_apply, map_sum, mul_assoc]
  --> ⊢ ν * (rp (tens F u)) (tens G v) - ∑ i, (rp (tens F u)) ((swL i) (tens G v)) = ν * (s * (rp F) G) - ∑ x, (rp F) ((ee x v u) G)
  congr 2
  --> ⊢ (rp (tens F u)) (tens G v) = s * (rp F) G
  · rw [rp_def, rp_def, ← Complex.re_ofReal_mul, ← h, mul_comm, ip, ip, ip, ← integral_prod_mul]
    --> ⊢ (∫ (x : Cf N × Space), (starRingEnd ℂ) (↑(tens F u) x) * ↑(tens G v) x).re = (∫ (z : Cf N × Space), (starRingEnd ℂ) (↑F z.1) * ↑G z.1 * ((starRingEnd ℂ) (↑u z.2) * ↑v z.2) ∂volume.prod volume).re
    congr 2; funext p; simp [tens]; /-> p : Cf N × Space  ⊢ (starRingEnd ℂ) (↑F p.1) * (starRingEnd ℂ) (↑u p.2) * (↑G p.1 * ↑v p.2) = (starRingEnd ℂ) (↑F p.1) * ↑G p.1 * ((starRingEnd ℂ) (↑u p.2) * ↑v p.2) -/ ring
  --> ⊢ (fun i => (rp (tens F u)) ((swL i) (tens G v))) = fun x => (rp F) ((ee x v u) G)
  · funext i
    --> i : Fin N  ⊢ (rp (tens F u)) ((swL i) (tens G v)) = (rp F) ((ee i v u) G)
    rw [rp_def, rp_def, ip, Measure.volume_eq_prod, integral_prod _ ((gd _).cj.mul (gd _)).i, ip]
    --> ⊢ (∫ (x : Cf N) (y : Space), (starRingEnd ℂ) (↑(tens F u) (x, y)) * ↑((swL i) (tens G v)) (x, y)).re = (∫ (x : Cf N), (starRingEnd ℂ) (↑F x) * ↑((ee i v u) G) x).re
    simp only [ee_apply, ← integral_const_mul]
    --> ⊢ … = (∫ (x : Cf N) (a : Space), (starRingEnd ℂ) (↑F x) * (↑v (x i) * ((starRingEnd ℂ) (↑u a) * ↑G (update x i a)))).re
    congr 2; funext x; congr 1; funext y
    --> x : Cf N;  y : Space
    --> ⊢ … = (starRingEnd ℂ) (↑F x) * (↑v (x i) * ((starRingEnd ℂ) (↑u y) * ↑G (update x i y)))
    simp [swL_apply, tens, sw]; /-> ⊢ (starRingEnd ℂ) (↑F x) * (starRingEnd ℂ) (↑u y) * (↑G (update x i y) * ↑v (x i)) = … -/ ring

/-- A normalised real function, which holds the place of a removed electron. -/
theorem exists_unit : ∃ g : Space → ℝ, Good (fun x => (g x : ℂ)) ∧ ∫ x, g x ^ 2 = 1 := by
  let s := parallelepiped (EuclideanSpace.basisFun (Fin 2) ℝ)
  have h1 : volume s = 1 := OrthonormalBasis.volume_parallelepiped _
  have hm : MeasurableSet s := (EuclideanSpace.basisFun (Fin 2) ℝ).toBasis.parallelepiped.isCompact.measurableSet
  have hi : Integrable (s.indicator fun _ => (1 : ℝ)) := (integrable_indicator_iff hm).2 (integrableOn_const (by simp [h1]))
  --> hi : Integrable (s.indicator fun x => 1) volume
  refine ⟨s.indicator fun _ => 1, ⟨(measurable_const.indicator hm).complex_ofReal, hi.ofReal, 1, fun x => ?_⟩, ?_⟩
  --> x : Space  ⊢ ‖↑(s.indicator (fun x => 1) x)‖ ≤ 1
  · by_cases h : x ∈ s <;> simp [h]
  --> ⊢ ∫ (x : Space), s.indicator (fun x => 1) x ^ 2 = 1
  · have (x : Space) : s.indicator (fun _ => (1 : ℝ)) x ^ 2 = s.indicator (fun _ => 1) x := by by_cases h : x ∈ s <;> simp [h]
    --> this : ∀ (x : Space), s.indicator (fun x => 1) x ^ 2 = s.indicator (fun x => 1) x
    simp [this, integral_indicator_const _ hm, Measure.real, h1]
def g0 : Space → ℝ := exists_unit.choose
def G0 : Orb := ⟨fun x => g0 x, exists_unit.choose_spec.1⟩
theorem g0_sq : ∫ x, g0 x ^ 2 = 1 := exists_unit.choose_spec.2
theorem G0_ip : ip G0.1 G0.1 = (1 : ℝ) := by simp [ip_self, G0, g0_sq]
theorem ee_split (i : Fin N) (u v : Orb) (F G : GS (Cf N)) : rp (ee i G0 u F) (ee i G0 v G) = rp F (ee i u v G) := by
  rw [ee_adj, ee_same _ _ _ _ _ G0_ip, one_smul]

def B1 : (Fin N → GS (Cf N)) →ₗ[ℝ] (Fin N → GS (Cf N)) →ₗ[ℝ] ℝ := ∑ i, rp.compl₁₂ (LinearMap.proj i) (LinearMap.proj i)
theorem B1_apply (F G : Fin N → GS (Cf N)) : B1 F G = ∑ i, rp (F i) (G i) := by simp [B1]
def ann (F : GS (Cf N)) (u : Orb) : Fin N → GS (Cf N) := fun i => ee i G0 u F
theorem B1_ann (F G : GS (Cf N)) (u v : Orb) : B1 (ann F u) (ann G v) = rp F (EE u v G) := by
  simp [B1_apply, ann, ee_split, EE_apply]

def gam (Ψ : GS (Cf N)) (u v : Orb) : ℝ := rp Ψ (EE u v Ψ)
def Gam (Ψ : GS (Cf N)) (a b c d : Orb) : ℝ := rp Ψ (∑ i, ∑ j, if i = j then 0 else ee i a c (ee j b d Ψ))

/-- The mean of `A†A + B B†`, where `A` and `B` have the same cubic part. -/
def T2 {O : Type} (ν : ℝ) (S γ : O → O → ℝ) (Γ : O → O → O → O → ℝ) : Prop :=
  ∀ (P L K : Type) (sp : Finset P) (sl : Finset L) (sk : Finset K) (c : P → ℝ) (la : L → ℝ) (be : K → ℝ)
    (A B C : P → O) (U : L → O) (V : K → O),
    0 ≤ (∑ k ∈ sk, ∑ k' ∈ sk, be k * be k' * (ν * S (V k) (V k'))) +
      (∑ l ∈ sl, ∑ l' ∈ sl, la l * la l' * γ (U l) (U l')) +
      2 * (∑ l ∈ sl, ∑ k ∈ sk, la l * be k * γ (U l) (V k)) +
      2 * (∑ l ∈ sl, ∑ p ∈ sp, la l * c p * Γ (A p) (U l) (B p) (C p)) +
      2 * (∑ p ∈ sp, ∑ k ∈ sk, c p * be k * (ν * S (C p) (V k) * γ (A p) (B p) - S (B p) (V k) * γ (A p) (C p))) +
      ∑ p ∈ sp, ∑ q ∈ sp, c p * c q * (S (A p) (A q) * Γ (B p) (C p) (B q) (C q)
        + ν * S (C p) (C q) * Γ (A p) (B q) (B p) (A q) - 2 * S (C p) (B q) * Γ (A p) (C q) (B p) (A q)
        - S (B p) (B q) * Γ (A p) (C q) (A q) (C p)
        + (ν * S (C p) (C q) * S (B p) (B q) - S (C p) (B q) * S (B p) (C q)) * γ (A p) (A q))

theorem bil_sum {M P Q : Type} [AddCommGroup M] [Module ℝ M] (B : M →ₗ[ℝ] M →ₗ[ℝ] ℝ) (s : Finset P) (t : Finset Q)
    (c : P → ℝ) (d : Q → ℝ) (x : P → M) (y : Q → M) :
    B (∑ p ∈ s, c p • x p) (∑ q ∈ t, d q • y q) = ∑ p ∈ s, ∑ q ∈ t, c p * d q * B (x p) (y q) := by
  rw [LinearMap.map_sum₂]
  simp only [LinearMap.map_smul₂]
  simp only [map_sum, map_smul, smul_eq_mul, Finset.mul_sum, mul_assoc]
theorem sum_symm {P : Type} (s : Finset P) {f g : P → P → ℝ} (h : ∀ p q, f p q + f q p = g p q + g q p) :
    ∑ p ∈ s, ∑ q ∈ s, f p q = ∑ p ∈ s, ∑ q ∈ s, g p q := by
  have : ∑ p ∈ s, ∑ q ∈ s, (f p q + f q p) = ∑ p ∈ s, ∑ q ∈ s, (g p q + g q p) := by simp only [h]
  simp only [Finset.sum_add_distrib] at this
  --> this : ∑ x ∈ s, ∑ x_1 ∈ s, f x x_1 + ∑ x ∈ s, ∑ x_1 ∈ s, f x_1 x = ∑ x ∈ s, ∑ x_1 ∈ s, g x x_1 + ∑ x ∈ s, ∑ x_1 ∈ s, g x_1 x
  linarith [Finset.sum_comm (s := s) (t := s) (f := f), Finset.sum_comm (s := s) (t := s) (f := g)]

set_option maxHeartbeats 2000000 in
theorem t2 {n : ℕ} (hn : 0 < n) {ν : ℝ} (hν : n ≤ ν) (Ψ : GS (Cf N)) (hΨ : Anti n Ψ.1) (h1 : rp Ψ Ψ = 1) {O : Type} (o : O → Orb) (S : O → O → ℝ)
    (hS : ∀ a b, ip (o a).1 (o b).1 = S a b) :
    T2 ν S (fun a b => gam Ψ (o a) (o b)) (fun a b c d => Gam Ψ (o a) (o b) (o c) (o d)) := by
  generalize hγ : (fun a b => gam Ψ (o a) (o b)) = γ
  --> γ : O → O → ℝ;  hγ : (fun a b => gam Ψ (o a) (o b)) = γ
  --> ⊢ T2 ν S γ fun a b c d => Gam Ψ (o a) (o b) (o c) (o d)
  generalize hΓ : (fun a b c d => Gam Ψ (o a) (o b) (o c) (o d)) = Γ
  --> Γ : O → O → O → O → ℝ;  hΓ : (fun a b c d => Gam Ψ (o a) (o b) (o c) (o d)) = Γ  ⊢ T2 ν S γ Γ
  have Sc (a b) : S a b = S b a := by simpa [hS] using ip_re (o a).1 (o b).1
  have m1 (a b) : rp Ψ (EE (o a) (o b) Ψ) = γ a b := by rw [← hγ]; /-> ⊢ (rp Ψ) ((EE (o a) (o b)) Ψ) = (fun a b => gam Ψ (o a) (o b)) a b -/ rfl
  have γc (a b) : γ a b = γ b a := by rw [← m1, ← m1, rp_comm, EE_adj]
  have m2 (a b c d) : rp Ψ (EE (o a) (o b) (EE (o c) (o d) Ψ)) = Γ a c b d + S b c * γ a d := by
    rw [EE_EE _ _ _ _ (hS _ _), map_add, map_smul, m1, ← hΓ]; /-> ⊢ (rp Ψ) (∑ i, ∑ j, if i = j then 0 else (ee i (o a) (o b)) ((ee j (o c) (o d)) Ψ)) + S b c • γ a d = (fun a b c d => Gam Ψ (o a) (o b) (o c) (o d)) a c b d + S b c * γ a d -/ rfl
  have cm (a b c d) := EE_comm (N := N) (o a) (o b) (o c) (o d) (hS _ _) (hS _ _)
  --> cm : ∀ (a b c d : O) (F : ↥(GS (Cf N))), (EE (o a) (o b)) ((EE (o c) (o d)) F) = (EE (o c) (o d)) ((EE (o a) (o b)) F) - S d a • (EE (o c) (o b)) F + S b c • (EE (o a) (o d)) F
  have Γx (a b c d) : Γ a b c d = Γ b a d c := by
    have := congrArg (rp Ψ) (cm a c b d Ψ)
    --> this : (rp Ψ) ((EE (o a) (o c)) ((EE (o b) (o d)) Ψ)) = (rp Ψ) ((EE (o b) (o d)) ((EE (o a) (o c)) Ψ) - S d a • (EE (o b) (o c)) Ψ + S c b • (EE (o a) (o d)) Ψ)
    simp only [map_add, map_sub, map_smul, m1, m2, smul_eq_mul] at this
    --> this : Γ a b c d + S c b * γ a d = Γ b a d c + S d a * γ b c - S d a * γ b c + S c b * γ a d
    linarith
  have Γh (a b c d) : Γ a b c d = Γ d c b a := by
    have := m2 a c b d
    --> this : (rp Ψ) ((EE (o a) (o c)) ((EE (o b) (o d)) Ψ)) = Γ a b c d + S c b * γ a d
    rw [rp_comm, EE_adj, EE_adj, m2, Sc, γc] at this
    --> this : Γ d c b a + S c b * γ a d = Γ a b c d + S c b * γ a d
    linarith
  have Γt (a b c d) : Γ a b c d = Γ c d a b := by rw [Γh, Γx]
  intro P L K sp sl sk c la be A B C U V
  --> P L K : Type;  sp : Finset P;  sl : Finset L;  sk : Finset K;  c : P → ℝ;  la : L → ℝ;  be : K → ℝ
  --> A B C : P → O;  U : L → O;  V : K → O  ⊢ (long)
  let cv (p) := ann (EE (o (A p)) (o (B p)) Ψ) (o (C p)) - S (C p) (A p) • ann Ψ (o (B p))
  let dv (p) := tens (EE (o (B p)) (o (A p)) Ψ) (o (C p))
  have b2 (F G : GS (Cf N)) (a b) := B2_tens ν F G (o a) (o b) (hS a b)
  --> b2 : ∀ (F G : ↥(GS (Cf N))) (a b : O), ((B2 ν) (tens F (o a))) (tens G (o b)) = ν * S a b * (rp F) G - (rp F) ((EE (o b) (o a)) G)
  --> ⊢ (long)
  have k1 (l p) : B1 (ann Ψ (o l)) (cv p) = Γ (A p) l (B p) (C p) := by
    simp only [cv, map_sub, map_smul, B1_ann, m1, m2, smul_eq_mul, Γx l]; /-> ⊢ Γ (A p) l (B p) (C p) + S (C p) (A p) * γ l (B p) - S (C p) (A p) * γ l (B p) = Γ (A p) l (B p) (C p) -/ ring
  have k2 (l p) : B2 ν (tens Ψ (o l)) (dv p) = ν * S (C p) l * γ (A p) (B p) - S (B p) l * γ (A p) (C p)
      - Γ (A p) l (B p) (C p) := by
    simp only [dv, b2, m1, m2, Sc l, γc (A p), Γh (A p)]; /-> ⊢ ν * S (C p) l * γ (B p) (A p) - (Γ (C p) (B p) l (A p) + S (B p) l * γ (C p) (A p)) = ν * S (C p) l * γ (B p) (A p) - S (B p) l * γ (C p) (A p) - Γ (C p) (B p) l (A p) -/ ring
  have k3 (p q) : B1 (cv p) (cv q) + B2 ν (dv q) (dv p) = S (A p) (A q) * Γ (B p) (C p) (B q) (C q)
        + ν * S (C p) (C q) * Γ (A p) (B q) (B p) (A q) - S (C p) (B q) * Γ (A p) (C q) (B p) (A q)
        - S (C q) (B p) * Γ (A q) (C p) (B q) (A p) - S (B p) (B q) * Γ (A p) (C q) (A q) (C p)
        + (ν * S (C p) (C q) * S (B p) (B q) - S (C p) (B q) * S (B p) (C q)) * γ (A p) (A q) := by
    simp only [cv, dv, map_sub, map_smul, LinearMap.sub_apply, LinearMap.smul_apply, B1_ann, b2, EE_adj]
    rw [cm (B p) (A p) (C p) (C q) (EE _ _ _), cm (B p) (A p) (A q) (B q), cm (A q) (B q) (C p) (C q) (EE _ _ _)]
    simp only [map_add, map_sub, map_smul, m1, m2, smul_eq_mul]
    simp only [Sc, γc, Γx, Γh, Γt]
    ring
  let xl := ∑ l ∈ sl, la l • ann Ψ (o (U l))
  let xk := ∑ k ∈ sk, be k • ann Ψ (o (V k))
  let xp := ∑ p ∈ sp, c p • cv p
  let yk := ∑ k ∈ sk, be k • tens Ψ (o (V k))
  let yp := ∑ p ∈ sp, c p • dv p
  have p1 : 0 ≤ B1 (xl + xk + xp) (xl + xk + xp) := by
    rw [B1_apply]; /-> ⊢ 0 ≤ ∑ i, (rp ((xl + xk + xp) i)) ((xl + xk + xp) i) -/ exact Finset.sum_nonneg fun _ _ => rp_self _
  have p2 : 0 ≤ B2 ν (yk + yp) (yk + yp) := by
    rw [B2_apply, sub_nonneg]
    --> ⊢ ∑ i, (rp (yk + yp)) ((swL i) (yk + yp)) ≤ ν * (rp (yk + yp)) (yk + yp)
    refine (pauli hn _ fun y i j hij hk x => ?_).trans (mul_le_mul_of_nonneg_right hν (rp_self _))
    --> y : Space;  i j : Fin N;  hij : i ≠ j;  hk : ↑i % n = ↑j % n;  x : Fin N → Space
    --> ⊢ (fun x => ↑(yk + yp) (x, y)) (x ∘ ⇑(Equiv.swap i j)) = -(fun x => ↑(yk + yp) (x, y)) x
    simp only [yk, yp, dv, tens, Submodule.coe_add, Submodule.coe_sum, Submodule.coe_smul, Pi.add_apply, Finset.sum_apply,
      Pi.smul_apply, hΨ i j hij hk, hΨ.EE _ _ i j hij hk, neg_mul, smul_neg, Finset.sum_neg_distrib, neg_add]
  have B1c (F G : Fin N → GS (Cf N)) : B1 F G = B1 G F := by simp only [B1_apply, rp_comm (F _)]
  simp only [map_add, LinearMap.add_apply] at p1 p2
  --> p1 : 0 ≤ (B1 xl) xl + (B1 xk) xl + (B1 xp) xl + ((B1 xl) xk + (B1 xk) xk + (B1 xp) xk) + ((B1 xl) xp + (B1 xk) xp + (B1 xp) xp)
  --> p2 : 0 ≤ ((B2 ν) yk) yk + ((B2 ν) yp) yk + (((B2 ν) yk) yp + ((B2 ν) yp) yp)  ⊢ (long)
  have p3 : 0 ≤ (B1 xk xk + B2 ν yk yk) + B1 xl xl + 2 * B1 xl xk + 2 * B1 xl xp + 2 * (B1 xk xp + B2 ν yk yp)
      + (B1 xp xp + B2 ν yp yp) := by linarith [B1c xl xk, B1c xl xp, B1c xk xp, B2_comm ν yk yp]
  refine p3.trans_eq ?_
  simp only [xl, xk, xp, yk, yp, bil_sum, B1_ann, m1, k1, k2]
  congr 1
  · congr 1
    · congr 3
      --> ⊢ ∑ x ∈ sk, ∑ x_1 ∈ sk, be x * be x_1 * γ (V x) (V x_1) + ∑ p ∈ sk, ∑ q ∈ sk, be p * be q * ((B2 ν) (tens Ψ (o (V p)))) (tens Ψ (o (V q))) = ∑ k ∈ sk, ∑ k' ∈ sk, be k * be k' * (ν * S (V k) (V k'))
      simp only [← Finset.sum_add_distrib, b2, m1, h1]
      --> ⊢ ∑ x ∈ sk, ∑ x_1 ∈ sk, (be x * be x_1 * γ (V x) (V x_1) + be x * be x_1 * (ν * S (V x) (V x_1) * 1 - γ (V x_1) (V x))) = …
      exact Finset.sum_congr rfl fun _ _ => Finset.sum_congr rfl fun k _ => by rw [γc (V k)]; /-> x✝² : K;  x✝¹ : x✝² ∈ sk;  k : K;  x✝ : k ∈ sk  ⊢ be x✝² * be k * γ (V x✝²) (V k) + be x✝² * be k * (ν * S (V x✝²) (V k) * 1 - γ (V x✝²) (V k)) = be x✝² * be k * (ν * S (V x✝²) (V k)) -/ ring
    --> ⊢ 2 * (∑ x ∈ sk, ∑ x_1 ∈ sp, be x * c x_1 * Γ (A x_1) (V x) (B x_1) (C x_1) + ∑ x ∈ sk, ∑ x_1 ∈ sp, be x * c x_1 * (ν * S (C x_1) (V x) * γ (A x_1) (B x_1) - S (B x_1) (V x) * γ (A x_1) (C x_1) - Γ (A x_1) (V x) (B x_1) (C x_1))) = 2 * ∑ p ∈ sp, ∑ k ∈ sk, c p * be k * (ν * S (C p) (V k) * γ (A p) (B p) - S (B p) (V k) * γ (A p) (C p))
    · rw [Finset.sum_comm (s := sp)]
      --> ⊢ … = 2 * ∑ y ∈ sk, ∑ x ∈ sp, c x * be y * (ν * S (C x) (V y) * γ (A x) (B x) - S (B x) (V y) * γ (A x) (C x))
      simp only [← Finset.sum_add_distrib, ← mul_add, add_sub_cancel, mul_comm (be _) (c _)]
  --> ⊢ ∑ p ∈ sp, ∑ q ∈ sp, c p * c q * (B1 (cv p)) (cv q) + ∑ p ∈ sp, ∑ q ∈ sp, c p * c q * ((B2 ν) (dv p)) (dv q) = ∑ p ∈ sp, ∑ q ∈ sp, c p * c q * (S (A p) (A q) * Γ (B p) (C p) (B q) (C q) + ν * S (C p) (C q) * Γ (A p) (B q) (B p) (A q) - 2 * S (C p) (B q) * Γ (A p) (C q) (B p) (A q) - S (B p) (B q) * Γ (A p) (C q) (A q) (C p) + (ν * S (C p) (C q) * S (B p) (B q) - S (C p) (B q) * S (B p) (C q)) * γ (A p) (A q))
  · simp only [← Finset.sum_add_distrib, ← mul_add]
    --> ⊢ ∑ x ∈ sp, ∑ x_1 ∈ sp, c x * c x_1 * ((B1 (cv x)) (cv x_1) + ((B2 ν) (dv x)) (dv x_1)) = …
    refine sum_symm _ fun p q => ?_
    --> p q : P
    --> ⊢ c p * c q * ((B1 (cv p)) (cv q) + ((B2 ν) (dv p)) (dv q)) + c q * c p * ((B1 (cv q)) (cv p) + ((B2 ν) (dv q)) (dv p)) = … + c q * c p * (S (A q) (A p) * Γ (B q) (C q) (B p) (C p) + ν * S (C q) (C p) * Γ (A q) (B p) (B q) (A p) - 2 * S (C q) (B p) * Γ (A q) (C p) (B q) (A p) - S (B q) (B p) * Γ (A q) (C p) (A p) (C q) + (ν * S (C q) (C p) * S (B q) (B p) - S (C q) (B p) * S (B q) (C p)) * γ (A q) (A p))
    linear_combination c p * c q * (k3 p q + k3 q p)
end EG
end

/-! Plancherel's theorem, averages over translations, and the orbitals. -/
noncomputable section
namespace EG
open ComplexConjugate FourierTransform Real

def ch (x ξ : Space) : ℂ := Complex.exp ((-2 * π * inner ℝ x ξ : ℝ) * Complex.I)
theorem ft_def (f : Space → ℂ) (ξ : Space) : 𝓕 f ξ = ∫ x, ch x ξ * f x := by rw [Real.fourier_eq']; /-> ⊢ ∫ (v : Space), Complex.exp (↑(-2 * π * inner ℝ v ξ) * Complex.I) • f v = ∫ (x : Space), ch x ξ * f x -/ rfl
@[simp] theorem ch_norm (x ξ : Space) : ‖ch x ξ‖ = 1 := Complex.norm_exp_ofReal_mul_I _
theorem ch_comm (x ξ : Space) : ch x ξ = ch ξ x := by rw [ch, ch, real_inner_comm]
theorem ch_add (x y ξ : Space) : ch (x + y) ξ = ch x ξ * ch y ξ := by
  simp only [ch, ← Complex.exp_add, inner_add_left]; congr 1; push_cast; /-> ⊢ -2 * ↑π * (↑(inner ℝ x ξ) + ↑(inner ℝ y ξ)) * Complex.I = -2 * ↑π * ↑(inner ℝ x ξ) * Complex.I + -2 * ↑π * ↑(inner ℝ y ξ) * Complex.I -/ ring
theorem ch_neg (x ξ : Space) : ch (-x) ξ = conj (ch x ξ) := by
  simp [ch, ← Complex.exp_conj, map_ofNat]
theorem ch_add' (x y ξ : Space) : ch ξ (x + y) = ch ξ x * ch ξ y := by simp only [ch_comm ξ, ch_add]
theorem ch_neg' (x ξ : Space) : ch ξ (-x) = conj (ch ξ x) := by simp only [ch_comm ξ, ch_neg]
@[fun_prop] theorem ch_cont : Continuous fun p : Space × Space => ch p.1 p.2 := by unfold ch; /-> ⊢ Continuous fun p => Complex.exp (↑(-2 * π * inner ℝ p.1 p.2) * Complex.I) -/ fun_prop
@[fun_prop] theorem ch_meas : Measurable fun p : Space × Space => ch p.1 p.2 := ch_cont.measurable
theorem Good.ch {α : Type} [MeasureSpace α] {f : α → ℂ} (hf : Good f) (a b : α → Space)
    (ha : Measurable a := by fun_prop) (hb : Measurable b := by fun_prop) : Good fun x => ch (a x) (b x) * f x := by
  simpa only [mul_comm] using hf.mul_bdd (g := fun x => EG.ch (a x) (b x)) (by fun_prop) ⟨1, by simp⟩
theorem ft_cont {f : Space → ℂ} (hf : Good f) : Continuous (𝓕 f) :=
  VectorFourier.fourierIntegral_continuous Real.continuous_fourierChar continuous_inner hf.i
theorem ft_bdd (f : Space → ℂ) : ∃ C, ∀ ξ, ‖𝓕 f ξ‖ ≤ C :=
  ⟨_, fun _ => VectorFourier.norm_fourierIntegral_le_integral_norm _ _ _ _ _⟩
theorem ft_flip {f g : Space → ℂ} (hf : Integrable f) (hg : Integrable g) : ∫ x, 𝓕 f x * g x = ∫ x, f x * 𝓕 g x := …  -- left out, as it's much like another proof

theorem ft_L2 {f : Space → ℂ} (hf : Good f) : ⇑(𝓕 (hf.memLp.toLp f) : Lp ℂ 2 (volume : Measure Space)) =ᵐ[volume] 𝓕 f := by
  refine ae_eq_of_integral_contDiff_smul_eq ((Lp.memLp _).locallyIntegrable one_le_two) (ft_cont hf).locallyIntegrable fun g hg hs => ?_
  --> g : Space → ℝ;  hg : ContDiff ℝ (↑⊤) g;  hs : HasCompactSupport g
  --> ⊢ ∫ (x : Space), g x • ↑↑(𝓕 (MemLp.toLp f ⋯)) x = ∫ (x : Space), g x • 𝓕 f x
  let G : SchwartzMap Space ℂ := (hs.comp_left Complex.ofReal_zero).toSchwartzMap (Complex.ofRealCLM.contDiff.comp hg)
  have := congrArg (fun T => T G) (Lp.fourier_toTemperedDistribution_eq (hf.memLp.toLp f))
  --> this : (𝓕 (Lp.toTemperedDistribution (MemLp.toLp f ⋯))) G = (Lp.toTemperedDistribution (𝓕 (MemLp.toLp f ⋯))) G
  simp only [TemperedDistribution.fourier_apply, Lp.toTemperedDistribution_apply] at this
  --> this : ∫ (x : Space), (𝓕 G) x • ↑↑(MemLp.toLp f ⋯) x = ∫ (x : Space), G x • ↑↑(𝓕 (MemLp.toLp f ⋯)) x
  simp only [Complex.real_smul]
  --> ⊢ ∫ (x : Space), ↑(g x) * ↑↑(𝓕 (MemLp.toLp f ⋯)) x = ∫ (x : Space), ↑(g x) * 𝓕 f x
  refine this.symm.trans (Eq.trans ?_ (ft_flip G.integrable hf.i))
  --> ⊢ ∫ (x : Space), (𝓕 G) x • ↑↑(MemLp.toLp f ⋯) x = ∫ (x : Space), 𝓕 (fun x => ↑(g x)) x * f x
  exact integral_congr_ae (hf.memLp.coeFn_toLp.mono fun x h => by simp only [h]; /-> x : Space;  h : ↑↑(MemLp.toLp f ⋯) x = f x  ⊢ (𝓕 G) x • f x = 𝓕 (fun x => ↑(g x)) x * f x -/ rfl)
theorem ft_sq {f : Space → ℂ} (hf : Good f) : Integrable fun ξ => ‖𝓕 f ξ‖ ^ 2 :=
  (memLp_two_iff_integrable_sq_norm (ft_cont hf).aestronglyMeasurable).1 ((Lp.memLp _).ae_eq (ft_L2 hf))
theorem planch {f g : Space → ℂ} (hf : Good f) (hg : Good g) : ip (𝓕 f) (𝓕 g) = ip f g := by
  have := Lp.inner_fourier_eq (hf.memLp.toLp f) (hg.memLp.toLp g)
  --> this : inner ℂ (𝓕 (MemLp.toLp f ⋯)) (𝓕 (MemLp.toLp g ⋯)) = inner ℂ (MemLp.toLp f ⋯) (MemLp.toLp g ⋯)
  rw [L2.inner_def, L2.inner_def] at this
  --> this : ∫ (a : Space), inner ℂ (↑↑(𝓕 (MemLp.toLp f ⋯)) a) (↑↑(𝓕 (MemLp.toLp g ⋯)) a) = ∫ (a : Space), inner ℂ (↑↑(MemLp.toLp f ⋯) a) (↑↑(MemLp.toLp g ⋯) a)
  refine Eq.trans (integral_congr_ae ?_) (this.trans (integral_congr_ae ?_))
  --> ⊢ (fun x => (starRingEnd ℂ) (𝓕 f x) * 𝓕 g x) =ᵐ[volume] fun a => inner ℂ (↑↑(𝓕 (MemLp.toLp f ⋯)) a) (↑↑(𝓕 (MemLp.toLp g ⋯)) a)
  · filter_upwards [ft_L2 hf, ft_L2 hg] with x a b; /-> x : Space;  a : ↑↑(𝓕 (MemLp.toLp f ⋯)) x = 𝓕 f x;  b : ↑↑(𝓕 (MemLp.toLp g ⋯)) x = 𝓕 g x  ⊢ (starRingEnd ℂ) (𝓕 f x) * 𝓕 g x = inner ℂ (↑↑(𝓕 (MemLp.toLp f ⋯)) x) (↑↑(𝓕 (MemLp.toLp g ⋯)) x) -/ simp [a, b, mul_comm]
  --> ⊢ (fun a => inner ℂ (↑↑(MemLp.toLp f ⋯) a) (↑↑(MemLp.toLp g ⋯) a)) =ᵐ[volume] fun x => (starRingEnd ℂ) (f x) * g x
  · filter_upwards [hf.memLp.coeFn_toLp, hg.memLp.coeFn_toLp] with x a b; /-> x : Space;  a : ↑↑(MemLp.toLp f ⋯) x = f x;  b : ↑↑(MemLp.toLp g ⋯) x = g x  ⊢ inner ℂ (↑↑(MemLp.toLp f ⋯) x) (↑↑(MemLp.toLp g ⋯) x) = (starRingEnd ℂ) (f x) * g x -/ simp [a, b, mul_comm]
theorem planch_sq {f : Space → ℂ} (hf : Good f) : ∫ ξ, ‖𝓕 f ξ‖ ^ 2 = ∫ x, ‖f x‖ ^ 2 := by
  simpa only [ip_self, Complex.ofReal_inj] using planch hf hf

theorem ft_slices {α : Type} [MeasureSpace α] [SFinite (volume : Measure α)] {F : α × Space → ℂ} (hF : Good F)
    (hs : ∀ x, Good fun y => F (x, y)) : Integrable (fun p : α × Space => ‖𝓕 (fun y => F (p.1, y)) p.2‖ ^ 2) := by
  have hm : Measurable fun p : α × Space => 𝓕 (fun y => F (p.1, y)) p.2 := by
    simp only [ft_def]
    --> ⊢ Measurable fun p => ∫ (x : Space), ch x p.2 * F (p.1, x)
    have : Measurable fun q : (α × Space) × Space => ch q.2 q.1.2 * F (q.1.1, q.2) :=
      Measurable.mul (by unfold ch; fun_prop) (hF.m.comp (by fun_prop))
    exact (this.stronglyMeasurable.integral_prod_right' (ν := volume)).measurable
  rw [Measure.volume_eq_prod, integrable_prod_iff (hm.norm.pow_const 2).aestronglyMeasurable]
  --> ⊢ (∀ᵐ (x : α), Integrable (fun y => ‖𝓕 (fun y_1 => F ((x, y).1, y_1)) (x, y).2‖ ^ 2) volume) ∧ Integrable (fun x => ∫ (y : Space), ‖‖𝓕 (fun y_1 => F ((x, y).1, y_1)) (x, y).2‖ ^ 2‖ ∂volume) volume
  dsimp only
  --> ⊢ (∀ᵐ (x : α), Integrable (fun y => ‖𝓕 (fun y => F (x, y)) y‖ ^ 2) volume) ∧ Integrable (fun x => ∫ (y : Space), ‖‖𝓕 (fun y => F (x, y)) y‖ ^ 2‖ ∂volume) volume
  refine ⟨.of_forall fun x => ft_sq (hs x), hF.sq.integral_prod_left.congr (.of_forall fun x => ?_)⟩
  --> x : α  ⊢ (fun x => ∫ (y : Space), ‖F (x, y)‖ ^ 2) x = … x
  simp only [norm_pow, norm_norm]
  --> ⊢ ∫ (y : Space), ‖F (x, y)‖ ^ 2 = ∫ (y : Space), ‖𝓕 (fun y => F (x, y)) y‖ ^ 2 ∂volume
  exact (planch_sq (hs x)).symm

/-- The function with Fourier transform `f`, centred at `z`. -/
def ctr (f : Space → ℂ) (z y : Space) : ℂ := 𝓕 f (z - y)
theorem ctr_good {f : Space → ℂ} (h : Good (𝓕 f)) (z : Space) : Good (ctr f z) :=
  h.comp (Measure.measurePreserving_sub_left _ z)
theorem ip_ctr_ctr {f g : Space → ℂ} (hf : Good f) (hg : Good g) (z : Space) : ip (ctr f z) (ctr g z) = ip f g := by
  rw [← planch hf hg]; /-> ⊢ ip (ctr f z) (ctr g z) = ip (𝓕 f) (𝓕 g) -/ exact integral_sub_left_eq_self (fun x => conj (𝓕 f x) * 𝓕 g x) _ z
theorem ip_ctr {f φ : Space → ℂ} (hf : Good f) (hφ : Good φ) (z : Space) :
    ip (ctr f z) φ = 𝓕 (fun ξ => conj (f ξ) * 𝓕 φ ξ) (-z) := by
  rw [ft_def]; simp only [← mul_assoc]
  --> ⊢ ip (ctr f z) φ = ∫ (x : Space), ch x (-z) * (starRingEnd ℂ) (f x) * 𝓕 φ x
  rw [← ft_flip (hf.cj.ch (fun x => x) fun _ => -z).i hφ.i, ip]
  --> ⊢ ∫ (x : Space), (starRingEnd ℂ) (ctr f z x) * φ x = ∫ (x : Space), 𝓕 (fun x => ch x (-z) * (starRingEnd ℂ) (f x)) x * φ x
  congr 1; funext y
  --> y : Space
  --> ⊢ (starRingEnd ℂ) (ctr f z y) * φ y = 𝓕 (fun x => ch x (-z) * (starRingEnd ℂ) (f x)) y * φ y
  rw [ctr, ft_def, ft_def, ← integral_conj]
  --> ⊢ (∫ (x : Space), (starRingEnd ℂ) (ch x (z - y) * f x)) * φ y = (∫ (x : Space), ch x y * (ch x (-z) * (starRingEnd ℂ) (f x))) * φ y
  congr 2; funext x
  --> x : Space  ⊢ (starRingEnd ℂ) (ch x (z - y) * f x) = ch x y * (ch x (-z) * (starRingEnd ℂ) (f x))
  simp [sub_eq_add_neg, ch_add', ch_neg']; /-> ⊢ (starRingEnd ℂ) (ch x z) * ch x y * (starRingEnd ℂ) (f x) = ch x y * ((starRingEnd ℂ) (ch x z) * (starRingEnd ℂ) (f x)) -/ ring
theorem hat_good {f φ : Space → ℂ} (hf : Good f) (hφ : Good φ) : Good fun ξ => conj (f ξ) * 𝓕 φ ξ :=
  hf.cj.mul_bdd (ft_cont hφ).measurable (ft_bdd φ)
theorem planch_neg {f g : Space → ℂ} (hf : Good f) (hg : Good g) : ∫ z, conj (𝓕 f (-z)) * 𝓕 g (-z) = ip f g := by
  rw [← planch hf hg]; /-> ⊢ ∫ (z : Space), (starRingEnd ℂ) (𝓕 f (-z)) * 𝓕 g (-z) = ip (𝓕 f) (𝓕 g) -/ exact integral_neg_eq_self (fun x => conj (𝓕 f x) * 𝓕 g x) _

theorem ft_deriv {f f' : Space → ℂ} (hf : Good f) (hf' : Good f') (v : Space)
    (h : ∀ x, HasLineDerivAt ℝ f (f' x) x v) (ξ : Space) : 𝓕 f' ξ = 2 * π * inner ℝ v ξ * Complex.I * 𝓕 f ξ := by
  have g := hf.ch (fun x => x) fun _ => ξ
  --> g : Good fun x => ch x ξ * f x
  have := integral_bilinear_hasLineDerivAt_right_eq_neg_left_of_integrable (μ := volume) (B := ContinuousLinearMap.mul ℝ ℂ)
    (f := fun x => ch x ξ) (f' := fun x => -(2 * π * inner ℝ v ξ * Complex.I) * ch x ξ) (g := f) (g' := f') (v := v)
    (by simpa only [ContinuousLinearMap.mul_apply', mul_assoc _ (ch _ _)] using (g.const_mul _).i)
    (hf'.ch (fun x => x) fun _ => ξ).i g.i (fun x _ => ?_) (fun x _ => h x)
  --> this : ∫ (x : Space), ((ContinuousLinearMap.mul ℝ ℂ) (ch x ξ)) (f' x) = -∫ (x : Space), ((ContinuousLinearMap.mul ℝ ℂ) (-(2 * ↑π * ↑(inner ℝ v ξ) * Complex.I) * ch x ξ)) (f x)
  · simp only [ContinuousLinearMap.mul_apply', mul_assoc _ (ch _ _), integral_const_mul] at this
    --> this : ∫ (x : Space), ch x ξ * f' x = -(-(2 * ↑π * ↑(inner ℝ v ξ) * Complex.I) * ∫ (a : Space), ch a ξ * f a)
    rw [ft_def, ft_def, this]; /-> ⊢ -(-(2 * ↑π * ↑(inner ℝ v ξ) * Complex.I) * ∫ (a : Space), ch a ξ * f a) = 2 * ↑π * ↑(inner ℝ v ξ) * Complex.I * ∫ (x : Space), ch x ξ * f x -/ ring
  --> x : Space;  x✝ : x ∈ tsupport f
  --> ⊢ HasLineDerivAt ℝ (fun x => ch x ξ) (-(2 * ↑π * ↑(inner ℝ v ξ) * Complex.I) * ch x ξ) x v
  · simp only [HasLineDerivAt, ch, inner_add_left, real_inner_smul_left]
    --> ⊢ HasDerivAt (fun t => Complex.exp (↑(-2 * π * (inner ℝ x ξ + t * inner ℝ v ξ)) * Complex.I)) (… * Complex.exp (↑(-2 * π * inner ℝ x ξ) * Complex.I)) 0
    refine ((((((hasDerivAt_id' (0 : ℝ)).mul_const _).const_add _).const_mul _).ofReal_comp.mul_const _).cexp).congr_deriv ?_
    --> ⊢ Complex.exp (↑(-2 * π * (inner ℝ x ξ + 0 * inner ℝ v ξ)) * Complex.I) * (↑(-2 * π * (1 * inner ℝ v ξ)) * Complex.I) = … * …
    simp; /-> ⊢ Complex.exp (-(2 * ↑π * ↑(inner ℝ x ξ) * Complex.I)) * … = 2 * ↑π * ↑(inner ℝ v ξ) * Complex.I * Complex.exp (-(2 * ↑π * ↑(inner ℝ x ξ) * Complex.I)) -/ ring

def zz : Space ≃ₗᵢ[ℝ] ℂ := Complex.orthonormalBasisOneI.repr.symm
def mo (b : ℝ) (i j : ℕ) (w : ℂ) : ℂ := w ^ i * conj w ^ j * (rexp (-b * ‖w‖ ^ 2) : ℝ)
@[fun_prop] theorem mo_cont (b : ℝ) (i j : ℕ) : Continuous (mo b i j) := by unfold mo; /-> ⊢ Continuous fun w => w ^ i * (starRingEnd ℂ) w ^ j * ↑(rexp (-b * ‖w‖ ^ 2)) -/ fun_prop
theorem mo_norm (b : ℝ) (i j : ℕ) (w : ℂ) : ‖mo b i j w‖ = ‖w‖ ^ (i + j) * rexp (-b * ‖w‖ ^ 2) := by
  simp only [mo, norm_mul, norm_pow, Complex.norm_conj, Complex.norm_real, norm_eq_abs, abs_exp, pow_add]

def gm (k : ℕ) (a : ℝ) : ℝ :=
  π * ((if k % 2 = 0 then 1 else √π / 2) * ∏ i ∈ Finset.range (k / 2), ((2 * i + 2 + k % 2 : ℕ) : ℝ) / 2) / √a ^ (k + 2)
theorem gamma_half (k : ℕ) : Gamma (((k : ℝ) + 2) / 2) =
    (if k % 2 = 0 then 1 else √π / 2) * ∏ i ∈ Finset.range (k / 2), ((2 * i + 2 + k % 2 : ℕ) : ℝ) / 2 := by
  induction k using Nat.twoStepInduction with
  --> ⊢ Gamma ((↑0 + 2) / 2) = (if 0 % 2 = 0 then 1 else √π / 2) * ∏ i ∈ Finset.range (0 / 2), ↑(2 * i + 2 + 0 % 2) / 2
  | zero => simp
  --> ⊢ Gamma ((↑1 + 2) / 2) = (if 1 % 2 = 0 then 1 else √π / 2) * ∏ i ∈ Finset.range (1 / 2), ↑(2 * i + 2 + 1 % 2) / 2
  | one => rw [show (((1 : ℕ) : ℝ) + 2) / 2 = 1 / 2 + 1 by norm_num, Gamma_add_one (by norm_num), Gamma_one_half_eq]; simp; /-> ⊢ 2⁻¹ * √π = √π / 2 -/ ring
  | more k h _ =>
    --> h : Gamma ((↑k + 2) / 2) = (if k % 2 = 0 then 1 else √π / 2) * ∏ i ∈ Finset.range (k / 2), ↑(2 * i + 2 + k % 2) / 2
    --> a✝ : Gamma ((↑(k + 1) + 2) / 2) = (if (k + 1) % 2 = 0 then 1 else √π / 2) * ∏ i ∈ Finset.range ((k + 1) / 2), ↑(2 * i + 2 + (k + 1) % 2) / 2
    --> ⊢ Gamma ((↑(k + 2) + 2) / 2) = (if (k + 2) % 2 = 0 then 1 else √π / 2) * ∏ i ∈ Finset.range ((k + 2) / 2), ↑(2 * i + 2 + (k + 2) % 2) / 2
    rw [show (((k + 2 : ℕ) : ℝ) + 2) / 2 = (k + 2) / 2 + 1 by push_cast; ring, Gamma_add_one (by positivity), h,
      Nat.add_mod_right, Nat.add_div_right _ two_pos, Finset.prod_range_succ, show 2 * (k / 2) + 2 + k % 2 = k + 2 by omega]
    --> ⊢ (↑k + 2) / 2 * ((if k % 2 = 0 then 1 else √π / 2) * ∏ i ∈ Finset.range (k / 2), ↑(2 * i + 2 + k % 2) / 2) = (if k % 2 = 0 then 1 else √π / 2) * ((∏ x ∈ Finset.range (k / 2), ↑(2 * x + 2 + k % 2) / 2) * (↑(k + 2) / 2))
    push_cast; /-> ⊢ (↑k + 2) / 2 * ((if k % 2 = 0 then 1 else √π / 2) * ∏ x ∈ Finset.range (k / 2), (2 * ↑x + 2 + ↑(k % 2)) / 2) = (if k % 2 = 0 then 1 else √π / 2) * ((∏ x ∈ Finset.range (k / 2), (2 * ↑x + 2 + ↑(k % 2)) / 2) * ((↑k + 2) / 2)) -/ ring
theorem gm_eq (k : ℕ) {a : ℝ} (ha : 0 < a) : ∫ w : ℂ, ‖w‖ ^ k * rexp (-a * ‖w‖ ^ 2) = gm k a := by
  have := Complex.integral_rpow_mul_exp_neg_mul_rpow (p := 2) (q := k) one_le_two (by linarith [k.cast_nonneg (α := ℝ)]) ha
  --> this : ∫ (x : ℂ), ‖x‖ ^ ↑k * rexp (-a * ‖x‖ ^ 2) = 2 * π / 2 * a ^ (-(↑k + 2) / 2) * Gamma ((↑k + 2) / 2)
  simp only [rpow_natCast, rpow_two] at this
  --> this : ∫ (x : ℂ), ‖x‖ ^ k * rexp (-a * ‖x‖ ^ 2) = 2 * π / 2 * a ^ (-(↑k + 2) / 2) * Gamma ((↑k + 2) / 2)
  rw [this, gm, ← gamma_half, sqrt_eq_rpow, ← rpow_natCast, ← rpow_mul ha.le, neg_div, rpow_neg ha.le]
  --> ⊢ 2 * π / 2 * (a ^ ((↑k + 2) / 2))⁻¹ * Gamma ((↑k + 2) / 2) = π * Gamma ((↑k + 2) / 2) / a ^ (1 / 2 * ↑(k + 2))
  push_cast; /-> ⊢ 2 * π / 2 * (a ^ ((↑k + 2) / 2))⁻¹ * Gamma ((↑k + 2) / 2) = π * Gamma ((↑k + 2) / 2) / a ^ (1 / 2 * (↑k + 2)) -/ ring_nf
theorem gm_int (k : ℕ) {a : ℝ} (ha : 0 < a) : Integrable fun w : ℂ => ‖w‖ ^ k * rexp (-a * ‖w‖ ^ 2) :=
  .of_integral_ne_zero (by rw [gm_eq k ha, gm, ← gamma_half]; /-> ⊢ π * Gamma ((↑k + 2) / 2) / √a ^ (k + 2) ≠ 0 -/ positivity)
theorem mo_int {b : ℝ} (hb : 0 < b) (i j : ℕ) : ∫ w, mo b i j w = (if i = j then gm (2 * i) b else 0 : ℝ) := by
  split_ifs with h
  --> h : i = j  ⊢ ∫ (w : ℂ), mo b i j w = ↑(gm (2 * i) b)
  · rw [← gm_eq _ hb, ← integral_complex_ofReal]
    --> ⊢ ∫ (w : ℂ), mo b i j w = ∫ (x : ℂ), ↑(‖x‖ ^ (2 * i) * rexp (-b * ‖x‖ ^ 2))
    simp only [mo, h, ← mul_pow, Complex.mul_conj', pow_mul]; push_cast; /-> ⊢ ∫ (w : ℂ), (↑‖w‖ ^ 2) ^ j * Complex.exp (-↑b * ↑‖w‖ ^ 2) = ∫ (x : ℂ), (↑‖x‖ ^ 2) ^ j * Complex.exp (-↑b * ↑‖x‖ ^ 2) -/ rfl
  --> h : ¬i = j  ⊢ ∫ (w : ℂ), mo b i j w = ↑0
  · have hd : (i : ℂ) - j ≠ 0 := sub_ne_zero.2 (by exact_mod_cast h)
    let c := Circle.exp (π / (i - j))
    have hc : (c : ℂ) ^ i * conj (c : ℂ) ^ j = -1 := by
      rw [← Complex.exp_pi_mul_I]
      --> ⊢ ↑c ^ i * (starRingEnd ℂ) ↑c ^ j = Complex.exp (↑π * Complex.I)
      simp only [c, Circle.coe_exp, ← Complex.exp_conj, ← Complex.exp_nat_mul, ← Complex.exp_add, map_mul, Complex.conj_ofReal, Complex.conj_I]
      --> ⊢ Complex.exp (↑i * (↑(π / (↑i - ↑j)) * Complex.I) + ↑j * (↑(π / (↑i - ↑j)) * -Complex.I)) = Complex.exp (↑π * Complex.I)
      congr 1; push_cast; field_simp; /-> ⊢ ↑i + -↑j = ↑i - ↑j -/ ring
    have := (rotation c).measurePreserving.integral_comp (rotation c).toHomeomorph.measurableEmbedding (mo b i j)
    --> this : ∫ (x : ℂ), mo b i j ((rotation c) x) ∂volume = ∫ (y : ℂ), mo b i j y ∂volume
    have e (w) : mo b i j (rotation c w) = -mo b i j w := by
      simp only [mo, rotation_apply, norm_mul, Circle.norm_coe, one_mul, map_mul, mul_pow]
      --> ⊢ ↑c ^ i * w ^ i * ((starRingEnd ℂ) ↑c ^ j * (starRingEnd ℂ) w ^ j) * ↑(rexp (-b * ‖w‖ ^ 2)) = -(w ^ i * (starRingEnd ℂ) w ^ j * ↑(rexp (-b * ‖w‖ ^ 2)))
      linear_combination (w ^ i * conj w ^ j * (rexp (-b * ‖w‖ ^ 2) : ℝ)) * hc
    simp only [e, integral_neg] at this
    --> this : -∫ (a : ℂ), mo b i j a ∂volume = ∫ (a : ℂ), mo b i j a ∂volume
    push_cast; /-> ⊢ ∫ (w : ℂ), mo b i j w = 0 -/ linear_combination -this / 2
theorem pow_exp_le {t b : ℝ} (ht : 0 ≤ t) (hb : 0 < b) (l : ℕ) : t ^ l ≤ l.factorial / b ^ l * rexp (b * t) := by
  have := pow_div_factorial_le_exp (b * t) (by positivity) l
  --> this : (b * t) ^ l / ↑l.factorial ≤ rexp (b * t)
  refine le_trans (le_of_eq ?_) (mul_le_mul_of_nonneg_left this (by positivity))
  --> ⊢ t ^ l = ↑l.factorial / b ^ l * ((b * t) ^ l / ↑l.factorial)
  rw [mul_pow]; /-> ⊢ t ^ l = ↑l.factorial / b ^ l * (b ^ l * t ^ l / ↑l.factorial) -/ field_simp
theorem mo_good {b : ℝ} (hb : 0 < b) (i j : ℕ) : Good (mo b i j) := by
  refine ⟨(mo_cont b i j).measurable, (gm_int (i + j) hb).mono' (mo_cont b i j).aestronglyMeasurable (.of_forall fun w => (mo_norm ..).le),
    (i + j).factorial / b ^ (i + j) * rexp b, fun w => ?_⟩
  --> w : ℂ  ⊢ ‖mo b i j w‖ ≤ ↑(i + j).factorial / b ^ (i + j) * rexp b
  grw [mo_norm, pow_exp_le (norm_nonneg w) hb (i + j), mul_assoc, ← exp_add]
  --> ⊢ ↑(i + j).factorial / b ^ (i + j) * rexp (b * ‖w‖ + -b * ‖w‖ ^ 2) ≤ ↑(i + j).factorial / b ^ (i + j) * rexp b
  gcongr
  --> ⊢ b * ‖w‖ + -b * ‖w‖ ^ 2 ≤ b
  nlinarith [mul_nonneg hb.le (sq_nonneg (‖w‖ - 1 / 2))]
theorem mo_mul (a b : ℝ) (i j k l : ℕ) (w : ℂ) : conj (mo a i j w) * mo b k l w = mo (a + b) (j + k) (i + l) w := by
  simp only [mo, map_mul, map_pow, Complex.conj_conj, Complex.conj_ofReal, neg_add, add_mul, exp_add, Complex.ofReal_mul]; /-> ⊢ (starRingEnd ℂ) w ^ i * w ^ j * ↑(rexp (-a * ‖w‖ ^ 2)) * (w ^ k * (starRingEnd ℂ) w ^ l * ↑(rexp (-b * ‖w‖ ^ 2))) = w ^ (j + k) * (starRingEnd ℂ) w ^ (i + l) * (↑(rexp (-a * ‖w‖ ^ 2)) * ↑(rexp (-b * ‖w‖ ^ 2))) -/ ring

def mono (b : ℝ) (i j : ℕ) (ξ : Space) : ℂ := mo b i j (zz ξ)
theorem mono_good {b : ℝ} (hb : 0 < b) (i j : ℕ) : Good (mono b i j) := (mo_good hb i j).comp zz.measurePreserving
def Sg (b : ℝ) (i j k l : ℕ) : ℝ := if j + k = i + l then gm (2 * (j + k)) b else 0
theorem mono_ip {a b : ℝ} (h : 0 < a + b) (i j k l : ℕ) : ip (mono a i j) (mono b k l) = Sg (a + b) i j k l := by
  simp only [ip, mono, mo_mul]
  --> ⊢ ∫ (x : Space), mo (a + b) (j + k) (i + l) (zz x) = ↑(Sg (a + b) i j k l)
  rw [int_comp zz.measurePreserving (mo_good h _ _).i, mo_int h, Sg]

theorem ft_add {f g : Space → ℂ} (hf : Good f) (hg : Good g) (x : Space) : 𝓕 (fun ξ => f ξ + g ξ) x = 𝓕 f x + 𝓕 g x := by
  simp only [ft_def, mul_add, integral_add (hf.ch (fun x => x) fun _ => x).i (hg.ch (fun x => x) fun _ => x).i]
theorem ft_mul (c : ℂ) (f : Space → ℂ) (x : Space) : 𝓕 (fun ξ => c * f ξ) x = c * 𝓕 f x := by
  simp only [ft_def, mul_left_comm _ c, integral_const_mul]
theorem ft_sum {ι : Type} (s : Finset ι) {f : ι → Space → ℂ} (hf : ∀ i ∈ s, Good (f i)) (x : Space) :
    𝓕 (fun ξ => ∑ i ∈ s, f i ξ) x = ∑ i ∈ s, 𝓕 (f i) x := by
  simp only [ft_def, Finset.mul_sum]
  --> ⊢ ∫ (x_1 : Space), ∑ i ∈ s, ch x_1 x * f i x_1 = ∑ x_1 ∈ s, ∫ (x_2 : Space), ch x_2 x * f x_1 x_2
  exact integral_finsetSum _ fun i hi => ((hf i hi).ch (fun x => x) fun _ => x).i
def ww : Space ≃ₗᵢ[ℝ] ℂ := zz.trans (rotation ⟨-Complex.I, by simp [Submonoid.unitSphere]⟩)
theorem ww_def (x : Space) : ww x = -Complex.I * zz x := rfl
theorem mono_rec {b : ℝ} (hb : 0 < b) (i j : ℕ) (x : Space) (v : ℂ) :
    v * i * 𝓕 (mono b (i - 1) j) x + conj v * j * 𝓕 (mono b i (j - 1)) x +
      (-b * v * 𝓕 (mono b i (j + 1)) x + -b * conj v * 𝓕 (mono b (i + 1) j) x) =
      π * (v * conj (ww x) - conj v * ww x) * 𝓕 (mono b i j) x := by
  have g (c : ℂ) (i j) := (mono_good hb i j).const_mul c
  --> g : ∀ (c : ℂ) (i j : ℕ), Good fun x => c * mono b i j x
  have := ft_deriv (mono_good hb i j) (((g (v * i) (i - 1) j).add (g (conj v * j) i (j - 1))).add
    ((g (-b * v) i (j + 1)).add (g (-b * conj v) (i + 1) j))) (zz.symm v) (fun ξ => ?_) x
  --> this : 𝓕 (fun x => v * ↑i * mono b (i - 1) j x + (starRingEnd ℂ) v * ↑j * mono b i (j - 1) x + (-↑b * v * mono b i (j + 1) x + -↑b * (starRingEnd ℂ) v * mono b (i + 1) j x)) x = 2 * ↑π * ↑(inner ℝ (zz.symm v) x) * Complex.I * 𝓕 (mono b i j) x
  · rw [ft_add ((g ..).add (g ..)) ((g ..).add (g ..)), ft_add (g ..) (g ..), ft_add (g ..) (g ..)] at this
    --> this : 𝓕 (fun x => v * ↑i * mono b (i - 1) j x) x + 𝓕 (fun x => …) x + (𝓕 (fun x => -↑b * v * mono b i (j + 1) x) x + 𝓕 (fun x => …) x) = …
    simp only [ft_mul] at this
    --> this : v * ↑i * 𝓕 (mono b (i - 1) j) x + (starRingEnd ℂ) v * ↑j * 𝓕 (mono b i (j - 1)) x + (-↑b * v * 𝓕 (mono b i (j + 1)) x + -↑b * (starRingEnd ℂ) v * 𝓕 (mono b (i + 1) j) x) = …
    rw [this, ← zz.inner_map_map, zz.apply_symm_apply, Complex.inner, Complex.re_eq_add_conj]
    --> ⊢ 2 * ↑π * ((zz x * (starRingEnd ℂ) v + (starRingEnd ℂ) (zz x * (starRingEnd ℂ) v)) / 2) * Complex.I * 𝓕 (mono b i j) x = …
    simp only [ww_def, map_mul, map_neg, Complex.conj_I, Complex.conj_conj]; /-> ⊢ 2 * ↑π * ((zz x * (starRingEnd ℂ) v + (starRingEnd ℂ) (zz x) * v) / 2) * Complex.I * 𝓕 (mono b i j) x = ↑π * (v * (- -Complex.I * (starRingEnd ℂ) (zz x)) - (starRingEnd ℂ) v * (-Complex.I * zz x)) * 𝓕 (mono b i j) x -/ ring
  --> ξ : Space
  --> ⊢ HasLineDerivAt ℝ (mono b i j) (v * ↑i * mono b (i - 1) j ξ + (starRingEnd ℂ) v * ↑j * mono b i (j - 1) ξ + (-↑b * v * mono b i (j + 1) ξ + -↑b * (starRingEnd ℂ) v * mono b (i + 1) j ξ)) ξ (zz.symm v)
  · simp only [HasLineDerivAt, mono, mo, map_add, map_smul, zz.apply_symm_apply]
    push_cast
    simp only [← Complex.mul_conj', map_add, Complex.real_smul, map_mul, Complex.conj_ofReal]
    have d (a v : ℂ) : HasDerivAt (fun t : ℝ => a + t * v) v 0 := by
      simpa using ((hasDerivAt_id' (0 : ℝ)).ofReal_comp.mul_const v).const_add a
    refine ((((d _ _).fun_pow i).fun_mul ((d _ _).fun_pow j)).fun_mul (((d _ _).fun_mul (d _ _)).const_mul _).cexp).congr_deriv ?_
    simp only [Complex.ofReal_zero, zero_mul, add_zero]; ring

def hc (b : ℝ) (i j k : ℕ) : ℝ :=
  π / b * i.choose k * j.choose k * k.factorial / b ^ k * (π / b) ^ (i - k) * (-(π / b)) ^ (j - k)
theorem ft_mono {b : ℝ} (hb : 0 < b) (i j : ℕ) (x : Space) :
    𝓕 (mono b i j) x = ∑ k ∈ Finset.range (i + 1), hc b i j k * mo (π ^ 2 / b) (i - k) (j - k) (ww x) := by
  have hb' : (b : ℂ) ≠ 0 := by exact_mod_cast hb.ne'
  have r (i j) := And.intro (mono_rec hb i j x 1) (mono_rec hb i j x Complex.I)
  simp only [map_one, Complex.conj_I] at r
  have r1 (i j) : 𝓕 (mono b (i + 1) j) x = (π * ww x * 𝓕 (mono b i j) x + j * 𝓕 (mono b i (j - 1)) x) / b := by
    rw [eq_div_iff hb']; apply mul_left_cancel₀ Complex.I_ne_zero
    --> ⊢ Complex.I * (𝓕 (mono b (i + 1) j) x * ↑b) = Complex.I * …
    linear_combination ((r i j).2 - Complex.I * (r i j).1) / 2
  have r2 (j) : 𝓕 (mono b 0 (j + 1)) x = -(π * conj (ww x) * 𝓕 (mono b 0 j) x) / b := by
    rw [eq_div_iff hb']; apply mul_left_cancel₀ Complex.I_ne_zero
    --> ⊢ Complex.I * (𝓕 (mono b 0 (j + 1)) x * ↑b) = Complex.I * -(↑π * (starRingEnd ℂ) (ww x) * 𝓕 (mono b 0 j) x)
    linear_combination (norm := (push_cast; ring1)) -((r 0 j).2 + Complex.I * (r 0 j).1) / 2
  have r0 : 𝓕 (mono b 0 0) x = π / b * (rexp (-(π ^ 2 / b) * ‖x‖ ^ 2) : ℝ) := by
    have := fourier_gaussian_innerProductSpace (b := b) (by simpa) x
    --> this : 𝓕 (fun v => Complex.exp (-↑b * ↑‖v‖ ^ 2)) x = (↑π / ↑b) ^ (↑(Module.finrank ℝ Space) / 2) * Complex.exp (-↑π ^ 2 * ↑‖x‖ ^ 2 / ↑b)
    rw [show mono b 0 0 = fun v => Complex.exp (-b * ‖v‖ ^ 2) by funext v; simp [mono, mo], this]
    --> ⊢ (↑π / ↑b) ^ (↑(Module.finrank ℝ Space) / 2) * Complex.exp (-↑π ^ 2 * ↑‖x‖ ^ 2 / ↑b) = …
    simp; left; congr 1; /-> ⊢ -(↑π ^ 2 * ↑‖x‖ ^ 2) / ↑b = -(↑π ^ 2 / ↑b * ↑‖x‖ ^ 2) -/ ring
  let t (j k m : ℕ) : ℂ := π / b * j.descFactorial k / b ^ k * (π / b * ww x) ^ m * (-(π / b) * conj (ww x)) ^ (j - k) *
    (rexp (-(π ^ 2 / b) * ‖x‖ ^ 2) : ℝ)
  suffices 𝓕 (mono b i j) x = ∑ k ∈ Finset.range (i + 1), i.choose k * t j k (i - k) by
    --> this : 𝓕 (mono b i j) x = ∑ k ∈ Finset.range (i + 1), ↑(i.choose k) * t j k (i - k)
    rw [this]; refine Finset.sum_congr rfl fun k _ => ?_
    --> k : ℕ;  x✝ : k ∈ Finset.range (i + 1)
    --> ⊢ ↑(i.choose k) * t j k (i - k) = ↑(hc b i j k) * mo (π ^ 2 / b) (i - k) (j - k) (ww x)
    simp only [t, hc, mo, ww.norm_map, Nat.descFactorial_eq_factorial_mul_choose, mul_pow]; push_cast; ring
  induction i generalizing j with
  | zero =>
    --> ⊢ 𝓕 (mono b 0 j) x = ∑ k ∈ Finset.range (0 + 1), ↑(Nat.choose 0 k) * t j k (0 - k)
    induction j with
    --> ⊢ 𝓕 (mono b 0 0) x = ∑ k ∈ Finset.range (0 + 1), ↑(Nat.choose 0 k) * t 0 k (0 - k)
    | zero => simp [r0, t]
    --> ih : 𝓕 (mono b 0 j) x = ∑ k ∈ Finset.range (0 + 1), ↑(Nat.choose 0 k) * t j k (0 - k)
    --> ⊢ 𝓕 (mono b 0 (j + 1)) x = ∑ k ∈ Finset.range (0 + 1), ↑(Nat.choose 0 k) * t (j + 1) k (0 - k)
    | succ j ih => rw [r2, ih]; simp [t, pow_succ _ j]; /-> ⊢ -(↑π * (starRingEnd ℂ) (ww x) * (↑π / ↑b * (-(↑π / ↑b * (starRingEnd ℂ) (ww x))) ^ j * Complex.exp (-(↑π ^ 2 / ↑b * ↑‖x‖ ^ 2)))) / ↑b = -(↑π / ↑b * ((-(↑π / ↑b * (starRingEnd ℂ) (ww x))) ^ j * (↑π / ↑b * (starRingEnd ℂ) (ww x))) * Complex.exp (-(↑π ^ 2 / ↑b * ↑‖x‖ ^ 2))) -/ ring
  | succ i ih =>
    --> ih : ∀ (j : ℕ), 𝓕 (mono b i j) x = ∑ k ∈ Finset.range (i + 1), ↑(i.choose k) * t j k (i - k)
    --> ⊢ 𝓕 (mono b (i + 1) j) x = ∑ k ∈ Finset.range (i + 1 + 1), ↑((i + 1).choose k) * t j k (i + 1 - k)
    rw [r1, ih, ih, Finset.sum_choose_succ_mul (t j)]
    --> ⊢ (↑π * ww x * ∑ k ∈ Finset.range (i + 1), ↑(i.choose k) * t j k (i - k) + ↑j * ∑ k ∈ Finset.range (i + 1), ↑(i.choose k) * t (j - 1) k (i - k)) / ↑b = ∑ i_1 ∈ Finset.range (i + 1), ↑(i.choose i_1) * t j i_1 (i + 1 - i_1) + ∑ i_1 ∈ Finset.range (i + 1), ↑(i.choose i_1) * t j (i_1 + 1) (i - i_1)
    simp only [Finset.mul_sum, ← Finset.sum_add_distrib, Finset.sum_div]
    --> ⊢ ∑ i_1 ∈ Finset.range (i + 1), (↑π * ww x * (↑(i.choose i_1) * t j i_1 (i - i_1)) + ↑j * (↑(i.choose i_1) * t (j - 1) i_1 (i - i_1))) / ↑b = ∑ x ∈ Finset.range (i + 1), (↑(i.choose x) * t j x (i + 1 - x) + ↑(i.choose x) * t j (x + 1) (i - x))
    refine Finset.sum_congr rfl fun k hk => ?_
    --> k : ℕ;  hk : k ∈ Finset.range (i + 1)
    --> ⊢ (↑π * ww x * (↑(i.choose k) * t j k (i - k)) + ↑j * (↑(i.choose k) * t (j - 1) k (i - k))) / ↑b = ↑(i.choose k) * t j k (i + 1 - k) + ↑(i.choose k) * t j (k + 1) (i - k)
    have e : j.descFactorial (k + 1) = j * (j - 1).descFactorial k := by
      cases j; simp; /-> ⊢ (n✝ + 1).descFactorial (k + 1) = (n✝ + 1) * (n✝ + 1 - 1).descFactorial k -/ exact Nat.succ_descFactorial_succ _ _
    have := Finset.mem_range.1 hk
    --> this : k < i + 1
    simp only [t, e, show i + 1 - k = i - k + 1 by omega, show j - (k + 1) = j - 1 - k by omega, pow_succ _ (i - k)]
    push_cast; ring
theorem ft_mono_good {b : ℝ} (hb : 0 < b) (i j : ℕ) : Good (𝓕 (mono b i j)) := by
  rw [funext (ft_mono hb i j)]
  --> ⊢ Good fun x => ∑ k ∈ Finset.range (i + 1), ↑(hc b i j k) * mo (π ^ 2 / b) (i - k) (j - k) (ww x)
  exact Good.sum _ fun k _ => ((mo_good (by positivity) _ _).comp ww.measurePreserving).const_mul _
end EG
end

/-! Electrostatics: the long-range part of the Coulomb energy is bounded below, and confines the electrons. -/
noncomputable section
namespace EG
open Real Set Filter Topology

theorem side_pos : 0 < side := by unfold side rs; /-> ⊢ 0 < √π * 2 -/ positivity
def box (a b : ℝ) : Set Space := WithLp.ofLp ⁻¹' Icc (fun _ => a) (fun _ => b)
theorem mem_box {a b : ℝ} {y : Space} : y ∈ box a b ↔ ∀ k, a ≤ y k ∧ y k ≤ b := by
  simp only [box, mem_preimage, mem_Icc, Pi.le_def, forall_and]
theorem box_meas (a b : ℝ) : MeasurableSet (box a b) := (PiLp.volume_preserving_ofLp _).measurable measurableSet_Icc
theorem box_vol (a b : ℝ) : volume (box a b) = ENNReal.ofReal (b - a) ^ 2 := by
  rw [box, (PiLp.volume_preserving_ofLp _).measure_preimage measurableSet_Icc.nullMeasurableSet]; /-> ⊢ volume (Icc (fun x => a) fun x => b) = ENNReal.ofReal (b - a) ^ 2 -/ simp [volume_Icc_pi]
theorem box_real {a b : ℝ} (h : a ≤ b) : volume.real (box a b) = (b - a) ^ 2 := by simp [Measure.real, box_vol, h]
instance (a b : ℝ) : IsFiniteMeasure (volume.restrict (box a b)) := isFiniteMeasure_restrict.2 (by simp [box_vol])
theorem box_near {a b R : ℝ} {y z : Space} (hy : y ∈ box a b) (h : ‖z - y‖ ≤ R) : z ∈ box (a - R) (b + R) :=
  mem_box.2 fun k => by
    --> ⊢ a - R ≤ z.ofLp k ∧ z.ofLp k ≤ b + R
    have := abs_le.1 ((PiLp.norm_apply_le (z - y) k).trans h)
    --> this : -R ≤ (z - y).ofLp k ∧ (z - y).ofLp k ≤ R
    simp only [PiLp.sub_apply] at this
    --> this : -R ≤ z.ofLp k - y.ofLp k ∧ z.ofLp k - y.ofLp k ≤ R
    constructor <;> linarith [mem_box.1 hy k]
theorem cell_int (n : ℕ) (f : Space → ℝ) : ∫ t in Icc (0 : Fin 2 → ℝ) (fun _ => n), f (∑ k, t k • edge k) =
    (side ^ 2)⁻¹ * ∫ y in box 0 (side * n), f y := by
  have hs := side_pos
  --> hs : 0 < side
  have := Measure.integral_comp_smul_of_nonneg (volume : Measure Space) ((box 0 (side * n)).indicator f) side (hR := hs.le)
  --> this : ∫ (x : Space), (box 0 (side * ↑n)).indicator f (side • x) = (side ^ Module.finrank ℝ Space)⁻¹ • ∫ (x : Space), (box 0 (side * ↑n)).indicator f x
  rw [finrank_euclideanSpace_fin, integral_indicator (box_meas _ _), smul_eq_mul] at this
  --> this : … = (side ^ 2)⁻¹ * ∫ (x : Space) in box 0 (side * ↑n), f x ∂volume
  rw [← this, ← integral_indicator measurableSet_Icc,
    ← (PiLp.volume_preserving_toLp (Fin 2)).integral_comp (MeasurableEquiv.toLp 2 _).measurableEmbedding]
  --> ⊢ ∫ (x : Fin 2 → ℝ), (Icc 0 fun x => ↑n).indicator (fun t => f (∑ k, t k • edge k)) x = ∫ (x : Fin 2 → ℝ), (box 0 (side * ↑n)).indicator f (side • WithLp.toLp 2 x) ∂volume
  congr 1; funext t
  --> t : Fin 2 → ℝ
  --> ⊢ (Icc 0 fun x => ↑n).indicator (fun t => f (∑ k, t k • edge k)) t = (box 0 (side * ↑n)).indicator f (side • WithLp.toLp 2 t)
  have e : ∑ k, t k • edge k = side • WithLp.toLp 2 t := by ext k; /-> k : Fin 2  ⊢ (∑ k, t k • edge k).ofLp k = (side • WithLp.toLp 2 t).ofLp k -/ fin_cases k <;> simp [edge, mul_comm]
  classical
  simp only [indicator_apply, e]
  --> ⊢ (if t ∈ Icc 0 fun x => ↑n then f (side • WithLp.toLp 2 t) else 0) = if side • WithLp.toLp 2 t ∈ box 0 (side * ↑n) then f (side • WithLp.toLp 2 t) else 0
  refine if_congr ?_ rfl rfl
  --> ⊢ (t ∈ Icc 0 fun x => ↑n) ↔ side • WithLp.toLp 2 t ∈ box 0 (side * ↑n)
  simp [mem_box, Pi.le_def, hs]; /-> ⊢ (0 ≤ t 0 ∧ 0 ≤ t 1) ∧ t 0 ≤ ↑n ∧ t 1 ≤ ↑n ↔ (0 ≤ t 0 ∧ t 0 ≤ ↑n) ∧ 0 ≤ t 1 ∧ t 1 ≤ ↑n -/ tauto
theorem tail_small {f : Space → ℝ} (hf : Integrable f) {δ : ℝ} (hδ : 0 < δ) :
    ∃ R : ℝ, 0 ≤ R ∧ ∫ y in (Metric.closedBall 0 R)ᶜ, f y ≤ δ := by
  have := (aecover_closedBall (μ := volume) (x := (0 : Space)) tendsto_id).integral_tendsto_of_countably_generated hf
  --> this : Tendsto (fun i => ∫ (x : Space) in Metric.closedBall 0 (id i), f x) atTop (𝓝 (∫ (x : Space), f x))
  obtain ⟨R, h, h0⟩ := ((this.eventually (lt_mem_nhds (sub_lt_self _ hδ))).and (eventually_ge_atTop 0)).exists
  --> R : ℝ;  h : (∫ (x : Space), f x) - δ < ∫ (x : Space) in Metric.closedBall 0 (id R), f x;  h0 : 0 ≤ R
  exact ⟨R, h0, by rw [setIntegral_compl measurableSet_closedBall hf]; simp only [id] at h; /-> h : (∫ (x : Space), f x) - δ < ∫ (x : Space) in Metric.closedBall 0 R, f x  ⊢ (∫ (x : Space), f x) - ∫ (x : Space) in Metric.closedBall 0 R, f x ≤ δ -/ linarith⟩

def gs (t : ℝ) (y : Space) : ℝ := rexp (-t ^ 2 * ‖y‖ ^ 2)
theorem gs_pos (t : ℝ) (y : Space) : 0 < gs t y := exp_pos _
theorem gs_le (t : ℝ) (y : Space) : gs t y ≤ 1 := by simp [gs]; /-> ⊢ 0 ≤ t ^ 2 * ‖y‖ ^ 2 -/ positivity
theorem gs_total {t : ℝ} (ht : 0 < t) : ∫ y, gs t y = π / t ^ 2 := by
  unfold gs; rw [GaussianFourier.integral_rexp_neg_mul_sq_norm (by positivity)]; /-> ⊢ (π / t ^ 2) ^ (↑(Module.finrank ℝ Space) / 2) = π / t ^ 2 -/ simp
theorem gs_int {t : ℝ} (ht : 0 < t) : Integrable (gs t) := .of_integral_ne_zero (by rw [gs_total ht]; /-> ⊢ π / t ^ 2 ≠ 0 -/ positivity)
theorem gs_flip (t : ℝ) (y : Space) : gs t y = rexp (-‖y‖ ^ 2 * t ^ 2) := by rw [gs]; /-> ⊢ rexp (-t ^ 2 * ‖y‖ ^ 2) = rexp (-‖y‖ ^ 2 * t ^ 2) -/ ring_nf
theorem inv_norm (y : Space) : 1 / ‖y‖ = 2 / √π * ∫ t in Ioi 0, gs t y := by
  simp only [gs_flip, integral_gaussian_Ioi, sqrt_div pi_pos.le, sqrt_sq (norm_nonneg y)]; /-> ⊢ 1 / ‖y‖ = 2 / √π * (√π / ‖y‖ / 2) -/ field_simp

theorem fub {Λ : Set Space} {f : ℝ → Space → ℝ} (hm : Measurable (Function.uncurry f)) (h0 : ∀ t y, 0 ≤ f t y)
    (hi : ∀ t > 0, IntegrableOn (f t) Λ) (C : ℝ) (hb : ∀ t > 0, ∫ y in Λ, f t y ≤ C * (1 + t ^ 2)⁻¹) :
    Integrable (Function.uncurry f) ((volume.restrict (Ioi 0)).prod (volume.restrict Λ)) := by
  refine (integrable_prod_iff hm.aestronglyMeasurable).2 ⟨ae_restrict_of_forall_mem measurableSet_Ioi hi, ?_⟩
  --> ⊢ Integrable (fun x => ∫ (y : Space) in Λ, ‖Function.uncurry f (x, y)‖ ∂volume) (volume.restrict (Ioi 0))
  refine (integrable_inv_one_add_sq.const_mul C).restrict.mono' hm.norm.aestronglyMeasurable.integral_prod_right'
    (ae_restrict_of_forall_mem measurableSet_Ioi fun t ht => ?_)
  --> t : ℝ;  ht : t ∈ Ioi 0
  --> ⊢ ‖∫ (y : Space) in Λ, ‖Function.uncurry f (t, y)‖ ∂volume‖ ≤ C * (1 + t ^ 2)⁻¹
  simp only [Function.uncurry, norm_of_nonneg (h0 _ _)]
  --> ⊢ ‖∫ (y : Space) in Λ, f t y ∂volume‖ ≤ C * (1 + t ^ 2)⁻¹
  rw [norm_of_nonneg (integral_nonneg (h0 t))]; /-> ⊢ ∫ (x : Space) in Λ, f t x ∂volume ≤ C * (1 + t ^ 2)⁻¹ -/ exact hb t ht

def bg (Λ : Set Space) (t : ℝ) (x : Space) : ℝ := ∫ y in Λ, gs t (x - y)
section
variable (Λ : Set Space) [IsFiniteMeasure (volume.restrict Λ)] {t : ℝ}
theorem bg_nonneg (t : ℝ) (x : Space) : 0 ≤ bg Λ t x := integral_nonneg fun _ => (gs_pos _ _).le
theorem bg_le (ht : 0 < t) (x : Space) : bg Λ t x ≤ π / t ^ 2 := by
  rw [← gs_total ht, ← integral_sub_left_eq_self _ _ x]
  --> ⊢ bg Λ t x ≤ ∫ (x_1 : Space), gs t (x - x_1) ∂volume
  exact setIntegral_le_integral ((gs_int ht).comp_sub_left x) (.of_forall fun _ => (gs_pos _ _).le)
theorem bg_le' (ht : 0 < t) (x : Space) : bg Λ t x ≤ (volume.real Λ + π) * (1 + t ^ 2)⁻¹ := by
  have h1 := (le_div_iff₀ (by positivity)).1 (bg_le Λ ht x)
  --> h1 : bg Λ t x * t ^ 2 ≤ π
  have h2 : bg Λ t x ≤ ∫ _ in Λ, (1 : ℝ) := integral_mono ((gs_int ht).comp_sub_left x).restrict (integrable_const _) fun _ => gs_le _ _
  --> h2 : bg Λ t x ≤ ∫ (x : Space) in Λ, 1
  simp at h2
  --> h2 : bg Λ t x ≤ volume.real Λ
  rw [le_mul_inv_iff₀ (by positivity)]; /-> ⊢ bg Λ t x * (1 + t ^ 2) ≤ volume.real Λ + π -/ linarith
theorem bg_meas : Measurable (Function.uncurry (bg Λ)) := by
  have : Measurable fun q : (ℝ × Space) × Space => gs q.1.1 (q.1.2 - q.2) := by unfold gs; /-> ⊢ Measurable fun q => rexp (-q.1.1 ^ 2 * ‖q.1.2 - q.2‖ ^ 2) -/ fun_prop
  exact (this.stronglyMeasurable.integral_prod_right' (ν := volume.restrict Λ)).measurable
theorem bg_int (ht : 0 < t) : IntegrableOn (bg Λ t) Λ :=
  Integrable.of_bound (bg_meas Λ).of_uncurry_left.aestronglyMeasurable (π / t ^ 2)
    (.of_forall fun x => (norm_of_nonneg (bg_nonneg Λ t x)).trans_le (bg_le Λ ht x))
theorem fub1 (x : Space) : Integrable (Function.uncurry fun t y => gs t (x - y)) ((volume.restrict (Ioi 0)).prod (volume.restrict Λ)) :=
  fub (by unfold gs; fun_prop) (fun _ _ => (gs_pos _ _).le) (fun t ht => ((gs_int ht).comp_sub_left x).restrict) _ fun t ht => bg_le' Λ ht x
theorem fub2 : Integrable (Function.uncurry (bg Λ)) ((volume.restrict (Ioi 0)).prod (volume.restrict Λ)) :=
  fub (bg_meas Λ) (bg_nonneg Λ) (fun t => bg_int Λ) (volume.real Λ * (volume.real Λ + π)) fun t ht =>
    (integral_mono (bg_int Λ ht) (integrable_const _) (bg_le' Λ ht)).trans (by simp [mul_assoc])
end
theorem background_eq (n : ℕ) (x : Space) : background n x = (side ^ 2)⁻¹ * (2 / √π * ∫ t in Ioi 0, bg (box 0 (side * n)) t x) := by
  rw [background, cell_int n fun y => 1 / ‖x - y‖]
  --> ⊢ (side ^ 2)⁻¹ * ∫ (y : Space) in box 0 (side * ↑n), 1 / ‖x - y‖ = …
  simp only [inv_norm, integral_const_mul, bg, integral_integral_swap (fub1 (box 0 (side * n)) x)]

theorem bg_out {a b t : ℝ} (ht : 0 < t) {x : Space} (hx : x ∉ box a b) : bg (box a b) t x ≤ π / t ^ 2 / 2 := by
  have i0 := (gs_int ht).comp_sub_left x
  --> i0 : Integrable (fun t_1 => gs t (x - t_1)) volume
  have i1 := i0.indicator (box_meas a b)
  --> i1 : Integrable ((box a b).indicator fun t_1 => gs t (x - t_1)) volume
  have := integral_mono (i1.add (i1.comp_sub_left (x + x))) i0 fun y => by
    --> y : Space
    --> ⊢ (((box a b).indicator fun t_1 => gs t (x - t_1)) + fun t_1 => (box a b).indicator (fun t_2 => gs t (x - t_2)) (x + x - t_1)) y ≤ gs t (x - y)
    have e : gs t (x - (x + x - y)) = gs t (x - y) := by rw [gs, gs, ← norm_neg]; congr 4; /-> ⊢ -(x - (x + x - y)) = x - y -/ abel
    by_cases h : y ∈ box a b <;> by_cases h' : x + x - y ∈ box a b <;> simp [h, h', e, (gs_pos _ _).le]
    --> h : y ∈ box a b;  h' : x + x - y ∈ box a b  ⊢ gs t (x - y) ≤ 0
    refine (hx (mem_box.2 fun k => ?_)).elim
    --> k : Fin 2  ⊢ a ≤ x.ofLp k ∧ x.ofLp k ≤ b
    have := mem_box.1 h' k
    --> this : a ≤ (x + x - y).ofLp k ∧ (x + x - y).ofLp k ≤ b
    simp only [PiLp.sub_apply, PiLp.add_apply] at this
    --> this : a ≤ x.ofLp k + x.ofLp k - y.ofLp k ∧ x.ofLp k + x.ofLp k - y.ofLp k ≤ b
    constructor <;> linarith [mem_box.1 h k]
  --> this : ∫ (x_1 : Space), (((box a b).indicator fun t_1 => gs t (x - t_1)) + fun t_1 => (box a b).indicator (fun t_2 => gs t (x - t_2)) (x + x - t_1)) x_1 ≤ ∫ (x_1 : Space), gs t (x - x_1)
  rw [integral_add' i1 (i1.comp_sub_left (x + x)), integral_sub_left_eq_self, integral_sub_left_eq_self, gs_total ht,
    integral_indicator (box_meas a b)] at this
  --> this : ∫ (x_1 : Space) in box a b, gs t (x - x_1) ∂volume + ∫ (x_1 : Space) in box a b, gs t (x - x_1) ∂volume ≤ π / t ^ 2
  rw [bg]; /-> ⊢ ∫ (y : Space) in box a b, gs t (x - y) ≤ π / t ^ 2 / 2 -/ linarith

theorem gs_pd {t : ℝ} (ht : 0 < t) (m m' : Measure Space) [IsFiniteMeasure m] [IsFiniteMeasure m'] (s : ℝ) :
    2 * s * ∫ x, ∫ y, gs t (x - y) ∂m' ∂m ≤ (∫ x, ∫ y, gs t (x - y) ∂m ∂m) + s ^ 2 * ∫ x, ∫ y, gs t (x - y) ∂m' ∂m' := by
  let f (z x : Space) := gs t (z - x) ^ 2
  have e (x y) : ∫ z, f z x * f z y = π / (2 * t) ^ 2 * gs t (x - y) := by
    rw [← gs_total (by positivity), ← integral_sub_right_eq_self (gs _) ((1 / 2 : ℝ) • (x + y)), ← integral_mul_const]
    --> ⊢ ∫ (z : Space), f z x * f z y = ∫ (a : Space), gs (2 * t) (a - (1 / 2) • (x + y)) * gs t (x - y) ∂volume
    congr 1; funext z
    --> z : Space  ⊢ f z x * f z y = gs (2 * t) (z - (1 / 2) • (x + y)) * gs t (x - y)
    simp only [f, gs, ← exp_nat_mul, ← exp_add, EuclideanSpace.real_norm_sq_eq]
    --> ⊢ rexp (↑2 * (-t ^ 2 * ∑ x_1, (z - x).ofLp x_1 ^ 2) + ↑2 * (-t ^ 2 * ∑ x, (z - y).ofLp x ^ 2)) = rexp (-(2 * t) ^ 2 * ∑ x_1, (z - (1 / 2) • (x + y)).ofLp x_1 ^ 2 + -t ^ 2 * ∑ x_1, (x - y).ofLp x_1 ^ 2)
    simp; /-> ⊢ -(2 * (t ^ 2 * ((z.ofLp 0 - x.ofLp 0) ^ 2 + (z.ofLp 1 - x.ofLp 1) ^ 2))) + -(2 * (t ^ 2 * ((z.ofLp 0 - y.ofLp 0) ^ 2 + (z.ofLp 1 - y.ofLp 1) ^ 2))) = -((2 * t) ^ 2 * ((z.ofLp 0 - (2⁻¹ * x.ofLp 0 + 2⁻¹ * y.ofLp 0)) ^ 2 + (z.ofLp 1 - (2⁻¹ * x.ofLp 1 + 2⁻¹ * y.ofLp 1)) ^ 2)) + -(t ^ 2 * ((x.ofLp 0 - y.ofLp 0) ^ 2 + (x.ofLp 1 - y.ofLp 1) ^ 2)) -/ ring
  have k (m m' : Measure Space) [IsFiniteMeasure m] [IsFiniteMeasure m'] : Integrable (fun z => (∫ x, f z x ∂m) * ∫ x, f z x ∂m') ∧
      ∫ z, (∫ x, f z x ∂m) * ∫ x, f z x ∂m' = π / (2 * t) ^ 2 * ∫ x, ∫ y, gs t (x - y) ∂m' ∂m := by
    have i0 : Integrable (fun p : Space × Space => gs t (p.1 - p.2)) (m.prod m') :=
      .of_bound (Measurable.aestronglyMeasurable (by unfold gs; fun_prop)) 1 (.of_forall fun p => (norm_of_nonneg (gs_pos _ _).le).trans_le (gs_le _ _))
    have i1 : Integrable (Function.uncurry fun (p : Space × Space) z => f z p.1 * f z p.2) ((m.prod m').prod volume) := by
      refine (integrable_prod_iff (Measurable.aestronglyMeasurable (by simp only [f, gs]; fun_prop))).2 ⟨.of_forall fun p => .of_integral_ne_zero ?_, ?_⟩
      --> p : Space × Space  ⊢ ∫ (a : Space), Function.uncurry (fun p z => f z p.1 * f z p.2) (p, a) ≠ 0
      · simp only [Function.uncurry, e]; have := gs_pos t (p.1 - p.2); /-> this : 0 < gs t (p.1 - p.2)  ⊢ π / (2 * t) ^ 2 * gs t (p.1 - p.2) ≠ 0 -/ positivity
      --> ⊢ Integrable (fun x => ∫ (y : Space), ‖Function.uncurry (fun p z => f z p.1 * f z p.2) (x, y)‖) (m.prod m')
      · have (z x y : Space) : ‖f z x * f z y‖ = f z x * f z y := norm_of_nonneg (by positivity)
        simpa only [Function.uncurry, this, e] using i0.const_mul _
    simp only [← integral_prod_mul]
    --> ⊢ Integrable (fun z => ∫ (z_1 : Space × Space), f z z_1.1 * f z z_1.2 ∂m.prod m') volume ∧ ∫ (z : Space), ∫ (z_1 : Space × Space), f z z_1.1 * f z z_1.2 ∂m.prod m' = …
    refine ⟨i1.integral_prod_right, ?_⟩
    --> ⊢ ∫ (z : Space), ∫ (z_1 : Space × Space), f z z_1.1 * f z z_1.2 ∂m.prod m' = π / (2 * t) ^ 2 * ∫ (x : Space), ∫ (y : Space), gs t (x - y) ∂m' ∂m
    rw [← integral_integral_swap i1]
    --> ⊢ ∫ (x : Space × Space), ∫ (y : Space), f y x.1 * f y x.2 ∂m.prod m' = …
    simp only [e, integral_const_mul, integral_prod _ i0]
  have := integral_mono ((k m m').1.const_mul (2 * s)) ((k m m).1.add ((k m' m').1.const_mul (s ^ 2))) fun z => by
    --> z : Space
    --> ⊢ 2 * s * ((∫ (x : Space), f z x ∂m) * ∫ (x : Space), f z x ∂m') ≤ ((fun z => (∫ (x : Space), f z x ∂m) * ∫ (x : Space), f z x ∂m) + fun x => s ^ 2 * ((∫ (x_1 : Space), f x x_1 ∂m') * ∫ (x_1 : Space), f x x_1 ∂m')) z
    simp only [Pi.add_apply]; /-> ⊢ … ≤ … + s ^ 2 * ((∫ (x : Space), f z x ∂m') * ∫ (x : Space), f z x ∂m') -/ nlinarith [sq_nonneg ((∫ x, f z x ∂m) - s * ∫ x, f z x ∂m')]
  --> this : ∫ (x : Space), 2 * s * ((∫ (x_1 : Space), f x x_1 ∂m) * ∫ (x_1 : Space), f x x_1 ∂m') ≤ ∫ (x : Space), ((fun z => (∫ (x : Space), f z x ∂m) * ∫ (x : Space), f z x ∂m) + fun x => s ^ 2 * ((∫ (x_1 : Space), f x x_1 ∂m') * ∫ (x_1 : Space), f x x_1 ∂m')) x
  rw [integral_add' (k m m).1 ((k m' m').1.const_mul (s ^ 2)), integral_const_mul, integral_const_mul, (k m m).2, (k m m').2, (k m' m').2] at this
  --> this : 2 * s * (π / (2 * t) ^ 2 * ∫ (x : Space), ∫ (y : Space), gs t (x - y) ∂m' ∂m) ≤ π / (2 * t) ^ 2 * ∫ (x : Space), ∫ (y : Space), gs t (x - y) ∂m ∂m + s ^ 2 * (π / (2 * t) ^ 2 * ∫ (x : Space), ∫ (y : Space), gs t (x - y) ∂m' ∂m')
  exact le_of_mul_le_mul_left (a := π / (2 * t) ^ 2) (by linarith) (by positivity)

theorem sum_pairs {N : ℕ} (f : Fin N → Fin N → ℝ) : ∑ i, ∑ j, f i j = ∑ i, f i i + ∑ i, ∑ j ∈ Finset.Iio i, (f i j + f j i) := by
  simp only [Finset.sum_add_distrib, ← Finset.filter_gt_eq_Iio, Finset.sum_filter]
  rw [Finset.sum_comm (f := fun i j => if j < i then f j i else 0)]
  simp only [← Finset.sum_add_distrib]
  refine Finset.sum_congr rfl fun i _ => ?_
  rw [← Fintype.sum_ite_eq i (f i), ← Finset.sum_add_distrib]
  exact Finset.sum_congr rfl fun j _ => by grind
def nout {N : ℕ} (A : Set Space) (x : Fin N → Space) : ℝ := ∑ i, Aᶜ.indicator 1 (x i)
def fill (L t : ℝ) : ℝ := (∫ x in box 0 L, bg (box 0 L) t x) / (L ^ 2 * (π / t ^ 2))
theorem fill_mem {L t : ℝ} (hL : 0 ≤ L) (ht : 0 < t) : 0 ≤ fill L t ∧ fill L t ≤ 1 :=
  ⟨div_nonneg (integral_nonneg (bg_nonneg _ t)) (by positivity), div_le_one_of_le₀
    ((integral_mono (bg_int _ ht) (integrable_const _) (bg_le _ ht)).trans (by simp [box_real hL])) (by positivity)⟩
theorem fill_meas (L : ℝ) : Measurable (fill L) :=
  ((bg_meas (box 0 L)).stronglyMeasurable.integral_prod_right (ν := volume.restrict (box 0 L))).measurable.div (by fun_prop)
theorem fill_lim {t : ℝ} (ht : 0 < t) : Tendsto (fun L => fill L t) atTop (𝓝 1) := by
  refine tendsto_order.2 ⟨fun a ha => ?_, fun a ha => (eventually_ge_atTop 0).mono fun L hL => (fill_mem hL ht).2.trans_lt ha⟩
  --> a : ℝ;  ha : a < 1  ⊢ ∀ᶠ (b : ℝ) in atTop, a < fill b t
  obtain ⟨b, hab, hb⟩ := exists_between ha
  --> b : ℝ;  hab : a < b;  hb : b < 1
  obtain ⟨R, hR, h⟩ := tail_small (gs_int ht) (δ := (1 - b) * (π / t ^ 2)) (mul_pos (by linarith) (by positivity))
  --> R : ℝ;  hR : 0 ≤ R;  h : ∫ (y : Space) in (Metric.closedBall 0 R)ᶜ, gs t y ≤ (1 - b) * (π / t ^ 2)
  rw [setIntegral_compl measurableSet_closedBall (gs_int ht), gs_total ht] at h
  --> h : π / t ^ 2 - ∫ (x : Space) in Metric.closedBall 0 R, gs t x ≤ (1 - b) * (π / t ^ 2)
  have l : Tendsto (fun L : ℝ => (1 - 2 * R / L) ^ 2 * b) atTop (𝓝 b) := by
    simpa using (((tendsto_id.const_div_atTop (2 * R)).const_sub 1).pow 2).mul_const b
  filter_upwards [l.eventually (lt_mem_nhds hab), eventually_gt_atTop (2 * R)] with L h1 h2
  --> L : ℝ;  h1 : a < (1 - 2 * R / L) ^ 2 * b;  h2 : 2 * R < L  ⊢ a < fill L t
  have hL : 0 < L := by linarith
  have sub : box R (L - R) ⊆ box 0 L := fun x hx => by simpa using box_near (z := x) hx (by simpa : _ ≤ R)
  have h3 := setIntegral_ge_of_const_le_real (c := b * (π / t ^ 2)) (box_meas R (L - R)) (by simp [box_vol]) (fun x hx => by
    --> x : Space;  hx : x ∈ box R (L - R)  ⊢ b * (π / t ^ 2) ≤ bg (box 0 L) t x
    refine le_trans (b := ∫ y in Metric.closedBall 0 R, gs t y) (by linarith) ?_
    --> ⊢ ∫ (y : Space) in Metric.closedBall 0 R, gs t y ≤ bg (box 0 L) t x
    rw [bg, ← integral_indicator (box_meas _ _), ← integral_indicator measurableSet_closedBall, ← integral_sub_left_eq_self _ _ x]
    --> ⊢ ∫ (x_1 : Space), (Metric.closedBall 0 R).indicator (gs t) (x - x_1) ∂volume ≤ ∫ (x_1 : Space), (box 0 L).indicator (fun y => gs t (x - y)) x_1 ∂volume
    refine integral_mono (((gs_int ht).indicator measurableSet_closedBall).comp_sub_left x) (((gs_int ht).comp_sub_left x).indicator (box_meas _ _)) fun y => ?_
    --> y : Space
    --> ⊢ (Metric.closedBall 0 R).indicator (gs t) (x - y) ≤ (box 0 L).indicator (fun y => gs t (x - y)) y
    by_cases hy : ‖x - y‖ ≤ R
    --> hy : ‖x - y‖ ≤ R
    · have : y ∈ box 0 L := by have := box_near hx ((norm_sub_rev y x).trans_le hy); /-> this : y ∈ box (R - R) (L - R + R) -/ rwa [sub_self, sub_add_cancel] at this
      simp [hy, this]
    --> hy : ¬‖x - y‖ ≤ R
    · simpa [hy] using indicator_nonneg (fun _ _ => (gs_pos _ _).le) _) ((bg_int (box 0 L) ht).mono_set sub)
  --> h3 : b * (π / t ^ 2) * volume.real (box R (L - R)) ≤ ∫ (x : Space) in box R (L - R), bg (box 0 L) t x ∂volume
  have h4 := h3.trans (setIntegral_mono_set (bg_int (box 0 L) ht) (.of_forall (bg_nonneg _ t)) sub.eventuallyLE)
  --> h4 : b * (π / t ^ 2) * volume.real (box R (L - R)) ≤ ∫ (x : Space) in box 0 L, bg (box 0 L) t x ∂volume
  rw [box_real (by linarith)] at h4
  --> h4 : b * (π / t ^ 2) * (L - R - R) ^ 2 ≤ ∫ (x : Space) in box 0 L, bg (box 0 L) t x ∂volume
  refine h1.trans_le ((le_div_iff₀ (by positivity)).2 (le_trans (le_of_eq ?_) h4))
  --> ⊢ (1 - 2 * R / L) ^ 2 * b * (L ^ 2 * (π / t ^ 2)) = b * (π / t ^ 2) * (L - R - R) ^ 2
  field_simp; /-> ⊢ (L - 2 * R) ^ 2 * b = b * (L - R - R) ^ 2 -/ ring
theorem fill_int {s : Set ℝ} (hs : MeasurableSet s) (h0 : s ⊆ Ioi 0) {f : ℝ → ℝ} (hf : IntegrableOn f s) :
    (∀ L ≥ 0, IntegrableOn (fun t => f t * fill L t) s) ∧ Tendsto (fun L => ∫ t in s, f t * fill L t) atTop (𝓝 (∫ t in s, f t)) := by
  have b (L) (hL : 0 ≤ L) : ∀ᵐ t ∂volume.restrict s, ‖f t * fill L t‖ ≤ ‖f t‖ := ae_restrict_of_forall_mem hs fun t ht => by
    --> L : ℝ;  hL : 0 ≤ L;  t : ℝ;  ht : t ∈ s  ⊢ ‖f t * fill L t‖ ≤ ‖f t‖
    have := fill_mem hL (h0 ht)
    --> this : 0 ≤ fill L t ∧ fill L t ≤ 1
    rw [norm_mul, norm_of_nonneg this.1]; /-> ⊢ ‖f t‖ * fill L t ≤ ‖f t‖ -/ exact mul_le_of_le_one_right (norm_nonneg _) this.2
  have m (L) : AEStronglyMeasurable (fun t => f t * fill L t) (volume.restrict s) := hf.1.mul (fill_meas L).aestronglyMeasurable
  exact ⟨fun L hL => Integrable.mono hf (m L) (b L hL), tendsto_integral_filter_of_dominated_convergence _ (.of_forall m) ((eventually_ge_atTop 0).mono b) hf.norm
    (ae_restrict_of_forall_mem hs fun t ht => by simpa using (fill_lim (h0 ht)).const_mul (f t))⟩

/-- The short-range part of `1 / r`. -/
def wsr (α r : ℝ) : ℝ := 2 / √π * ∫ t in Ioi α, rexp (-r ^ 2 * t ^ 2)

theorem coulomb_ge {α τ : ℝ} (hτ : 0 < τ) (hα : τ ≤ α) {κ : ℝ} (hκ : 0 ≤ κ) {n : ℕ} (hn : 0 < n) (x : Fin (n ^ 2) → Space)
    (hx : Function.Injective x) :
    (∑ i, ∑ j ∈ Finset.Iio i, wsr α ‖x i - x j‖) + 2 / √π * (τ * κ * π / side ^ 2 / 2 * nout (box 0 (side * n)) x +
      n ^ 2 * (-α / 2 + π / side ^ 2 * (κ * ((∫ t in Ioc 0 τ, 1 * fill (side * n) t) - τ) - τ * (κ * τ) ^ 2 / 2
        - (∫ t in Ioi α, t ^ (-2 : ℝ)) + (∫ t in Ioi α, t ^ (-2 : ℝ) * fill (side * n) t) / 2))) ≤ coulomb n x := by
  have hs := side_pos
  --> hs : 0 < side
  have ha := hτ.trans_le hα
  --> ha : 0 < α
  set L := side * n with hL
  --> ⊢ ∑ i, ∑ j < i, wsr α ‖x i - x j‖ + 2 / √π * (τ * κ * π / side ^ 2 / 2 * nout (box 0 L) x + ↑n ^ 2 * (-α / 2 + π / side ^ 2 * ((κ * ((∫ (t : ℝ) in Ioc 0 τ, 1 * fill L t) - τ) - τ * (κ * τ) ^ 2 / 2 - ∫ (t : ℝ) in Ioi α, t ^ (-2)) + (∫ (t : ℝ) in Ioi α, t ^ (-2) * fill L t) / 2))) ≤ coulomb n x
  set ρ := (side ^ 2)⁻¹ with hρ
  have hL0 : 0 < L := by positivity
  let P (t) := ∑ i, ∑ j ∈ Finset.Iio i, gs t (x i - x j)
  let E (t) := P t - ρ * (∑ i, bg (box 0 L) t (x i)) + ρ ^ 2 / 2 * ∫ y in box 0 L, bg (box 0 L) t y
  have i0 (s : Set ℝ) (i j) (h : j ∈ Finset.Iio i) : Integrable (fun t => gs t (x i - x j)) (volume.restrict s) := by
    simp only [gs_flip]
    --> ⊢ Integrable (fun t => rexp (-‖x i - x j‖ ^ 2 * t ^ 2)) (volume.restrict s)
    exact (integrable_exp_neg_mul_sq (pow_pos (norm_sub_pos_iff.2 (hx.ne (Finset.mem_Iio.1 h).ne')) 2)).restrict
  have i1 (s : Set ℝ) : Integrable P (volume.restrict s) := integrable_finsetSum _ fun i _ => integrable_finsetSum _ (i0 s i)
  have e1 (s : Set ℝ) : 2 / √π * ∫ t in s, P t = ∑ i, ∑ j ∈ Finset.Iio i, 2 / √π * ∫ t in s, gs t (x i - x j) := by
    simp only [P, ← Finset.mul_sum, integral_finsetSum _ fun i _ => integrable_finsetSum _ (i0 s i), integral_finsetSum _ (i0 s _)]
  have i2 (i) (_ : i ∈ Finset.univ) : IntegrableOn (fun t => bg (box 0 L) t (x i)) (Ioi 0) := (fub1 _ _).integral_prod_left
  have i3 : IntegrableOn (fun t => ρ ^ 2 / 2 * ∫ y in box 0 L, bg (box 0 L) t y) (Ioi 0) := (fub2 _).integral_prod_left.const_mul _
  have i4 := (integrable_finsetSum _ i2).const_mul ρ
  --> i4 : Integrable (fun x_1 => ρ * ∑ i, bg (box 0 L) x_1 (x i)) (volume.restrict (Ioi 0))
  have iE : IntegrableOn E (Ioi 0) := ((i1 _).sub i4).add i3
  have eE : coulomb n x = 2 / √π * ∫ t in Ioi 0, E t := by
    rw [integral_add (by exact (i1 _).sub i4) i3, integral_sub (i1 _) i4, coulomb, cell_int]
    --> ⊢ ∑ i, ∑ j < i, 1 / ‖x i - x j‖ - ∑ i, background n (x i) + ((side ^ 2)⁻¹ * ∫ (y : Space) in box 0 (side * ↑n), background n y) / 2 = 2 / √π * (((∫ (a : ℝ) in Ioi 0, P a) - ∫ (a : ℝ) in Ioi 0, ρ * ∑ i, bg (box 0 L) a (x i)) + ∫ (a : ℝ) in Ioi 0, ρ ^ 2 / 2 * ∫ (y : Space) in box 0 L, bg (box 0 L) a y)
    simp only [inv_norm, ← e1, background_eq, integral_const_mul, integral_finsetSum _ i2, integral_integral_swap (fub2 (box 0 L))]
    simp only [← Finset.mul_sum, ← hL]; /-> ⊢ (2 / √π * ∫ (t : ℝ) in Ioi 0, P t) - (side ^ 2)⁻¹ * (2 / √π * ∑ i, ∫ (t : ℝ) in Ioi 0, bg (box 0 L) t (x i)) + (side ^ 2)⁻¹ * ((side ^ 2)⁻¹ * (2 / √π * ∫ (a : Space) in box 0 L, ∫ (t : ℝ) in Ioi 0, bg (box 0 L) t a)) / 2 = 2 / √π * (((∫ (t : ℝ) in Ioi 0, P t) - ρ * ∑ i, ∫ (t : ℝ) in Ioi 0, bg (box 0 L) t (x i)) + ρ ^ 2 / 2 * ∫ (a : Space) in box 0 L, ∫ (t : ℝ) in Ioi 0, bg (box 0 L) t a) -/ ring
  have ef (t) (ht : 0 < t) : ρ * ∫ y in box 0 L, bg (box 0 L) t y = n ^ 2 * (π / t ^ 2) * fill L t := by
    rw [fill]; generalize ∫ y in box 0 L, bg (box 0 L) t y = a; rw [hL, hρ]; /-> a : ℝ  ⊢ (side ^ 2)⁻¹ * a = ↑n ^ 2 * (π / t ^ 2) * (a / ((side * ↑n) ^ 2 * (π / t ^ 2))) -/ field_simp
  have b1 (t) (ht : 0 < t) : ∑ i, bg (box 0 L) t (x i) ≤ π / t ^ 2 * (n ^ 2 - nout (box 0 L) x / 2) := by
    refine (Finset.sum_le_sum (g := fun i => π / t ^ 2 * (1 - (box 0 L)ᶜ.indicator 1 (x i) / 2)) fun i _ => ?_).trans
      (by simp [← Finset.mul_sum, ← Finset.sum_div, nout])
    --> i : Fin (n ^ 2);  x✝ : i ∈ Finset.univ
    --> ⊢ bg (box 0 L) t (x i) ≤ π / t ^ 2 * (1 - (box 0 L)ᶜ.indicator 1 (x i) / 2)
    by_cases h : x i ∈ box 0 L
    --> h : x i ∈ box 0 L
    · simpa [h] using bg_le _ ht _
    --> h : x i ∉ box 0 L
    · simp [h]; /-> ⊢ bg (box 0 L) t (x i) ≤ π / t ^ 2 * (1 - 2⁻¹) -/ linarith [bg_out ht h]
  have b2 (t) (ht : 0 < t) (κ) (hκ : 0 ≤ κ) : -n ^ 2 / 2 + ρ * π * κ * (nout (box 0 L) x / 2 - n ^ 2 - n ^ 2 * κ * t ^ 2 / 2) + n ^ 2 * ρ * π * κ * (1 * fill L t) ≤ E t := by
    have := gs_pd ht (∑ i, Measure.dirac (x i)) (volume.restrict (box 0 L)) ((1 - κ * t ^ 2) * ρ)
    --> this : 2 * ((1 - κ * t ^ 2) * ρ) * ∫ (x : Space), ∫ (y : Space) in box 0 L, gs t (x - y) ∂volume ∂∑ i, Measure.dirac (x i) ≤ ∫ (x_1 : Space), ∫ (y : Space), gs t (x_1 - y) ∂∑ i, Measure.dirac (x i) ∂∑ i, Measure.dirac (x i) + ((1 - κ * t ^ 2) * ρ) ^ 2 * ∫ (x : Space) in box 0 L, ∫ (y : Space) in box 0 L, gs t (x - y) ∂volume ∂volume
    have d (f : Space → ℝ) : ∫ y, f y ∂(∑ i, Measure.dirac (x i)) = ∑ i, f (x i) := by
      rw [integral_finsetSum_measure fun _ _ => integrable_dirac (by simp)]; /-> ⊢ ∑ i, ∫ (a : Space), f a ∂Measure.dirac (x i) = ∑ i, f (x i) -/ simp
    simp only [d] at this
    --> this : 2 * ((1 - κ * t ^ 2) * ρ) * ∑ i, ∫ (y : Space) in box 0 L, gs t (x i - y) ∂volume ≤ ∑ i, ∑ i_1, gs t (x i - x i_1) + …
    have e : ∑ i, ∑ j, gs t (x i - x j) = n ^ 2 + 2 * P t := by
      rw [sum_pairs]; simp only [P, Finset.mul_sum]; /-> ⊢ ∑ i, gs t (x i - x i) + ∑ i, ∑ j < i, (gs t (x i - x j) + gs t (x j - x i)) = ↑n ^ 2 + ∑ x_1, ∑ i < x_1, 2 * gs t (x x_1 - x i) -/ simp [gs, norm_sub_rev, two_mul]
    rw [e] at this
    --> this : … ≤ ↑n ^ 2 + 2 * P t + …
    have h1 := mul_le_mul_of_nonneg_left (b1 t ht) (by positivity : 0 ≤ κ * ρ * t ^ 2)
    --> h1 : κ * ρ * t ^ 2 * ∑ i, bg (box 0 L) t (x i) ≤ κ * ρ * t ^ 2 * (π / t ^ 2 * (↑n ^ 2 - nout (box 0 L) x / 2))
    have h2 := mul_le_mul_of_nonneg_left (fill_mem hL0.le ht).2 (by positivity : 0 ≤ n ^ 2 * ρ * π * κ ^ 2 * t ^ 2)
    --> h2 : ↑n ^ 2 * ρ * π * κ ^ 2 * t ^ 2 * fill L t ≤ ↑n ^ 2 * ρ * π * κ ^ 2 * t ^ 2 * 1
    have h3 : π / t ^ 2 * t ^ 2 = π := by field_simp
    have h4 := ef t ht
    --> h4 : ρ * ∫ (y : Space) in box 0 L, bg (box 0 L) t y = ↑n ^ 2 * (π / t ^ 2) * fill L t
    simp only [E, bg] at h1 h4 ⊢
    --> h1 : κ * ρ * t ^ 2 * ∑ i, ∫ (y : Space) in box 0 L, gs t (x i - y) ≤ …
    --> h4 : ρ * ∫ (y : Space) (y_1 : Space) in box 0 L, gs t (y - y_1) = ↑n ^ 2 * (π / t ^ 2) * fill L t
    --> ⊢ … ≤ (P t - ρ * ∑ i, ∫ (y : Space) in box 0 L, gs t (x i - y)) + ρ ^ 2 / 2 * ∫ (y : Space) (y_1 : Space) in box 0 L, gs t (y - y_1)
    linear_combination this / 2 + h1 + h2 / 2 - ρ * (κ * t ^ 2 - κ ^ 2 * t ^ 4 / 2) * h4 +
      (κ * ρ * (n ^ 2 - nout (box 0 L) x / 2) - ρ * (κ - κ ^ 2 * t ^ 2 / 2) * n ^ 2 * fill L t) * h3
  have j1 := ((fill_int measurableSet_Ioc Ioc_subset_Ioi_self (integrable_const (1 : ℝ) (μ := volume.restrict (Ioc 0 τ)))).1 L hL0.le).const_mul (n ^ 2 * ρ * π * κ)
  --> j1 : Integrable (fun x => ↑n ^ 2 * ρ * π * κ * (1 * fill L x)) (volume.restrict (Ioc 0 τ))
  have j2 := integrableOn_Ioi_rpow_of_lt (by norm_num : (-2 : ℝ) < -1) ha
  --> j2 : IntegrableOn (fun t => t ^ (-2)) (Ioi α) volume
  have j3 := ((fill_int measurableSet_Ioi (Ioi_subset_Ioi ha.le) j2).1 L hL0.le).const_mul (n ^ 2 * ρ * π / 2)
  --> j3 : Integrable (fun x => ↑n ^ 2 * ρ * π / 2 * (x ^ (-2) * fill L x)) (volume.restrict (Ioi α))
  have j4 := j2.const_mul (n ^ 2 * ρ * π)
  --> j4 : Integrable (fun x => ↑n ^ 2 * ρ * π * x ^ (-2)) (volume.restrict (Ioi α))
  have c1 := setIntegral_mono_on ((integrable_const (-n ^ 2 / 2 + ρ * π * κ * (nout (box 0 L) x / 2 - n ^ 2 - n ^ 2 * κ * τ ^ 2 / 2))).add j1)
    (iE.mono_set Ioc_subset_Ioi_self) measurableSet_Ioc fun t ⟨h1, h2⟩ => le_trans (by simp only [Pi.add_apply]; gcongr) (b2 t h1 κ hκ)
  --> c1 : ∫ (x_1 : ℝ) in Ioc 0 τ, ((fun x_2 => -↑n ^ 2 / 2 + ρ * π * κ * (nout (box 0 L) x / 2 - ↑n ^ 2 - ↑n ^ 2 * κ * τ ^ 2 / 2)) + fun x => ↑n ^ 2 * ρ * π * κ * (1 * fill L x)) x_1 ∂volume ≤ ∫ (x : ℝ) in Ioc 0 τ, E x ∂volume
  have iτ := iE.mono_set (Ioi_subset_Ioi hτ.le)
  --> iτ : IntegrableOn E (Ioi τ) volume
  have iα := iE.mono_set (Ioi_subset_Ioi ha.le)
  --> iα : IntegrableOn E (Ioi α) volume
  have c2 := setIntegral_mono_on (s := Ioc τ α) (integrable_const (-n ^ 2 / 2 : ℝ)) (iτ.mono_set Ioc_subset_Ioi_self) measurableSet_Ioc
    fun t h => by simpa using b2 t (hτ.trans h.1) 0 le_rfl
  --> c2 : ∫ (x : ℝ) in Ioc τ α, -↑n ^ 2 / 2 ≤ ∫ (x : ℝ) in Ioc τ α, E x
  have c3 := setIntegral_mono_on (((i1 _).sub j4).add j3) iα measurableSet_Ioi fun t h => by
    --> t : ℝ;  h : t ∈ Ioi α
    --> ⊢ ((P - fun x => ↑n ^ 2 * ρ * π * x ^ (-2)) + fun x => ↑n ^ 2 * ρ * π / 2 * (x ^ (-2) * fill L x)) t ≤ E t
    have ht : 0 < t := ha.trans h
    have h1 := mul_le_mul_of_nonneg_left (Finset.sum_le_sum (s := .univ) fun i _ => bg_le (box 0 L) ht (x i)) (by positivity : 0 ≤ ρ)
    --> h1 : ρ * ∑ i, bg (box 0 L) t (x i) ≤ ρ * ∑ i, π / t ^ 2
    simp only [Finset.sum_const, Finset.card_univ, Fintype.card_fin, nsmul_eq_mul, Nat.cast_pow] at h1
    --> h1 : ρ * ∑ i, bg (box 0 L) t (x i) ≤ ρ * (↑n ^ 2 * (π / t ^ 2))
    simp only [Pi.add_apply, Pi.sub_apply, E, rpow_neg ht.le, rpow_two]
    --> ⊢ P t - ↑n ^ 2 * ρ * π * (t ^ 2)⁻¹ + ↑n ^ 2 * ρ * π / 2 * ((t ^ 2)⁻¹ * fill L t) ≤ P t - ρ * ∑ i, bg (box 0 L) t (x i) + ρ ^ 2 / 2 * ∫ (y : Space) in box 0 L, bg (box 0 L) t y
    linear_combination h1 - ρ / 2 * ef t ht
  --> c3 : ∫ (x : ℝ) in Ioi α, ((P - fun x => ↑n ^ 2 * ρ * π * x ^ (-2)) + fun x => ↑n ^ 2 * ρ * π / 2 * (x ^ (-2) * fill L x)) x ≤ ∫ (x : ℝ) in Ioi α, E x
  rw [integral_add' (integrable_const _) j1, integral_const_mul, setIntegral_const, volume_real_Ioc_of_le hτ.le, smul_eq_mul] at c1
  --> c1 : (τ - 0) * (-↑n ^ 2 / 2 + …) + ↑n ^ 2 * ρ * π * κ * ∫ (a : ℝ) in Ioc 0 τ, 1 * fill L a ∂volume ≤ ∫ (x : ℝ) in Ioc 0 τ, E x ∂volume
  rw [setIntegral_const, volume_real_Ioc_of_le hα, smul_eq_mul] at c2
  --> c2 : (α - τ) * (-↑n ^ 2 / 2) ≤ ∫ (x : ℝ) in Ioc τ α, E x
  rw [integral_add' ((i1 _).sub j4) j3, integral_sub' (i1 _) j4, integral_const_mul, integral_const_mul] at c3
  --> c3 : ((∫ (a : ℝ) in Ioi α, P a) - ↑n ^ 2 * ρ * π * ∫ (a : ℝ) in Ioi α, a ^ (-2)) + ↑n ^ 2 * ρ * π / 2 * ∫ (a : ℝ) in Ioi α, a ^ (-2) * fill L a ≤ ∫ (x : ℝ) in Ioi α, E x
  simp only [wsr, ← gs_flip, ← e1]
  --> ⊢ (2 / √π * ∫ (t : ℝ) in Ioi α, P t) + … ≤ coulomb n x
  rw [eE, ← mul_add, ← intervalIntegral.integral_interval_add_Ioi iE iτ, ← intervalIntegral.integral_interval_add_Ioi iτ iα,
    intervalIntegral.integral_of_le hτ.le, intervalIntegral.integral_of_le hα]
  --> ⊢ 2 / √π * ((∫ (t : ℝ) in Ioi α, P t) + …) ≤ 2 / √π * (∫ (x : ℝ) in Ioc 0 τ, E x ∂volume + (∫ (x : ℝ) in Ioc τ α, E x ∂volume + ∫ (x : ℝ) in Ioi α, E x ∂volume))
  refine mul_le_mul_of_nonneg_left ?_ (by positivity)
  --> ⊢ (∫ (t : ℝ) in Ioi α, P t) + … ≤ ∫ (x : ℝ) in Ioc 0 τ, E x ∂volume + …
  rw [hρ] at c1 c3
  --> c1 : (τ - 0) * (-↑n ^ 2 / 2 + (side ^ 2)⁻¹ * π * κ * …) + ↑n ^ 2 * (side ^ 2)⁻¹ * π * κ * … ≤ ∫ (x : ℝ) in Ioc 0 τ, E x ∂volume
  --> c3 : ((∫ (a : ℝ) in Ioi α, P a) - ↑n ^ 2 * (side ^ 2)⁻¹ * π * ∫ (a : ℝ) in Ioi α, a ^ (-2)) + ↑n ^ 2 * (side ^ 2)⁻¹ * π / 2 * … ≤ ∫ (x : ℝ) in Ioi α, E x
  linear_combination c1 + c2 + c3

theorem classical_bound {α C δ : ℝ} (hα : 0 < α) (hC : 0 ≤ C) (hδ : 0 < δ) : ∀ᶠ n : ℕ in atTop, ∀ x : Fin (n ^ 2) → Space, Function.Injective x →
    (∑ i, ∑ j ∈ Finset.Iio i, wsr α ‖x i - x j‖) + C * nout (box 0 (side * n)) x + n ^ 2 * (-(α + π / side ^ 2 / α) / √π - δ) ≤ coulomb n x := by
  have hs := side_pos
  --> hs : 0 < side
  obtain ⟨k, hk, rfl⟩ : ∃ k, 0 ≤ k ∧ C = 2 / √π * (k * π / side ^ 2 / 2) := ⟨C * √π * side ^ 2 / π, by positivity, by field_simp⟩
  --> ⊢ ∀ᶠ (n : ℕ) in atTop, ∀ (x : Fin (n ^ 2) → Space), Function.Injective x → ∑ i, ∑ j < i, wsr α ‖x i - x j‖ + 2 / √π * (k * π / side ^ 2 / 2) * nout (box 0 (side * ↑n)) x + … ≤ coulomb n x
  obtain ⟨τ', h0, h1⟩ := exists_pos_mul_lt hδ (π / side ^ 2 * k ^ 2 / √π)
  --> τ' : ℝ;  h0 : 0 < τ';  h1 : π / side ^ 2 * k ^ 2 / √π * τ' < δ
  obtain ⟨τ, hτ, hτα, h2⟩ : ∃ τ, 0 < τ ∧ τ ≤ α ∧ π / side ^ 2 * k ^ 2 / √π * τ < δ :=
    ⟨min τ' α, lt_min h0 hα, min_le_right _ _, lt_of_le_of_lt (by gcongr; exact min_le_left _ _) h1⟩
  obtain ⟨κ, hκ, rfl⟩ : ∃ κ, 0 ≤ κ ∧ k = κ * τ := ⟨k / τ, by positivity, by field_simp⟩
  --> ⊢ ∀ᶠ (n : ℕ) in atTop, ∀ (x : Fin (n ^ 2) → Space), Function.Injective x → ∑ i, ∑ j < i, wsr α ‖x i - x j‖ + 2 / √π * (κ * τ * π / side ^ 2 / 2) * nout (box 0 (side * ↑n)) x + … ≤ coulomb n x
  have l1 := (fill_int measurableSet_Ioc Ioc_subset_Ioi_self (integrable_const (1 : ℝ) (μ := volume.restrict (Ioc 0 τ)))).2
  --> l1 : Tendsto (fun L => ∫ (t : ℝ) in Ioc 0 τ, 1 * fill L t) atTop (𝓝 (∫ (t : ℝ) in Ioc 0 τ, 1))
  have l2 := (fill_int measurableSet_Ioi (Ioi_subset_Ioi hα.le) (integrableOn_Ioi_rpow_of_lt (by norm_num : (-2 : ℝ) < -1) hα)).2
  --> l2 : Tendsto (fun L => ∫ (t : ℝ) in Ioi α, t ^ (-2) * fill L t) atTop (𝓝 (∫ (t : ℝ) in Ioi α, t ^ (-2)))
  have e : ∫ t in Ioi α, t ^ (-2 : ℝ) = α⁻¹ := by rw [integral_Ioi_rpow_of_lt (by norm_num) hα]; /-> ⊢ -α ^ (-2 + 1) / (-2 + 1) = α⁻¹ -/ norm_num [rpow_neg_one]
  rw [setIntegral_const, volume_real_Ioc_of_le hτ.le, smul_eq_mul] at l1
  --> l1 : Tendsto (fun L => ∫ (t : ℝ) in Ioc 0 τ, 1 * fill L t) atTop (𝓝 ((τ - 0) * 1))
  have l := (((l1.const_mul κ).add (l2.div_const 2)).const_mul (2 / √π * (π / side ^ 2))).comp (tendsto_natCast_atTop_atTop.const_mul_atTop hs)
  --> l : Tendsto ((fun x => 2 / √π * (π / side ^ 2) * ((κ * ∫ (t : ℝ) in Ioc 0 τ, 1 * fill x t) + (∫ (t : ℝ) in Ioi α, t ^ (-2) * fill x t) / 2)) ∘ fun x => side * ↑x) atTop (𝓝 (2 / √π * (π / side ^ 2) * (κ * ((τ - 0) * 1) + (∫ (t : ℝ) in Ioi α, t ^ (-2)) / 2)))
  filter_upwards [l.eventually (lt_mem_nhds (sub_lt_self _ (sub_pos.2 h2))), eventually_gt_atTop 0] with n h hn x hx
  --> n : ℕ
  --> h : 2 / √π * (π / side ^ 2) * (κ * ((τ - 0) * 1) + (∫ (t : ℝ) in Ioi α, t ^ (-2)) / 2) - (δ - π / side ^ 2 * (κ * τ) ^ 2 / √π * τ) < ((fun x => 2 / √π * (π / side ^ 2) * ((κ * ∫ (t : ℝ) in Ioc 0 τ, 1 * fill x t) + (∫ (t : ℝ) in Ioi α, t ^ (-2) * fill x t) / 2)) ∘ fun x => side * ↑x) n
  --> hn : 0 < n;  x : Fin (n ^ 2) → Space;  hx : Function.Injective x
  have h3 := coulomb_ge hτ hτα hκ hn x hx
  --> h3 : ∑ i, ∑ j < i, wsr α ‖x i - x j‖ + 2 / √π * (τ * κ * π / side ^ 2 / 2 * nout (box 0 (side * ↑n)) x + ↑n ^ 2 * (-α / 2 + π / side ^ 2 * ((κ * ((∫ (t : ℝ) in Ioc 0 τ, 1 * fill (side * ↑n) t) - τ) - τ * (κ * τ) ^ 2 / 2 - ∫ (t : ℝ) in Ioi α, t ^ (-2)) + (∫ (t : ℝ) in Ioi α, t ^ (-2) * fill (side * ↑n) t) / 2))) ≤ coulomb n x
  have h4 := mul_le_mul_of_nonneg_left h.le (sq_nonneg (n : ℝ))
  --> h4 : ↑n ^ 2 * (2 / √π * (π / side ^ 2) * (κ * ((τ - 0) * 1) + (∫ (t : ℝ) in Ioi α, t ^ (-2)) / 2) - (δ - π / side ^ 2 * (κ * τ) ^ 2 / √π * τ)) ≤ ↑n ^ 2 * ((fun x => 2 / √π * (π / side ^ 2) * ((κ * ∫ (t : ℝ) in Ioc 0 τ, 1 * fill x t) + (∫ (t : ℝ) in Ioi α, t ^ (-2) * fill x t) / 2)) ∘ fun x => side * ↑x) n
  simp only [e, Function.comp] at h3 h4
  --> h3 : ∑ i, ∑ j < i, wsr α ‖x i - x j‖ + 2 / √π * (… + ↑n ^ 2 * (-α / 2 + π / side ^ 2 * (… - α⁻¹ + …))) ≤ coulomb n x
  --> h4 : ↑n ^ 2 * (2 / √π * (π / side ^ 2) * (κ * ((τ - 0) * 1) + α⁻¹ / 2) - …) ≤ ↑n ^ 2 * (2 / √π * (π / side ^ 2) * ((κ * ∫ (t : ℝ) in Ioc 0 τ, 1 * fill (side * ↑n) t) + (∫ (t : ℝ) in Ioi α, t ^ (-2) * fill (side * ↑n) t) / 2))
  linear_combination h3 + h4

theorem ae_inj (N : ℕ) : ∀ᵐ x : Fin N → Space, Function.Injective x := by
  refine ae_all_iff.2 fun i => ae_all_iff.2 fun j => ?_
  --> i j : Fin N  ⊢ ∀ᵐ (a : Fin N → Space), a i = a j → i = j
  by_cases h : i = j
  --> h : i = j
  · simp [h]
  --> h : ¬i = j
  have := Measure.addHaar_submodule (volume : Measure (Fin N → Space)) (LinearMap.eqLocus (LinearMap.proj (R := ℝ) (φ := fun _ => Space) i) (LinearMap.proj j)) fun e => by
    --> e : (LinearMap.proj i).eqLocus (LinearMap.proj j) = ⊤  ⊢ False
    have := Submodule.eq_top_iff'.1 e (Pi.single j (EuclideanSpace.single 0 1))
    --> this : Pi.single j (EuclideanSpace.single 0 1) ∈ (LinearMap.proj i).eqLocus (LinearMap.proj j)
    simp [h, eq_comm] at this
  --> this : volume ↑((LinearMap.proj i).eqLocus (LinearMap.proj j)) = 0
  exact (measure_eq_zero_iff_ae_notMem.1 this).mono fun x hx e => (hx e).elim
theorem pair_int {N : ℕ} {f : (Fin N → Space) → ℝ} (hc : Continuous f) (hs : HasCompactSupport f) {i j : Fin N} (h : j ≠ i) :
    Integrable fun x => 1 / ‖x i - x j‖ * f x := by
  obtain ⟨R, hR, hsub⟩ := hs.isBounded.subset_closedBall_lt 0 0
  --> R : ℝ;  hR : 0 < R;  hsub : tsupport f ⊆ Metric.closedBall 0 R
  let T : (Fin N → Space) →ₗ[ℝ] (Fin N → Space) := LinearMap.id - (LinearMap.single ℝ (fun _ => Space) i).comp (LinearMap.proj j)
  have hT : LinearMap.det T ≠ 0 := by
    have : T * (LinearMap.id + (LinearMap.single ℝ (fun _ => Space) i).comp (LinearMap.proj j)) = 1 := LinearMap.ext fun x => by simp [T, h]
    --> this : T * (LinearMap.id + LinearMap.single ℝ (fun x => Space) i ∘ₗ LinearMap.proj j) = 1
    exact left_ne_zero_of_mul_eq_one (by rw [← map_mul, this, map_one])
  let B := Metric.closedBall (0 : Space) (R + R)
  have : IsFiniteMeasure (volume.restrict B) := isFiniteMeasure_restrict.2 measure_closedBall_lt_top.ne
  have i1 : IntegrableOn (fun y : Space => 1 / ‖y‖) B := by
    have := (fub1 B 0).integral_prod_right.const_mul (2 / √π)
    --> this : Integrable (fun x => 2 / √π * ∫ (x_1 : ℝ) in Ioi 0, Function.uncurry (fun t y => gs t (0 - y)) (x_1, x)) (volume.restrict B)
    simp only [Function.uncurry, ← inv_norm, zero_sub, norm_neg] at this
    --> this : Integrable (fun x => 1 / ‖x‖) (volume.restrict B)
    exact this
  have i2 : IntegrableOn (fun x : Fin N → Space => 1 / ‖x i‖) (univ.pi fun _ => B) (volume.map T) := by
    rw [Measure.map_linearMap_addHaar_eq_smul_addHaar _ hT, IntegrableOn, Measure.restrict_smul, volume_pi, Measure.restrict_pi_pi]
    --> ⊢ Integrable (fun x => 1 / ‖x i‖) (ENNReal.ofReal |(LinearMap.det T)⁻¹| • Measure.pi fun i => volume.restrict B)
    exact (integrable_comp_eval (μ := fun _ : Fin N => volume.restrict B) (i := i) i1).smul_measure (by simp)
  --> i2 : IntegrableOn (fun x => 1 / ‖x i‖) (univ.pi fun x => B) (Measure.map (⇑T) volume)
  have hm := T.continuous_of_finiteDimensional.measurable
  --> hm : Measurable ⇑T
  rw [IntegrableOn, Measure.restrict_map hm (.univ_pi fun _ => measurableSet_closedBall)] at i2
  --> i2 : Integrable (fun x => 1 / ‖x i‖) (Measure.map (⇑T) (volume.restrict (⇑T ⁻¹' univ.pi fun x => Metric.closedBall 0 (R + R))))
  have i3 : IntegrableOn (fun x : Fin N → Space => 1 / ‖x i - x j‖) (tsupport f) := by
    refine IntegrableOn.mono_set ((i2.comp_measurable hm).congr (.of_forall fun x => by simp [T])) fun x hx k _ => ?_
    --> x : Fin N → Space;  hx : x ∈ tsupport f;  k : Fin N;  x✝ : k ∈ univ
    --> ⊢ T x k ∈ (fun x => Metric.closedBall 0 (R + R)) k
    have b (k) : ‖x k‖ ≤ R := (norm_le_pi_norm x k).trans (by simpa using hsub hx)
    refine mem_closedBall_zero_iff.2 (norm_sub_le_of_le (b k) ?_)
    --> ⊢ ‖(LinearMap.single ℝ (fun x => Space) i ∘ₗ LinearMap.proj j) x k‖ ≤ R
    by_cases e : k = i <;> simp [e, b, hR.le]
  exact (integrableOn_iff_integrable_of_support_subset ((Function.support_mul_subset_right _ _).trans (subset_tsupport f))).1
    (i3.mul_continuousOn hc.continuousOn hs)
theorem coulomb_int {N : ℕ} (n : ℕ) {f : (Fin N → Space) → ℝ} (hc : Continuous f) (hs : HasCompactSupport f) :
    Integrable fun x => coulomb n x * f x := by
  have i0 : Integrable f := hc.integrable_of_hasCompactSupport hs
  simp only [coulomb, add_mul, sub_mul, Finset.sum_mul]
  --> ⊢ Integrable (fun x => ∑ x_1, ∑ i < x_1, 1 / ‖x x_1 - x i‖ * f x - ∑ i, background n (x i) * f x + (∫ (t : Fin 2 → ℝ) in Icc 0 fun x => ↑n, background n (∑ k, t k • edge k)) / 2 * f x) volume
  refine ((integrable_finsetSum _ fun i _ => integrable_finsetSum _ fun j h => pair_int hc hs (Finset.mem_Iio.1 h).ne).sub
    (integrable_finsetSum _ fun i _ => ?_)).add (i0.const_mul _)
  --> i : Fin N;  x✝ : i ∈ Finset.univ  ⊢ Integrable (fun x => background n (x i) * f x) volume
  simp only [background_eq, mul_assoc]
  --> ⊢ Integrable (fun x => (side ^ 2)⁻¹ * (2 / √π * ((∫ (t : ℝ) in Ioi 0, bg (box 0 (side * ↑n)) t (x i)) * f x))) volume
  refine ((i0.bdd_mul (c := ∫ t in Ioi 0, (volume.real (box 0 (side * n)) + π) * (1 + t ^ 2)⁻¹) ?_ (.of_forall fun x => ?_)).const_mul _).const_mul _
  --> ⊢ AEStronglyMeasurable (fun x => ∫ (t : ℝ) in Ioi 0, bg (box 0 (side * ↑n)) t (x i)) volume
  · exact (((bg_meas (box 0 (side * n))).stronglyMeasurable.integral_prod_left (μ := volume.restrict (Ioi 0))).measurable.comp (measurable_pi_apply i)).aestronglyMeasurable
  --> x : Fin N → Space
  --> ⊢ ‖∫ (t : ℝ) in Ioi 0, bg (box 0 (side * ↑n)) t (x i)‖ ≤ ∫ (t : ℝ) in Ioi 0, (volume.real (box 0 (side * ↑n)) + π) * (1 + t ^ 2)⁻¹
  · exact norm_integral_le_of_norm_le (integrable_inv_one_add_sq.const_mul _).restrict
      (ae_restrict_of_forall_mem measurableSet_Ioi fun t ht => (norm_of_nonneg (bg_nonneg _ _ _)).trans_le (bg_le' _ ht _))
end EG
end

/-! Two particles: the average over centres is diagonal in the total momentum. -/
noncomputable section
namespace EG
open ComplexConjugate FourierTransform Real Finset

abbrev Ix := ℕ × ℕ
def Os (H : ℕ) : Finset Ix := range H ×ˢ range H
theorem mem_Os {H : ℕ} {a : Ix} : a ∈ Os H ↔ a.1 < H ∧ a.2 < H := by simp [Os]
def kr (i j m : ℕ) : ℝ := ∑ k ∈ range (i + 1), ∑ l ∈ range (j + 1), if k + l = m then (i.choose k : ℝ) * j.choose l * (-1) ^ l else 0
theorem kr_zero {i j m : ℕ} (h : i + j < m) : kr i j m = 0 :=
  sum_eq_zero fun k hk => sum_eq_zero fun l hl => if_neg (by grind)
theorem kr_swap (i j m : ℕ) : kr j i m = (-1) ^ m * kr i j m := by
  rw [kr, kr, sum_comm]; simp only [mul_sum]
  --> ⊢ (∑ y ∈ range (i + 1), ∑ x ∈ range (j + 1), if x + y = m then ↑(j.choose x) * ↑(i.choose y) * (-1) ^ y else 0) = ∑ x ∈ range (i + 1), ∑ i_1 ∈ range (j + 1), (-1) ^ m * if x + i_1 = m then ↑(i.choose x) * ↑(j.choose i_1) * (-1) ^ i_1 else 0
  refine sum_congr rfl fun k _ => sum_congr rfl fun l _ => ?_
  --> k : ℕ;  x✝¹ : k ∈ range (i + 1);  l : ℕ;  x✝ : l ∈ range (j + 1)
  --> ⊢ (if l + k = m then ↑(j.choose l) * ↑(i.choose k) * (-1) ^ k else 0) = (-1) ^ m * if k + l = m then ↑(i.choose k) * ↑(j.choose l) * (-1) ^ l else 0
  rw [add_comm l]; split_ifs with h
  --> h : k + l = m
  --> ⊢ ↑(j.choose l) * ↑(i.choose k) * (-1) ^ k = (-1) ^ m * (↑(i.choose k) * ↑(j.choose l) * (-1) ^ l)
  · subst h; /-> ⊢ ↑(j.choose l) * ↑(i.choose k) * (-1) ^ k = (-1) ^ (k + l) * (↑(i.choose k) * ↑(j.choose l) * (-1) ^ l) -/ rcases neg_one_pow_eq_or ℝ l with e | e <;> rw [pow_add, e] <;> ring
  --> h : ¬k + l = m  ⊢ 0 = (-1) ^ m * 0
  · simp
theorem kr_spec {i j n : ℕ} (h : i + j < n) (Z p : ℂ) : (Z + p) ^ i * (Z - p) ^ j = ∑ m ∈ range n, kr i j m * (Z ^ (i + j - m) * p ^ m) := by
  rw [sub_eq_neg_add, add_comm Z, add_pow, add_pow, sum_mul_sum]
  --> ⊢ ∑ i_1 ∈ range (i + 1), ∑ j_1 ∈ range (j + 1), p ^ i_1 * Z ^ (i - i_1) * ↑(i.choose i_1) * ((-p) ^ j_1 * Z ^ (j - j_1) * ↑(j.choose j_1)) = …
  simp only [kr, Complex.ofReal_sum, sum_mul]
  --> ⊢ … = ∑ x ∈ range n, ∑ x_1 ∈ range (i + 1), ∑ i_1 ∈ range (j + 1), ↑(if x_1 + i_1 = x then ↑(i.choose x_1) * ↑(j.choose i_1) * (-1) ^ i_1 else 0) * (Z ^ (i + j - x) * p ^ x)
  rw [sum_comm (s := range n)]; refine sum_congr rfl fun k hk => ?_
  --> k : ℕ;  hk : k ∈ range (i + 1)
  --> ⊢ ∑ j_1 ∈ range (j + 1), p ^ k * Z ^ (i - k) * ↑(i.choose k) * … = ∑ x ∈ range n, ∑ i_1 ∈ range (j + 1), ↑(if k + i_1 = x then ↑(i.choose k) * ↑(j.choose i_1) * (-1) ^ i_1 else 0) * (Z ^ (i + j - x) * p ^ x)
  rw [sum_comm]; refine sum_congr rfl fun l hl => ?_
  --> l : ℕ;  hl : l ∈ range (j + 1)
  --> ⊢ p ^ k * Z ^ (i - k) * ↑(i.choose k) * ((-p) ^ l * Z ^ (j - l) * ↑(j.choose l)) = ∑ x ∈ range n, ↑(if k + l = x then ↑(i.choose k) * ↑(j.choose l) * (-1) ^ l else 0) * (Z ^ (i + j - x) * p ^ x)
  rw [sum_eq_single_of_mem (k + l) (by grind) fun m _ hm => by simp [hm.symm], if_pos rfl,
    show i + j - (k + l) = (i - k) + (j - l) by grind, neg_pow p]
  --> ⊢ p ^ k * Z ^ (i - k) * ↑(i.choose k) * ((-1) ^ l * p ^ l * Z ^ (j - l) * ↑(j.choose l)) = ↑(↑(i.choose k) * ↑(j.choose l) * (-1) ^ l) * (Z ^ (i - k + (j - l)) * p ^ (k + l))
  push_cast; /-> ⊢ … = ↑(i.choose k) * ↑(j.choose l) * (-1) ^ l * … -/ ring
def TT (a c μ : Ix) : ℝ := kr a.1 c.1 μ.1 * kr a.2 c.2 μ.2

theorem shear (c : ℝ) : MeasurePreserving fun p : Space × Space => (c • p.1 + p.2, p.1) :=
  Measure.measurePreserving_swap.comp ((MeasurePreserving.id volume).skew_product (g := fun x y : Space => c • x + y) (by fun_prop)
    (.of_forall fun x => (measurePreserving_add_left volume _).map_eq))
theorem com_mp : MeasurePreserving fun p : Space × Space => (p.1 - (1 / 2 : ℝ) • p.2, p.1 + (1 / 2 : ℝ) • p.2) := by
  convert ((shear 0).comp (shear 1)).comp ((shear (-1 / 2)).comp (shear 0)) using 1
  --> ⊢ … = ((fun p => (0 • p.1 + p.2, p.1)) ∘ fun p => (1 • p.1 + p.2, p.1)) ∘ (fun p => ((-1 / 2) • p.1 + p.2, p.1)) ∘ fun p => (0 • p.1 + p.2, p.1)
  funext p; /-> p : Space × Space  ⊢ (p.1 - (1 / 2) • p.2, p.1 + (1 / 2) • p.2) = (((fun p => (0 • p.1 + p.2, p.1)) ∘ fun p => (1 • p.1 + p.2, p.1)) ∘ (fun p => ((-1 / 2) • p.1 + p.2, p.1)) ∘ fun p => (0 • p.1 + p.2, p.1)) p -/ refine Prod.ext ?_ ?_ <;> dsimp <;> module
theorem mom_mp : MeasurePreserving fun p : Space × Space => ((1 / 2 : ℝ) • p.1 + p.2, (1 / 2 : ℝ) • p.1 - p.2) := by
  convert ((shear 0).comp (shear (-1))).comp (shear (1 / 2)) using 1
  --> ⊢ … = ((fun p => (0 • p.1 + p.2, p.1)) ∘ fun p => (-1 • p.1 + p.2, p.1)) ∘ fun p => ((1 / 2) • p.1 + p.2, p.1)
  funext p; /-> p : Space × Space  ⊢ … = (… ∘ fun p => ((1 / 2) • p.1 + p.2, p.1)) p -/ refine Prod.ext ?_ ?_ <;> dsimp <;> module

def cmo (b : ℝ) (a c μ : Ix) (K : Space) : ℂ := TT a c μ * mo (2 * b) (a.1 + c.1 - μ.1) (a.2 + c.2 - μ.2) (zz K / 2)
theorem zz_half (K : Space) : zz ((1 / 2 : ℝ) • K) = zz K / 2 := by simp; /-> ⊢ 2⁻¹ * zz K = zz K / 2 -/ ring
theorem cmo_good {b : ℝ} (hb : 0 < b) (a c μ : Ix) : Good (cmo b a c μ) := by
  have g := mono_good (by positivity : 0 < 2 * b) (a.1 + c.1 - μ.1) (a.2 + c.2 - μ.2)
  --> g : Good (mono (2 * b) (a.1 + c.1 - μ.1) (a.2 + c.2 - μ.2))
  refine Good.const_mul ?_ _
  --> ⊢ Good fun x => mo (2 * b) (a.1 + c.1 - μ.1) (a.2 + c.2 - μ.2) (zz x / 2)
  simp only [← zz_half]
  --> ⊢ Good fun x => mo (2 * b) (a.1 + c.1 - μ.1) (a.2 + c.2 - μ.2) (zz ((1 / 2) • x))
  exact ⟨g.m.comp (measurable_const_smul (1 / 2 : ℝ)), g.i.comp_smul (R := 1 / 2) (by norm_num), g.b.imp fun _ h _ => h _⟩
def chi (b : ℝ) (μ : Ix) : Space → ℂ := 𝓕 (mono (2 * b) μ.1 μ.2)
theorem chi_good {b : ℝ} (hb : 0 < b) (μ : Ix) : Good (chi b μ) := ft_mono_good (by positivity) _ _

theorem addition {b : ℝ} (hb : 0 < b) {H : ℕ} {a c : Ix} (ha : a ∈ Os H) (hc : c ∈ Os H) (R r : Space) :
    𝓕 (mono b a.1 a.2) (R + (1 / 2 : ℝ) • r) * 𝓕 (mono b c.1 c.2) (R - (1 / 2 : ℝ) • r) =
      ∑ μ ∈ Os (2 * H - 1), 𝓕 (cmo b a c μ) R * chi b μ r := by
  have g {f g : Space → ℂ} (hf : Good f) (hg : Good g) (x y : Space) := ((hf.ch (fun x => x) fun _ => x).prod (hg.ch (fun x => x) fun _ => y)).i
  --> g : ∀ {f g : Space → ℂ}, Good f → Good g → ∀ (x y : Space), Integrable (fun p => ch p.1 x * f p.1 * (ch p.2 y * g p.2)) volume
  simp only [chi, ft_def, ← integral_prod_mul, ← Measure.volume_eq_prod]
  --> ⊢ ∫ (z : Space × Space), ch z.1 (R + (1 / 2) • r) * mono b a.1 a.2 z.1 * (ch z.2 (R - (1 / 2) • r) * mono b c.1 c.2 z.2) ∂volume = ∑ x ∈ Os (2 * H - 1), ∫ (z : Space × Space), ch z.1 R * cmo b a c x z.1 * (ch z.2 r * mono (2 * b) x.1 x.2 z.2) ∂volume
  rw [← integral_finsetSum _ fun μ _ => g (cmo_good hb a c μ) (mono_good (by positivity) _ _) _ _,
    ← int_comp mom_mp (g (mono_good hb _ _) (mono_good hb _ _) _ _)]
  --> ⊢ ∫ (x : Space × Space), ch ((1 / 2) • x.1 + x.2, (1 / 2) • x.1 - x.2).1 (R + (1 / 2) • r) * mono b a.1 a.2 ((1 / 2) • x.1 + x.2, (1 / 2) • x.1 - x.2).1 * (ch ((1 / 2) • x.1 + x.2, (1 / 2) • x.1 - x.2).2 (R - (1 / 2) • r) * mono b c.1 c.2 ((1 / 2) • x.1 + x.2, (1 / 2) • x.1 - x.2).2) = ∫ (a_1 : Space × Space), ∑ i ∈ Os (2 * H - 1), ch a_1.1 R * cmo b a c i a_1.1 * (ch a_1.2 r * mono (2 * b) i.1 i.2 a_1.2)
  refine integral_congr_ae (.of_forall fun ⟨K, p⟩ => ?_)
  --> x✝ : Space × Space;  K p : Space  ⊢ (fun x => …) (K, p) = (fun a_1 => …) (K, p)
  have e1 : ch ((1 / 2 : ℝ) • K + p) (R + (1 / 2 : ℝ) • r) * ch ((1 / 2 : ℝ) • K - p) (R - (1 / 2 : ℝ) • r) = ch K R * ch p r := by
    simp only [ch, ← Complex.exp_add, inner_add_left, inner_add_right, inner_sub_left, inner_sub_right, real_inner_smul_left, real_inner_smul_right]
    --> ⊢ Complex.exp (↑(-2 * π * (1 / 2 * inner ℝ K R + inner ℝ p R + (1 / 2 * (1 / 2 * inner ℝ K r) + 1 / 2 * inner ℝ p r))) * Complex.I + ↑(-2 * π * (1 / 2 * inner ℝ K R - inner ℝ p R - (1 / 2 * (1 / 2 * inner ℝ K r) - 1 / 2 * inner ℝ p r))) * Complex.I) = Complex.exp (↑(-2 * π * inner ℝ K R) * Complex.I + ↑(-2 * π * inner ℝ p r) * Complex.I)
    congr 1; push_cast; /-> ⊢ -2 * ↑π * (1 / 2 * ↑(inner ℝ K R) + ↑(inner ℝ p R) + (1 / 2 * (1 / 2 * ↑(inner ℝ K r)) + 1 / 2 * ↑(inner ℝ p r))) * Complex.I + -2 * ↑π * (1 / 2 * ↑(inner ℝ K R) - ↑(inner ℝ p R) - (1 / 2 * (1 / 2 * ↑(inner ℝ K r)) - 1 / 2 * ↑(inner ℝ p r))) * Complex.I = -2 * ↑π * ↑(inner ℝ K R) * Complex.I + -2 * ↑π * ↑(inner ℝ p r) * Complex.I -/ ring
  simp only [mul_mul_mul_comm (ch _ _) _ (ch _ _), e1, ← mul_sum]
  --> ⊢ ch K R * ch p r * (mono b a.1 a.2 ((1 / 2) • K + p) * mono b c.1 c.2 ((1 / 2) • K - p)) = ch K R * ch p r * ∑ i ∈ Os (2 * H - 1), cmo b a c i K * mono (2 * b) i.1 i.2 p
  congr 1
  --> ⊢ mono b a.1 a.2 ((1 / 2) • K + p) * mono b c.1 c.2 ((1 / 2) • K - p) = …
  simp only [mono, cmo, map_add, map_sub, zz_half]
  --> ⊢ mo b a.1 a.2 (zz K / 2 + zz p) * mo b c.1 c.2 (zz K / 2 - zz p) = ∑ i ∈ Os (2 * H - 1), ↑(TT a c i) * mo (2 * b) (a.1 + c.1 - i.1) (a.2 + c.2 - i.2) (zz K / 2) * mo (2 * b) i.1 i.2 (zz p)
  generalize zz K / 2 = Z; generalize zz p = q
  --> Z q : ℂ
  --> ⊢ mo b a.1 a.2 (Z + q) * mo b c.1 c.2 (Z - q) = ∑ i ∈ Os (2 * H - 1), ↑(TT a c i) * mo (2 * b) (a.1 + c.1 - i.1) (a.2 + c.2 - i.2) Z * mo (2 * b) i.1 i.2 q
  have e2 : (rexp (-b * ‖Z + q‖ ^ 2) : ℂ) * (rexp (-b * ‖Z - q‖ ^ 2) : ℝ) = (rexp (-(2 * b) * ‖Z‖ ^ 2) : ℝ) * (rexp (-(2 * b) * ‖q‖ ^ 2) : ℝ) := by
    simp only [← Complex.ofReal_mul, ← exp_add, Complex.sq_norm, Complex.normSq_add, Complex.normSq_sub]; congr 2; /-> ⊢ -b * (Complex.normSq Z + Complex.normSq q + 2 * (Z * (starRingEnd ℂ) q).re) + -b * (Complex.normSq Z + Complex.normSq q - 2 * (Z * (starRingEnd ℂ) q).re) = -(2 * b) * Complex.normSq Z + -(2 * b) * Complex.normSq q -/ ring
  rw [mem_Os] at ha hc
  --> ha : a.1 < H ∧ a.2 < H;  hc : c.1 < H ∧ c.2 < H
  have := congr($(kr_spec (i := a.1) (j := c.1) (n := 2 * H - 1) (by omega) Z q) * $(kr_spec (i := a.2) (j := c.2) (n := 2 * H - 1) (by omega) (conj Z) (conj q)) * $e2)
  rw [sum_mul_sum, ← sum_product', sum_mul] at this
  refine Eq.trans (by simp only [mo, map_add, map_sub]; ring) (this.trans (sum_congr rfl fun μ _ => ?_))
  --> μ : ℕ × ℕ;  x✝ : μ ∈ Os (2 * H - 1)
  --> ⊢ ↑(kr a.1 c.1 μ.1) * (Z ^ (a.1 + c.1 - μ.1) * q ^ μ.1) * (↑(kr a.2 c.2 μ.2) * ((starRingEnd ℂ) Z ^ (a.2 + c.2 - μ.2) * (starRingEnd ℂ) q ^ μ.2)) * (↑(rexp (-(2 * b) * ‖Z‖ ^ 2)) * ↑(rexp (-(2 * b) * ‖q‖ ^ 2))) = ↑(TT a c μ) * mo (2 * b) (a.1 + c.1 - μ.1) (a.2 + c.2 - μ.2) Z * mo (2 * b) μ.1 μ.2 q
  simp only [mo, TT, Complex.ofReal_mul]; /-> ⊢ … = ↑(kr a.1 c.1 μ.1) * ↑(kr a.2 c.2 μ.2) * (Z ^ (a.1 + c.1 - μ.1) * (starRingEnd ℂ) Z ^ (a.2 + c.2 - μ.2) * ↑(rexp (-(2 * b) * ‖Z‖ ^ 2))) * (q ^ μ.1 * (starRingEnd ℂ) q ^ μ.2 * ↑(rexp (-(2 * b) * ‖q‖ ^ 2))) -/ ring

def pr (f g : Space → ℂ) (z : Space) (y : Space × Space) : ℂ := ctr f z y.1 * ctr g z y.2
def rel (χ : Space → ℂ) (F : Space × Space → ℂ) (R : Space) : ℂ := ∫ r, F (R, r) * conj (χ r)
theorem rel_aux {χ : Space → ℂ} {F : Space × Space → ℂ} (hχ : Good χ) (hF : Good F) : Good fun p => F p * conj (χ p.2) :=
  hF.mul_bdd (hχ.cj.m.comp (measurable_snd (α := Space) (β := Space))) (hχ.cj.b.imp fun _ h _ => h _)
theorem rel_good {χ : Space → ℂ} {F : Space × Space → ℂ} (hχ : Good χ) (hF : Good F) : Good (rel χ F) := by
  obtain ⟨C, hC⟩ := hF.b
  --> C : ℝ;  hC : ∀ (x : Space × Space), ‖F x‖ ≤ C
  exact ⟨((rel_aux hχ hF).m.stronglyMeasurable.integral_prod_right' (ν := volume)).measurable, (rel_aux hχ hF).i.integral_prod_left, _,
    fun R => norm_integral_le_of_norm_le (hχ.cj.i.norm.const_mul C) (.of_forall fun r => norm_mul_le_of_le (hC _) le_rfl)⟩
theorem ft_rel {χ : Space → ℂ} {F : Space × Space → ℂ} (hχ : Good χ) (hF : Good F) (K : Space) :
    Integrable (fun r => conj (χ r) * 𝓕 (fun R => F (R, r)) K) ∧ 𝓕 (rel χ F) K = ip χ fun r => 𝓕 (fun R => F (R, r)) K := by
  have := ((rel_aux hχ hF).ch (fun p => p.1) fun _ => K).i
  --> this : Integrable (fun x => ch x.1 K * (F x * (starRingEnd ℂ) (χ x.2))) volume
  simp only [ft_def, ip, rel, mul_comm (conj _), ← integral_mul_const, mul_assoc]
  --> ⊢ Integrable (fun r => ∫ (a : Space), ch a K * (F (a, r) * (starRingEnd ℂ) (χ r))) volume ∧ ∫ (x : Space), ch x K * ∫ (r : Space), F (x, r) * (starRingEnd ℂ) (χ r) = ∫ (r : Space) (a : Space), ch a K * (F (a, r) * (starRingEnd ℂ) (χ r))
  simp only [← integral_const_mul]
  --> ⊢ … ∧ ∫ (x : Space) (a : Space), ch x K * (F (x, a) * (starRingEnd ℂ) (χ a)) = …
  exact ⟨this.integral_prod_right, integral_integral_swap this⟩
def Gc (b : ℝ) (H : ℕ) (a c : Ix) (y : Ix → ℂ) (K : Space) : ℂ := ∑ μ ∈ Os (2 * H - 1), conj (cmo b a c μ K) * y μ
theorem ip_pr {b : ℝ} (hb : 0 < b) {H : ℕ} {a c : Ix} (ha : a ∈ Os H) (hc : c ∈ Os H) {Φ : Space × Space → ℂ} (hΦ : Good Φ) (z : Space) :
    ip (pr (mono b a.1 a.2) (mono b c.1 c.2) z) Φ =
      𝓕 (fun K => Gc b H a c (fun μ => 𝓕 (rel (chi b μ) fun p => Φ (p.1 - (1 / 2 : ℝ) • p.2, p.1 + (1 / 2 : ℝ) • p.2)) K) K) (-z) := by
  have hF := hΦ.comp com_mp
  --> hF : Good fun x => Φ (x.1 - (1 / 2) • x.2, x.1 + (1 / 2) • x.2)
  have g (μ) := rel_good (chi_good hb μ) hF
  --> g : ∀ (μ : Ix), Good (rel (chi b μ) fun x => Φ (x.1 - (1 / 2) • x.2, x.1 + (1 / 2) • x.2))
  simp only [Gc]
  --> ⊢ … = 𝓕 (fun K => ∑ x ∈ Os (2 * H - 1), (starRingEnd ℂ) (cmo b a c x K) * 𝓕 (rel (chi b x) …) K) (-z)
  rw [ft_sum _ fun μ _ => hat_good (cmo_good hb a c μ) (g μ)]
  --> ⊢ … = ∑ i ∈ Os (2 * H - 1), 𝓕 (fun ξ => (starRingEnd ℂ) (cmo b a c i ξ) * 𝓕 (rel (chi b i) fun x => Φ (x.1 - (1 / 2) • x.2, x.1 + (1 / 2) • x.2)) ξ) (-z)
  simp only [← ip_ctr (cmo_good hb a c _) (g _)]
  --> ⊢ … = ∑ x ∈ Os (2 * H - 1), ip (ctr (cmo b a c x) z) (rel (chi b x) …)
  have i0 {f : Space × Space → ℂ} (hf : Good f) {u : Space → ℂ} (hu : Continuous u) (hb : ∃ C, ∀ x, ‖u x‖ ≤ C) :
      Integrable fun p : Space × Space => f p * conj (u (z - p.1)) :=
    (hf.mul_bdd (Continuous.measurable (by fun_prop)) (hb.imp fun _ h p => (Complex.norm_conj _).trans_le (h _))).i
  have i (μ) := i0 (rel_aux (chi_good hb μ) hF) (ft_cont (cmo_good hb a c μ)) (ft_bdd (cmo b a c μ))
  --> i : ∀ (μ : Ix), Integrable (fun p => Φ (p.1 - (1 / 2) • p.2, p.1 + (1 / 2) • p.2) * (starRingEnd ℂ) (chi b μ p.2) * (starRingEnd ℂ) (𝓕 (cmo b a c μ) (z - p.1))) volume
  rw [ip, ← int_comp com_mp (by exact (((ctr_good (ft_mono_good hb _ _) z).prod (ctr_good (ft_mono_good hb _ _) z)).cj.mul hΦ).i)]
  --> ⊢ ∫ (x : Space × Space), (starRingEnd ℂ) (pr (mono b a.1 a.2) (mono b c.1 c.2) z …) * Φ (x.1 - (1 / 2) • x.2, x.1 + (1 / 2) • x.2) = ∑ x ∈ Os (2 * H - 1), ip (ctr (cmo b a c x) z) (rel (chi b x) fun x => Φ (x.1 - (1 / 2) • x.2, x.1 + (1 / 2) • x.2))
  refine Eq.trans (integral_congr_ae (.of_forall fun p => ?_)) ((integral_finsetSum _ fun μ _ => i μ).trans (sum_congr rfl fun μ _ => ?_))
  --> p : Space × Space
  --> ⊢ (fun x => …) p = ∑ i ∈ Os (2 * H - 1), Φ (p.1 - (1 / 2) • p.2, p.1 + (1 / 2) • p.2) * (starRingEnd ℂ) (chi b i p.2) * (starRingEnd ℂ) (𝓕 (cmo b a c i) (z - p.1))
  · simp only [pr, ctr, ← sub_add, ← sub_sub, addition hb ha hc, map_sum, sum_mul, map_mul]
    --> ⊢ ∑ i ∈ Os (2 * H - 1), … * (starRingEnd ℂ) (chi b i p.2) * Φ (p.1 - (1 / 2) • p.2, p.1 + (1 / 2) • p.2) = ∑ i ∈ Os (2 * H - 1), Φ (p.1 - (1 / 2) • p.2, p.1 + (1 / 2) • p.2) * (starRingEnd ℂ) (chi b i p.2) * (starRingEnd ℂ) (𝓕 (cmo b a c i) (z - p.1))
    exact sum_congr rfl fun _ _ => by ring
  --> μ : Ix;  x✝ : μ ∈ Os (2 * H - 1)
  --> ⊢ ∫ (a_1 : Space × Space), Φ (a_1.1 - (1 / 2) • a_1.2, a_1.1 + (1 / 2) • a_1.2) * (starRingEnd ℂ) (chi b μ a_1.2) * (starRingEnd ℂ) (𝓕 (cmo b a c μ) (z - a_1.1)) = ip (ctr (cmo b a c μ) z) (rel (chi b μ) …)
  · rw [Measure.volume_eq_prod, integral_prod _ (i μ)]
    --> ⊢ ∫ (x : Space) (y : Space), Φ ((x, y).1 - (1 / 2) • (x, y).2, (x, y).1 + (1 / 2) • (x, y).2) * (starRingEnd ℂ) (chi b μ (x, y).2) * (starRingEnd ℂ) (𝓕 (cmo b a c μ) (z - (x, y).1)) = …
    simp only [ip, ctr, rel, integral_mul_const]
    --> ⊢ ∫ (x : Space), (∫ (a : Space), Φ (x - (1 / 2) • a, x + (1 / 2) • a) * (starRingEnd ℂ) (chi b μ a)) * (starRingEnd ℂ) (𝓕 (cmo b a c μ) (z - x)) = ∫ (x : Space), (starRingEnd ℂ) (𝓕 (cmo b a c μ) (z - x)) * ∫ (r : Space), Φ (x - (1 / 2) • r, x + (1 / 2) • r) * (starRingEnd ℂ) (chi b μ r)
    exact integral_congr_ae (.of_forall fun _ => mul_comm _ _)

def Gr (H : ℕ) (a c : Ix) (ρ : ℝ) (y : Ix → ℝ) : ℝ := ∑ μ ∈ Os (2 * H - 1), TT a c μ * ρ ^ ((a.1 + c.1 - μ.1) + (a.2 + c.2 - μ.2)) * y μ
theorem Gc_polar (b : ℝ) (H : ℕ) (a c : Ix) (y : Ix → ℂ) {K : Space} {ρ : ℝ} {ω : ℂ} (hω : ‖ω‖ = 1) (h : zz K / 2 = ρ * ω) :
    Gc b H a c y K = ω ^ (a.2 + c.2) / ω ^ (a.1 + c.1) * (rexp (-(2 * b) * ρ ^ 2) : ℝ) *
      (Gr H a c ρ (fun μ => (ω ^ μ.1 / ω ^ μ.2 * y μ).re) + Gr H a c ρ (fun μ => (ω ^ μ.1 / ω ^ μ.2 * y μ).im) * Complex.I) := by
  have h0 : ω ≠ 0 := by rintro rfl; /-> hω : ‖0‖ = 1;  h : zz K / 2 = ↑ρ * 0  ⊢ False -/ simp at hω
  simp only [Gc, Gr, Complex.ofReal_sum, sum_mul, ← sum_add_distrib, mul_sum]
  --> ⊢ ∑ μ ∈ Os (2 * H - 1), (starRingEnd ℂ) (cmo b a c μ K) * y μ = ∑ i ∈ Os (2 * H - 1), … * (↑(TT a c i * ρ ^ (a.1 + c.1 - i.1 + (a.2 + c.2 - i.2)) * (ω ^ i.1 / ω ^ i.2 * y i).re) + ↑(TT a c i * ρ ^ (a.1 + c.1 - i.1 + (a.2 + c.2 - i.2)) * (ω ^ i.1 / ω ^ i.2 * y i).im) * Complex.I)
  refine sum_congr rfl fun μ _ => ?_
  --> μ : Ix;  x✝ : μ ∈ Os (2 * H - 1)
  --> ⊢ … = … * (↑(TT a c μ * ρ ^ (a.1 + c.1 - μ.1 + (a.2 + c.2 - μ.2)) * (ω ^ μ.1 / ω ^ μ.2 * y μ).re) + ↑(TT a c μ * ρ ^ (a.1 + c.1 - μ.1 + (a.2 + c.2 - μ.2)) * (ω ^ μ.1 / ω ^ μ.2 * y μ).im) * Complex.I)
  rw [Complex.ofReal_mul _ (Complex.re _), Complex.ofReal_mul _ (Complex.im _), mul_assoc _ _ Complex.I, ← mul_add, Complex.re_add_im]
  --> ⊢ … = … * (↑(TT a c μ * …) * (ω ^ μ.1 / ω ^ μ.2 * y μ))
  rcases lt_or_ge (a.1 + c.1) μ.1 with h1 | h1
  --> h1 : a.1 + c.1 < μ.1
  · simp [cmo, TT, kr_zero h1]
  --> h1 : μ.1 ≤ a.1 + c.1
  rcases lt_or_ge (a.2 + c.2) μ.2 with h2 | h2
  --> h2 : a.2 + c.2 < μ.2
  · simp [cmo, TT, kr_zero h2]
  --> h2 : μ.2 ≤ a.2 + c.2
  obtain ⟨k, hk⟩ := Nat.exists_eq_add_of_le h1
  --> k : ℕ;  hk : a.1 + c.1 = μ.1 + k
  obtain ⟨l, hl⟩ := Nat.exists_eq_add_of_le h2
  --> l : ℕ;  hl : a.2 + c.2 = μ.2 + l
  simp only [cmo, mo, h, hk, hl, Nat.add_sub_cancel_left, map_mul, map_pow, Complex.conj_conj, Complex.conj_ofReal, norm_mul, hω, mul_one,
    Complex.norm_real, norm_eq_abs, sq_abs, Complex.ofReal_mul, Complex.ofReal_pow]
  --> ⊢ ↑(TT a c μ) * ((↑ρ * (starRingEnd ℂ) ω) ^ k * (↑ρ * ω) ^ l * ↑(rexp (-(2 * b) * ρ ^ 2))) * y μ = ω ^ (μ.2 + l) / ω ^ (μ.1 + k) * ↑(rexp (-(2 * b) * ρ ^ 2)) * (↑(TT a c μ) * ↑ρ ^ (k + l) * (ω ^ μ.1 / ω ^ μ.2 * y μ))
  simp only [← Complex.inv_eq_conj hω, mul_pow, pow_add, inv_pow]; /-> ⊢ ↑(TT a c μ) * (↑ρ ^ k * (ω ^ k)⁻¹ * (↑ρ ^ l * ω ^ l) * ↑(rexp (-(2 * b) * ρ ^ 2))) * y μ = ω ^ μ.2 * ω ^ l / (ω ^ μ.1 * ω ^ k) * ↑(rexp (-(2 * b) * ρ ^ 2)) * (↑(TT a c μ) * (↑ρ ^ k * ↑ρ ^ l) * (ω ^ μ.1 / ω ^ μ.2 * y μ)) -/ field_simp

/-- The real form, at total momentum `2 ρ`, of a two-body kernel and its image under exchange. -/
def Q2 (b : ℝ) (H : ℕ) (h : Ix → Ix → Ix → Ix → ℝ) (ρ : ℝ) (y : Ix → ℝ) : ℝ :=
  rexp (-(4 * b) * ρ ^ 2) * ∑ a ∈ Os H, ∑ c ∈ Os H, ∑ d ∈ Os H, ∑ e ∈ Os H,
    h a c d e * (Gr H a c ρ y * Gr H d e ρ y + Gr H c a ρ y * Gr H e d ρ y)
def Qc (H : ℕ) (h : Ix → Ix → Ix → Ix → ℝ) (X : Ix → Ix → ℂ) : ℝ := ∑ a ∈ Os H, ∑ c ∈ Os H, ∑ d ∈ Os H, ∑ e ∈ Os H,
    h a c d e * ((conj (X a c) * X d e).re + (conj (X c a) * X e d).re)
def Bal (h : Ix → Ix → Ix → Ix → ℝ) : Prop := ∀ a c d e, a.1 + c.1 + d.2 + e.2 ≠ a.2 + c.2 + d.1 + e.1 → h a c d e = 0
theorem phase_one {ω : ℂ} (hω : ‖ω‖ = 1) {i j k l : ℕ} (h : j + k = i + l) : conj (ω ^ i / ω ^ j) * (ω ^ k / ω ^ l) = 1 := by
  have h0 : ω ≠ 0 := by rintro rfl; /-> hω : ‖0‖ = 1  ⊢ False -/ simp at hω
  simp only [map_div₀, map_pow, ← Complex.inv_eq_conj hω, inv_pow]; field_simp; /-> ⊢ ω ^ j * ω ^ k = ω ^ i * ω ^ l -/ rw [← pow_add, ← pow_add, h]
theorem Qc_polar (b : ℝ) (H : ℕ) {h : Ix → Ix → Ix → Ix → ℝ} (hh : Bal h) (y : Ix → ℂ) {K : Space} {ρ : ℝ} {ω : ℂ} (hω : ‖ω‖ = 1) (hK : zz K / 2 = ρ * ω) :
    Qc H h (fun a c => Gc b H a c y K) = Q2 b H h ρ (fun μ => (ω ^ μ.1 / ω ^ μ.2 * y μ).re) + Q2 b H h ρ (fun μ => (ω ^ μ.1 / ω ^ μ.2 * y μ).im) := by
  simp only [Qc, Q2, mul_sum, ← sum_add_distrib, Gc_polar b H _ _ y hω hK]
  refine sum_congr rfl fun a _ => sum_congr rfl fun c _ => sum_congr rfl fun d _ => sum_congr rfl fun e _ => ?_
  --> a : Ix;  x✝³ : a ∈ Os H;  c : Ix;  x✝² : c ∈ Os H;  d : Ix;  x✝¹ : d ∈ Os H;  e : Ix;  x✝ : e ∈ Os H
  --> ⊢ (long)
  by_cases hb : a.1 + c.1 + d.2 + e.2 = a.2 + c.2 + d.1 + e.1
  swap; /-> hb : ¬a.1 + c.1 + d.2 + e.2 = a.2 + c.2 + d.1 + e.1  ⊢ (long) -/ · simp only [hh _ _ _ _ hb, zero_mul, mul_zero, add_zero]
  --> hb : a.1 + c.1 + d.2 + e.2 = a.2 + c.2 + d.1 + e.1  ⊢ (long)
  have k {p q : ℂ} (h : conj p * q = 1) (t u v u' v' : ℝ) : (conj (p * t * (u + v * Complex.I)) * (q * t * (u' + v' * Complex.I))).re = t * t * (u * u' + v * v') := by
    rw [mul_assoc p, mul_assoc q, map_mul, mul_mul_mul_comm, h]; simp; /-> ⊢ t * u * (t * u') + t * v * (t * v') = t * t * (u * u' + v * v') -/ ring
  rw [k (phase_one hω (by omega)), k (phase_one hω (by omega)), ← exp_add]; ring_nf
theorem Qc_int {α : Type} [MeasureSpace α] (H : ℕ) (h : Ix → Ix → Ix → Ix → ℝ) {X : Ix → Ix → α → ℂ}
    (hX : ∀ a c d e, Integrable fun z => conj (X a c z) * X d e z) :
    Integrable (fun z => Qc H h fun a c => X a c z) ∧ ∫ z, Qc H h (fun a c => X a c z) =
      ∑ a ∈ Os H, ∑ c ∈ Os H, ∑ d ∈ Os H, ∑ e ∈ Os H, h a c d e * ((ip (X a c) (X d e)).re + (ip (X c a) (X e d)).re) := by
  have S {f : Ix → α → ℝ} {v : Ix → ℝ} (h : ∀ a, Integrable (f a) ∧ ∫ z, f a z = v a) :
      Integrable (fun z => ∑ a ∈ Os H, f a z) ∧ ∫ z, ∑ a ∈ Os H, f a z = ∑ a ∈ Os H, v a :=
    ⟨integrable_finsetSum _ fun a _ => (h a).1, (integral_finsetSum _ fun a _ => (h a).1).trans (sum_congr rfl fun a _ => (h a).2)⟩
  refine S fun a => S fun c => S fun d => S fun e => ⟨((intble_re (hX ..)).add (intble_re (hX ..))).const_mul _, ?_⟩
  --> a c d e : Ix
  --> ⊢ ∫ (z : α), h a c d e * (((starRingEnd ℂ) ((fun a c => X a c z) a c) * (fun a c => X a c z) d e).re + ((starRingEnd ℂ) ((fun a c => X a c z) c a) * (fun a c => X a c z) e d).re) = …
  rw [integral_const_mul, integral_add (intble_re (hX ..)) (intble_re (hX ..)), int_re (hX ..), int_re (hX ..)]; /-> ⊢ h a c d e * ((∫ (x : α), (starRingEnd ℂ) (X a c x) * X d e x).re + (∫ (x : α), (starRingEnd ℂ) (X c a x) * X e d x).re) = … -/ rfl

theorem trial {ι : Type} (I : Finset ι) {χ : ι → Space → ℂ} {φ : Space → ℂ} {U : Space → ℝ} (hU : ∀ r, 0 < U r) {M : ι → ι → ℝ}
    (hM : ∀ a ∈ I, ∀ b ∈ I, Integrable (fun r => conj (χ a r) * χ b r * U r) ∧ ∫ r, conj (χ a r) * χ b r * U r = M a b)
    (h1 : ∀ a ∈ I, Integrable fun r => conj (χ a r) * φ r) (h2 : Integrable fun r => (U r)⁻¹ * ‖φ r‖ ^ 2) (c : ι → ℂ) :
    2 * (∑ a ∈ I, conj (c a) * ip (χ a) φ).re - (∑ a ∈ I, ∑ b ∈ I, conj (c a) * c b * M a b).re ≤ ∫ r, (U r)⁻¹ * ‖φ r‖ ^ 2 := by
  have i1 (a) (ha : a ∈ I) := (h1 a ha).const_mul (conj (c a))
  --> i1 : ∀ a ∈ I, Integrable (fun x => (starRingEnd ℂ) (c a) * ((starRingEnd ℂ) (χ a x) * φ x)) volume
  have i2 (a) (ha : a ∈ I) (b) (hb : b ∈ I) := (hM a ha b hb).1.const_mul (conj (c a) * c b)
  --> i2 : ∀ a ∈ I, ∀ b ∈ I, Integrable (fun x => (starRingEnd ℂ) (c a) * c b * ((starRingEnd ℂ) (χ a x) * χ b x * ↑(U x))) volume
  have i3 (a) (ha : a ∈ I) := integrable_finsetSum _ (i2 a ha)
  --> i3 : ∀ a ∈ I, Integrable (fun a_1 => ∑ i ∈ I, (starRingEnd ℂ) (c a) * c i * ((starRingEnd ℂ) (χ a a_1) * χ i a_1 * ↑(U a_1))) volume
  have j1 := integrable_finsetSum _ i1
  --> j1 : Integrable (fun a => ∑ i ∈ I, (starRingEnd ℂ) (c i) * ((starRingEnd ℂ) (χ i a) * φ a)) volume
  have j2 := integrable_finsetSum _ i3
  --> j2 : Integrable (fun a => ∑ i ∈ I, ∑ i_1 ∈ I, (starRingEnd ℂ) (c i) * c i_1 * ((starRingEnd ℂ) (χ i a) * χ i_1 a * ↑(U a))) volume
  refine le_trans (le_of_eq ?_) (integral_mono (((intble_re j1).const_mul 2).sub (intble_re j2)) h2 fun r => ?_)
  --> ⊢ … = ∫ (x : Space), ((fun x => 2 * (∑ i ∈ I, (starRingEnd ℂ) (c i) * ((starRingEnd ℂ) (χ i x) * φ x)).re) - fun x => (∑ i ∈ I, ∑ i_1 ∈ I, (starRingEnd ℂ) (c i) * c i_1 * ((starRingEnd ℂ) (χ i x) * χ i_1 x * ↑(U x))).re) x
  · rw [integral_sub' ((intble_re j1).const_mul 2) (intble_re j2), integral_const_mul, int_re j1, int_re j2, integral_finsetSum _ i1, integral_finsetSum _ i3]
    --> ⊢ … = 2 * (∑ i ∈ I, ∫ (a : Space), (starRingEnd ℂ) (c i) * ((starRingEnd ℂ) (χ i a) * φ a) ∂volume).re - (∑ i ∈ I, ∫ (a : Space), ∑ i_1 ∈ I, (starRingEnd ℂ) (c i) * c i_1 * ((starRingEnd ℂ) (χ i a) * χ i_1 a * ↑(U a)) ∂volume).re
    simp only [integral_const_mul, ip]
    --> ⊢ 2 * (∑ a ∈ I, (starRingEnd ℂ) (c a) * ∫ (x : Space), (starRingEnd ℂ) (χ a x) * φ x).re - … = 2 * (∑ x ∈ I, (starRingEnd ℂ) (c x) * ∫ (a : Space), (starRingEnd ℂ) (χ x a) * φ a ∂volume).re - …
    congr 2; refine sum_congr rfl fun a ha => ?_
    --> a : ι;  ha : a ∈ I
    --> ⊢ … = ∫ (a_1 : Space), ∑ i ∈ I, (starRingEnd ℂ) (c a) * c i * ((starRingEnd ℂ) (χ a a_1) * χ i a_1 * ↑(U a_1)) ∂volume
    rw [integral_finsetSum _ (i2 a ha)]
    --> ⊢ … = ∑ i ∈ I, ∫ (a_1 : Space), … ∂volume
    exact sum_congr rfl fun b hb => by rw [integral_const_mul, (hM a ha b hb).2]
  --> r : Space
  --> ⊢ ((fun x => 2 * (∑ i ∈ I, (starRingEnd ℂ) (c i) * ((starRingEnd ℂ) (χ i x) * φ x)).re) - fun x => (∑ i ∈ I, ∑ i_1 ∈ I, (starRingEnd ℂ) (c i) * c i_1 * ((starRingEnd ℂ) (χ i x) * χ i_1 x * ↑(U x))).re) r ≤ (U r)⁻¹ * ‖φ r‖ ^ 2
  · have k (f : ℂ) : 2 * (conj f * φ r).re - (conj f * f * U r).re ≤ (U r)⁻¹ * ‖φ r‖ ^ 2 := by
      rw [le_inv_mul_iff₀ (hU r), Complex.sq_norm, Complex.normSq_apply]; simp
      --> ⊢ U r * (2 * (f.re * (φ r).re + f.im * (φ r).im) - (f.re * f.re + f.im * f.im) * U r) ≤ (φ r).re * (φ r).re + (φ r).im * (φ r).im
      nlinarith [sq_nonneg (U r * f.re - (φ r).re), sq_nonneg (U r * f.im - (φ r).im)]
    refine le_trans (le_of_eq ?_) (k (∑ a ∈ I, c a * χ a r))
    --> ⊢ … = 2 * ((starRingEnd ℂ) (∑ a ∈ I, c a * χ a r) * φ r).re - (((starRingEnd ℂ) (∑ a ∈ I, c a * χ a r) * ∑ a ∈ I, c a * χ a r) * ↑(U r)).re
    rw [map_sum, sum_mul_sum]
    --> ⊢ … = 2 * ((∑ x ∈ I, (starRingEnd ℂ) (c x * χ x r)) * φ r).re - ((∑ i ∈ I, ∑ j ∈ I, (starRingEnd ℂ) (c i * χ i r) * (c j * χ j r)) * ↑(U r)).re
    simp only [Pi.sub_apply, sum_mul, map_mul]
    --> ⊢ 2 * (∑ i ∈ I, (starRingEnd ℂ) (c i) * ((starRingEnd ℂ) (χ i r) * φ r)).re - (∑ i ∈ I, ∑ i_1 ∈ I, (starRingEnd ℂ) (c i) * c i_1 * ((starRingEnd ℂ) (χ i r) * χ i_1 r * ↑(U r))).re = 2 * (∑ i ∈ I, (starRingEnd ℂ) (c i) * (starRingEnd ℂ) (χ i r) * φ r).re - (∑ x ∈ I, ∑ i ∈ I, (starRingEnd ℂ) (c x) * (starRingEnd ℂ) (χ x r) * (c i * χ i r) * ↑(U r)).re
    simp only [mul_assoc, mul_left_comm (c _) (conj _)]

theorem pair_bound (S : Finset ℕ) (b : ℕ → ℝ) (hb : ∀ s ∈ S, 0 < b s) (H : ℕ → ℕ) (h : ℕ → Ix → Ix → Ix → Ix → ℝ) (hh : ∀ s, Bal (h s))
    {U : Space → ℝ} (hUm : Measurable U) {u0 : ℝ} (hu : 0 < u0) (hU : ∀ r, u0 ≤ U r) (M : (Σ _ : ℕ, Ix) → (Σ _ : ℕ, Ix) → ℝ)
    {I : Finset (Σ _ : ℕ, Ix)} (hI : ∀ a ∈ I, a.1 ∈ S)
    (hM : ∀ a ∈ I, ∀ c ∈ I, Integrable (fun r => conj (chi (b a.1) a.2 r) * chi (b c.1) c.2 r * U r) ∧
      ∫ r, conj (chi (b a.1) a.2 r) * chi (b c.1) c.2 r * U r = M a c)
    (hM0 : ∀ a c, a.2.2 + c.2.1 ≠ a.2.1 + c.2.2 → M a c = 0)
    (hQ : ∀ (ρ E : ℝ) (y : ℕ → Ix → ℝ), (∀ c : (Σ _ : ℕ, Ix) → ℝ, 2 * ∑ a ∈ I, c a * y a.1 a.2 - ∑ a ∈ I, ∑ d ∈ I, c a * c d * M a d ≤ E) →
      ∑ s ∈ S, Q2 (b s) (H s) (h s) ρ (y s) + ∑ s ∈ S, Q2 (b s) (H s) (h s) ρ (fun μ => y s μ.swap) ≤ 2 * E)
    (Φ : Space × Space → ℝ) (hc : Continuous Φ) (hs : HasCompactSupport Φ) :
    ∑ s ∈ S, ∫ z, Qc (H s) (h s) (fun a c => ip (pr (mono (b s) a.1 a.2) (mono (b s) c.1 c.2) z) fun y => Φ y) ≤
      ∫ y, (U (y.2 - y.1))⁻¹ * Φ y ^ 2 := by
  have U0 (r) : 0 < U r := hu.trans_le (hU r)
  have Ub (r) : ‖(U r)⁻¹‖ ≤ u0⁻¹ := by rw [norm_inv, norm_of_nonneg (U0 r).le]; /-> ⊢ (U r)⁻¹ ≤ u0⁻¹ -/ exact inv_anti₀ hu (hU r)
  have gΦ : Good fun y => (Φ y : ℂ) := .of_cpt (by fun_prop) (hs.comp_left Complex.ofReal_zero)
  let F (p : Space × Space) : ℂ := Φ (p.1 - (1 / 2 : ℝ) • p.2, p.1 + (1 / 2 : ℝ) • p.2)
  have gF : Good F := gΦ.comp com_mp
  have gs (r) : Good fun R => F (R, r) := by
    refine .of_cpt (by fun_prop) (.intro (hs.image (f := fun y => y.1 + (1 / 2 : ℝ) • r) (by fun_prop)) fun R hR => ?_)
    --> R : Space;  hR : R ∉ (fun y => y.1 + (1 / 2) • r) '' tsupport Φ  ⊢ F (R, r) = 0
    exact Complex.ofReal_eq_zero.2 (image_eq_zero_of_notMem_tsupport fun h => hR ⟨_, h, by simp⟩)
  let y (s K μ) := 𝓕 (rel (chi (b s) μ) F) K
  let q (s K) := Qc (H s) (h s) fun a c => Gc (b s) (H s) a c (y s K) K
  have k1 (s) (hs : s ∈ S) : Integrable (q s) ∧
      ∫ z, Qc (H s) (h s) (fun a c => ip (pr (mono (b s) a.1 a.2) (mono (b s) c.1 c.2) z) fun y => Φ y) = ∫ K, q s K := by
    let G (a c K) := Gc (b s) (H s) a c (y s K) K
    have g (a c) : Good (G a c) := Good.sum _ fun μ _ => hat_good (cmo_good (hb s hs) a c μ) (rel_good (chi_good (hb s hs) μ) gF)
    have m (a c) : MemLp (𝓕 (G a c)) 2 := (Lp.memLp _).ae_eq (ft_L2 (g a c))
    have e1 := Qc_int (H s) (h s) fun a c d e => ((g a c).cj.mul (g d e)).i
    --> e1 : Integrable (fun z => Qc (H s) (h s) fun a c => G a c z) volume ∧ (∫ (z : Space), Qc (H s) (h s) fun a c => G a c z) = ∑ a ∈ Os (H s), ∑ c ∈ Os (H s), ∑ d ∈ Os (H s), ∑ e ∈ Os (H s), h s a c d e * ((ip (G a c) (G d e)).re + (ip (G c a) (G e d)).re)
    have e2 := (Qc_int (H s) (h s) (X := fun a c => 𝓕 (G a c)) fun a c d e => (m a c).star.integrable_mul (m d e)).2
    --> e2 : (∫ (z : Space), Qc (H s) (h s) fun a c => 𝓕 (G a c) z) = ∑ a ∈ Os (H s), ∑ c ∈ Os (H s), ∑ d ∈ Os (H s), ∑ e ∈ Os (H s), h s a c d e * ((ip (𝓕 (G a c)) (𝓕 (G d e))).re + (ip (𝓕 (G c a)) (𝓕 (G e d))).re)
    simp only [planch (g _ _) (g _ _)] at e2
    --> e2 : … = ∑ x ∈ Os (H s), ∑ x_1 ∈ Os (H s), ∑ x_2 ∈ Os (H s), ∑ x_3 ∈ Os (H s), h s x x_1 x_2 x_3 * ((ip (G x x_1) (G x_2 x_3)).re + (ip (G x_1 x) (G x_3 x_2)).re)
    refine ⟨e1.1, Eq.trans ?_ (e2.trans e1.2.symm)⟩
    --> ⊢ … = ∫ (z : Space), Qc (H s) (h s) fun a c => 𝓕 (G a c) z
    rw [← integral_neg_eq_self fun z => Qc (H s) (h s) fun a c => 𝓕 (G a c) z]
    --> ⊢ … = ∫ (x : Space), Qc (H s) (h s) fun a c => 𝓕 (G a c) (-x) ∂volume
    refine integral_congr_ae (.of_forall fun z => ?_)
    --> z : Space  ⊢ (fun z => …) z = (fun x => …) z
    refine sum_congr rfl fun a ha => sum_congr rfl fun c hc => sum_congr rfl fun d hd => sum_congr rfl fun e he => ?_
    --> a : Ix;  ha : a ∈ Os (H s);  c : Ix;  hc : c ∈ Os (H s);  d : Ix;  hd : d ∈ Os (H s);  e : Ix
    --> he : e ∈ Os (H s)  ⊢ (long)
    dsimp only
    rw [ip_pr (hb s hs) ha hc gΦ, ip_pr (hb s hs) hc ha gΦ, ip_pr (hb s hs) hd he gΦ, ip_pr (hb s hs) he hd gΦ]
  have iw : Integrable (fun p : Space × Space => (U p.1)⁻¹ * ‖𝓕 (fun R => F (R, p.1)) p.2‖ ^ 2) (volume.prod volume) :=
    (ft_slices (F := fun p => F p.swap) (gF.comp Measure.measurePreserving_swap) gs).bdd_mul (Measurable.aestronglyMeasurable (by fun_prop)) (.of_forall fun p => Ub _)
  have ew : ∫ y, (U (y.2 - y.1))⁻¹ * Φ y ^ 2 = ∫ K, ∫ r, (U r)⁻¹ * ‖𝓕 (fun R => F (R, r)) K‖ ^ 2 := by
    rw [← integral_prod_symm _ iw, integral_prod _ iw]
    --> ⊢ … = ∫ (x : Space) (y : Space), (U (x, y).1)⁻¹ * ‖𝓕 (fun R => F (R, (x, y).1)) (x, y).2‖ ^ 2
    simp only [integral_const_mul, planch_sq (gs _)]
    --> ⊢ … = ∫ (x : Space), (U x)⁻¹ * ∫ (x_1 : Space), ‖F (x_1, x)‖ ^ 2
    have i1 : Integrable fun p => (U p.2)⁻¹ * ‖F p‖ ^ 2 := gF.sq.bdd_mul (Measurable.aestronglyMeasurable (by fun_prop)) (.of_forall fun p => Ub _)
    have i2 : Integrable fun y => (U (y.2 - y.1))⁻¹ * Φ y ^ 2 :=
      Integrable.bdd_mul (by simpa using gΦ.sq) (Measurable.aestronglyMeasurable (by fun_prop)) (.of_forall fun p => Ub _)
    simp only [← integral_const_mul]
    --> ⊢ ∫ (y : Space × Space), (U (y.2 - y.1))⁻¹ * Φ y ^ 2 = ∫ (x : Space) (a : Space), (U x)⁻¹ * ‖F (a, x)‖ ^ 2
    rw [← int_comp com_mp i2, ← integral_prod_symm _ i1]
    --> ⊢ ∫ (x : Space × Space), (U ((x.1 - (1 / 2) • x.2, x.1 + (1 / 2) • x.2).2 - (x.1 - (1 / 2) • x.2, x.1 + (1 / 2) • x.2).1))⁻¹ * Φ (x.1 - (1 / 2) • x.2, x.1 + (1 / 2) • x.2) ^ 2 = ∫ (z : Space × Space), (U z.2)⁻¹ * ‖F z‖ ^ 2 ∂volume.prod volume
    refine integral_congr_ae (.of_forall fun p => ?_)
    --> p : Space × Space  ⊢ (fun x => …) p = (fun z => (U z.2)⁻¹ * ‖F z‖ ^ 2) p
    simp only [F, Complex.norm_real, norm_eq_abs, sq_abs]; congr 3; /-> ⊢ p.1 + (1 / 2) • p.2 - (p.1 - (1 / 2) • p.2) = p.2 -/ module
  have iq := integrable_finsetSum _ fun s hs => (k1 s hs).1
  --> iq : Integrable (fun a => ∑ i ∈ S, q i a) volume
  rw [sum_congr rfl fun s hs => (k1 s hs).2, ← integral_finsetSum _ fun s hs => (k1 s hs).1, ew]
  --> ⊢ ∫ (a : Space), ∑ i ∈ S, q i a ≤ ∫ (K : Space) (r : Space), (U r)⁻¹ * ‖𝓕 (fun R => F (R, r)) K‖ ^ 2
  have := integral_mono_ae (iq.add iq.comp_neg) (iw.integral_prod_right.const_mul 2) (iw.prod_left_ae.mono fun K hK => ?_)
  --> this : ∫ (x : Space), ((fun a => ∑ i ∈ S, q i a) + fun t => ∑ i ∈ S, q i (-t)) x ≤ ∫ (x : Space), 2 * ∫ (x_1 : Space), (U (x_1, x).1)⁻¹ * ‖𝓕 (fun R => F (R, (x_1, x).1)) (x_1, x).2‖ ^ 2
  · rw [integral_add' iq iq.comp_neg, integral_const_mul, integral_neg_eq_self fun K => ∑ s ∈ S, q s K] at this
    --> this : (∫ (a : Space), ∑ i ∈ S, q i a) + ∫ (x : Space), ∑ s ∈ S, q s x ∂volume ≤ 2 * ∫ (a : Space) (x : Space), (U (x, a).1)⁻¹ * ‖𝓕 (fun R => F (R, (x, a).1)) (x, a).2‖ ^ 2
    dsimp only at this; /-> this : … ≤ 2 * ∫ (a : Space) (x : Space), (U x)⁻¹ * ‖𝓕 (fun R => F (R, x)) a‖ ^ 2 -/ linarith
  --> K : Space
  --> hK : Integrable (fun x => (U (x, K).1)⁻¹ * ‖𝓕 (fun R => F (R, (x, K).1)) (x, K).2‖ ^ 2) volume
  --> ⊢ ((fun a => ∑ i ∈ S, q i a) + fun t => ∑ i ∈ S, q i (-t)) K ≤ (fun x => 2 * ∫ (x_1 : Space), (U (x_1, x).1)⁻¹ * ‖𝓕 (fun R => F (R, (x_1, x).1)) (x_1, x).2‖ ^ 2) K
  obtain ⟨ρ, ω, hω, e⟩ : ∃ (ρ : ℝ) (ω : ℂ), ‖ω‖ = 1 ∧ zz K / 2 = ρ * ω :=
    ⟨_, _, Complex.norm_exp_ofReal_mul_I _, (Complex.norm_mul_exp_arg_mul_I _).symm⟩
  have h0 : ω ≠ 0 := by rintro rfl; /-> hω : ‖0‖ = 1;  e : zz K / 2 = ↑ρ * 0  ⊢ False -/ simp at hω
  let Y (s) (μ : Ix) := ω ^ μ.1 / ω ^ μ.2 * y s K μ
  have mir (s) (μ : Ix) : (-ω) ^ μ.1 / (-ω) ^ μ.2 * y s (-K) μ = conj (Y s μ.swap) := by
    have c1 (r) : conj (chi (b s) μ r) = (-1) ^ μ.1 * (-1) ^ μ.2 * chi (b s) μ.swap r := by
      simp only [chi, ft_def]
      --> ⊢ (starRingEnd ℂ) (∫ (x : Space), ch x r * mono (2 * b s) μ.1 μ.2 x) = (-1) ^ μ.1 * (-1) ^ μ.2 * ∫ (x : Space), ch x r * mono (2 * b s) (Prod.swap μ).1 (Prod.swap μ).2 x
      rw [← integral_conj, ← integral_const_mul, ← integral_neg_eq_self]
      --> ⊢ ∫ (x : Space), (starRingEnd ℂ) (ch (-x) r * mono (2 * b s) μ.1 μ.2 (-x)) = ∫ (a : Space), (-1) ^ μ.1 * (-1) ^ μ.2 * (ch a r * mono (2 * b s) (Prod.swap μ).1 (Prod.swap μ).2 a)
      refine integral_congr_ae (.of_forall fun p => ?_)
      --> p : Space  ⊢ (fun x => …) p = (fun a => …) p
      simp only [mono, mo, ch_neg, map_mul, map_pow, map_neg, Complex.conj_conj, Complex.conj_ofReal, norm_neg, neg_pow (zz p), neg_pow (conj (zz p)), Prod.swap, map_one]; /-> ⊢ ch p r * ((-1) ^ μ.1 * (starRingEnd ℂ) (zz p) ^ μ.1 * ((-1) ^ μ.2 * zz p ^ μ.2) * ↑(rexp (-(2 * b s) * ‖zz p‖ ^ 2))) = (-1) ^ μ.1 * (-1) ^ μ.2 * (ch p r * (zz p ^ μ.2 * (starRingEnd ℂ) (zz p) ^ μ.1 * ↑(rexp (-(2 * b s) * ‖zz p‖ ^ 2)))) -/ ring
    have c2 : y s (-K) μ = (-1) ^ μ.1 * (-1) ^ μ.2 * conj (y s K μ.swap) := by
      simp only [y, ft_def, rel, c1, ← integral_conj, map_mul, ← integral_const_mul, ch_neg', F, Complex.conj_conj, Complex.conj_ofReal]
      --> ⊢ ∫ (x : Space) (a : Space), (starRingEnd ℂ) (ch x K) * (↑(Φ (x - (1 / 2) • a, x + (1 / 2) • a)) * ((-1) ^ μ.1 * (-1) ^ μ.2 * chi (b s) (Prod.swap μ) a)) = ∫ (a : Space) (a_1 : Space), (-1) ^ μ.1 * (-1) ^ μ.2 * ((starRingEnd ℂ) (ch a K) * (↑(Φ (a - (1 / 2) • a_1, a + (1 / 2) • a_1)) * chi (b s) (Prod.swap μ) a_1))
      exact integral_congr_ae (.of_forall fun _ => integral_congr_ae (.of_forall fun _ => by ring))
    simp only [c2, Y, map_mul, map_div₀, map_pow, ← Complex.inv_eq_conj hω, neg_pow ω, inv_pow, Prod.fst_swap, Prod.snd_swap]
    --> ⊢ (-1) ^ μ.1 * ω ^ μ.1 / ((-1) ^ μ.2 * ω ^ μ.2) * ((-1) ^ μ.1 * (-1) ^ μ.2 * (starRingEnd ℂ) (y s K (Prod.swap μ))) = (ω ^ μ.2)⁻¹ / (ω ^ μ.1)⁻¹ * (starRingEnd ℂ) (y s K (Prod.swap μ))
    rcases neg_one_pow_eq_or ℂ μ.1 with e | e <;> rw [e] <;> field_simp
  have tr (c c' : (Σ _ : ℕ, Ix) → ℝ) := trial I U0 hM (fun a ha => (ft_rel (chi_good (hb _ (hI a ha)) a.2) gF K).1) hK
    fun a => conj (ω ^ a.2.1 / ω ^ a.2.2) * (c a + c' a * Complex.I)
  simp only [Pi.add_apply, q, Qc_polar _ _ (hh _) _ hω e, Qc_polar (K := -K) (ρ := ρ) (ω := -ω) _ _ (hh _) _ (by simpa) (by rw [map_neg, neg_div, e, mul_neg]),
    mir, Complex.conj_re, Complex.conj_im, sum_add_distrib]
  --> ⊢ ((∑ x ∈ S, Q2 (b x) (H x) (h x) ρ fun μ => (ω ^ μ.1 / ω ^ μ.2 * y x K μ).re) + ∑ x ∈ S, Q2 (b x) (H x) (h x) ρ fun μ => (ω ^ μ.1 / ω ^ μ.2 * y x K μ).im) + ((∑ x ∈ S, Q2 (b x) (H x) (h x) ρ fun μ => (Y x (Prod.swap μ)).re) + ∑ x ∈ S, Q2 (b x) (H x) (h x) ρ fun μ => -(Y x (Prod.swap μ)).im) ≤ 2 * ∫ (x : Space), (U x)⁻¹ * ‖𝓕 (fun R => F (R, x)) K‖ ^ 2
  have ng (b H h) (y : Ix → ℝ) : Q2 b H h ρ (fun μ => -y μ) = Q2 b H h ρ y := by
    simp only [Q2, Gr, mul_neg, sum_neg_distrib, neg_mul, neg_neg]
  simp only [ng]
  --> ⊢ … + (… + ∑ x ∈ S, Q2 (b x) (H x) (h x) ρ fun μ => (Y x (Prod.swap μ)).im) ≤ …
  generalize ∫ r, (U r)⁻¹ * ‖𝓕 (fun R => F (R, r)) K‖ ^ 2 = E at tr
  --> E : ℝ
  --> tr : ∀ (c c' : (_ : ℕ) × Ix → ℝ), 2 * (∑ a ∈ I, (starRingEnd ℂ) ((starRingEnd ℂ) (ω ^ a.snd.1 / ω ^ a.snd.2) * (↑(c a) + ↑(c' a) * Complex.I)) * ip (chi (b a.fst) a.snd) fun r => 𝓕 (fun R => F (R, r)) K).re - (∑ a ∈ I, ∑ b ∈ I, (starRingEnd ℂ) ((starRingEnd ℂ) (ω ^ a.snd.1 / ω ^ a.snd.2) * (↑(c a) + ↑(c' a) * Complex.I)) * ((starRingEnd ℂ) (ω ^ b.snd.1 / ω ^ b.snd.2) * (↑(c b) + ↑(c' b) * Complex.I)) * ↑(M a b)).re ≤ E
  --> ⊢ ((∑ x ∈ S, Q2 (b x) (H x) (h x) ρ fun μ => (ω ^ μ.1 / ω ^ μ.2 * y x K μ).re) + ∑ x ∈ S, Q2 (b x) (H x) (h x) ρ fun μ => (ω ^ μ.1 / ω ^ μ.2 * y x K μ).im) + ((∑ x ∈ S, Q2 (b x) (H x) (h x) ρ fun μ => (Y x (Prod.swap μ)).re) + ∑ x ∈ S, Q2 (b x) (H x) (h x) ρ fun μ => (Y x (Prod.swap μ)).im) ≤ 2 * E
  let f (c : (Σ _ : ℕ, Ix) → ℝ) (y : ℕ → Ix → ℝ) := 2 * ∑ a ∈ I, c a * y a.1 a.2 - ∑ a ∈ I, ∑ d ∈ I, c a * c d * M a d
  let Q (y : ℕ → Ix → ℝ) := ∑ s ∈ S, Q2 (b s) (H s) (h s) ρ (y s) + ∑ s ∈ S, Q2 (b s) (H s) (h s) ρ (fun μ => y s μ.swap)
  have t2 (c c') : f c (fun s μ => (Y s μ).re) + f c' (fun s μ => (Y s μ).im) ≤ E := by
    refine le_trans (le_of_eq ?_) (tr c c')
    --> ⊢ … = 2 * (∑ a ∈ I, (starRingEnd ℂ) ((starRingEnd ℂ) (ω ^ a.snd.1 / ω ^ a.snd.2) * (↑(c a) + ↑(c' a) * Complex.I)) * ip (chi (b a.fst) a.snd) fun r => 𝓕 (fun R => F (R, r)) K).re - (∑ a ∈ I, ∑ b ∈ I, (starRingEnd ℂ) ((starRingEnd ℂ) (ω ^ a.snd.1 / ω ^ a.snd.2) * (↑(c a) + ↑(c' a) * Complex.I)) * ((starRingEnd ℂ) (ω ^ b.snd.1 / ω ^ b.snd.2) * (↑(c b) + ↑(c' b) * Complex.I)) * ↑(M a b)).re
    simp only [f, sub_add_sub_comm, ← mul_add, ← sum_add_distrib, Complex.re_sum]
    refine congrArg₂ (fun x y => 2 * x - y) (sum_congr rfl fun a ha => ?_) (sum_congr rfl fun a _ => sum_congr rfl fun d _ => ?_)
    --> a : (_ : ℕ) × Ix;  ha : a ∈ I  ⊢ c a * (Y a.fst a.snd).re + c' a * (Y a.fst a.snd).im = (… * …).re
    · rw [← (ft_rel (chi_good (hb _ (hI a ha)) a.2) gF K).2, map_mul, Complex.conj_conj, mul_right_comm]
      --> ⊢ … = (ω ^ a.snd.1 / ω ^ a.snd.2 * 𝓕 (rel (chi (b a.fst) a.snd) F) K * (starRingEnd ℂ) (↑(c a) + ↑(c' a) * Complex.I)).re
      change _ = (Y a.1 a.2 * _).re
      --> ⊢ … = (Y a.fst a.snd * …).re
      simp; /-> ⊢ c a * (Y a.fst a.snd).re + c' a * (Y a.fst a.snd).im = (Y a.fst a.snd).re * c a + (Y a.fst a.snd).im * c' a -/ ring
    --> a : (_ : ℕ) × Ix;  x✝¹ : a ∈ I;  d : (_ : ℕ) × Ix;  x✝ : d ∈ I
    --> ⊢ c a * c d * M a d + c' a * c' d * M a d = (… * ((starRingEnd ℂ) (ω ^ d.snd.1 / ω ^ d.snd.2) * (↑(c d) + ↑(c' d) * Complex.I)) * ↑(M a d)).re
    · by_cases hb : a.2.2 + d.2.1 = a.2.1 + d.2.2
      --> hb : a.snd.2 + d.snd.1 = a.snd.1 + d.snd.2
      · rw [map_mul, mul_mul_mul_comm, ← map_mul, phase_one hω hb]; simp; /-> ⊢ c a * c d * M a d + c' a * c' d * M a d = (c a * c d + c' a * c' d) * M a d -/ ring
      --> hb : ¬a.snd.2 + d.snd.1 = a.snd.1 + d.snd.2
      · simp only [hM0 _ _ hb, Complex.ofReal_zero, mul_zero, add_zero, Complex.zero_re]
  have hQ' (E y) : (∀ c, f c y ≤ E) → Q y ≤ 2 * E := hQ ρ E y
  have := hQ' (E - Q (fun s μ => (Y s μ).re) / 2) (fun s μ => (Y s μ).im) fun c' => by
    --> c' : (_ : ℕ) × Ix → ℝ  ⊢ (f c' fun s μ => (Y s μ).im) ≤ E - (Q fun s μ => (Y s μ).re) / 2
    linarith [hQ' (E - f c' fun s μ => (Y s μ).im) (fun s μ => (Y s μ).re) fun c => by linarith [t2 c c']]
  --> this : (Q fun s μ => (Y s μ).im) ≤ 2 * (E - (Q fun s μ => (Y s μ).re) / 2)
  simp only [Q, Y] at this ⊢
  --> this : ((∑ x ∈ S, Q2 (b x) (H x) (h x) ρ fun μ => (ω ^ μ.1 / ω ^ μ.2 * y x K μ).im) + ∑ x ∈ S, Q2 (b x) (H x) (h x) ρ fun μ => (ω ^ (Prod.swap μ).1 / ω ^ (Prod.swap μ).2 * y x K (Prod.swap μ)).im) ≤ 2 * (E - ((∑ x ∈ S, Q2 (b x) (H x) (h x) ρ fun μ => (ω ^ μ.1 / ω ^ μ.2 * y x K μ).re) + ∑ x ∈ S, Q2 (b x) (H x) (h x) ρ fun μ => (ω ^ (Prod.swap μ).1 / ω ^ (Prod.swap μ).2 * y x K (Prod.swap μ)).re) / 2)
  --> ⊢ … + ((∑ x ∈ S, Q2 (b x) (H x) (h x) ρ fun μ => (ω ^ (Prod.swap μ).1 / ω ^ (Prod.swap μ).2 * y x K (Prod.swap μ)).re) + ∑ x ∈ S, Q2 (b x) (H x) (h x) ρ fun μ => (ω ^ (Prod.swap μ).1 / ω ^ (Prod.swap μ).2 * y x K (Prod.swap μ)).im) ≤ 2 * E
  linarith
end EG
end

/-! From one and two particles to many: averages of the reduced density matrices over the centre. -/
noncomputable section
namespace EG
open ComplexConjugate FourierTransform Real Function Finset

structure St where
  N : ℕ
  ψ : Cf N → ℝ
  h : IsState N ψ
structure Cc {α : Type} [TopologicalSpace α] (f : α → ℝ) : Prop where
  c : Continuous f
  s : HasCompactSupport f
theorem Cc.good {α : Type} [MeasureSpace α] [TopologicalSpace α] [OpensMeasurableSpace α]
    [IsFiniteMeasureOnCompacts (volume : Measure α)] {f : α → ℝ} (h : Cc f) : Good fun x => (f x : ℂ) :=
  .of_cpt (Complex.continuous_ofReal.comp h.c) (h.s.comp_left Complex.ofReal_zero)
theorem Cc.slice {α β : Type} [TopologicalSpace α] [TopologicalSpace β] [T2Space β] {f : α → ℝ} (h : Cc f) (e : β → α) (p : α → β)
    (he : Continuous e) (hp : Continuous p) (hpe : ∀ y, p (e y) = y) (c : ℝ) : Cc fun y => f (e y) * c :=
  ⟨(h.c.comp he).mul continuous_const, .intro (h.s.image hp) fun y hy => by
    --> ⊢ f (e y) * c = 0
    rw [image_eq_zero_of_notMem_tsupport (f := f) fun h => hy ⟨_, h, hpe y⟩, zero_mul]⟩
variable {N : ℕ}
theorem Cc.sq {f : Cf N → ℝ} (h : Cc f) : Integrable fun x => f x ^ 2 := by simpa using h.good.sq
theorem St.cc (s : St) : Cc s.ψ := ⟨s.h.1.continuous, s.h.2.1⟩
def St.Ψ (s : St) : GS (Cf s.N) := ⟨fun x => s.ψ x, s.cc.good⟩
theorem St.anti (s : St) : Anti kinds s.Ψ.1 := fun i j a b x => by simp [St.Ψ, s.h.2.2.1 i j a b x]
theorem St.one (s : St) : rp s.Ψ s.Ψ = 1 := by simp [rp_def, ip_self, St.Ψ, s.h.2.2.2]

def sl (f : Cf N → ℝ) (i : Fin N) (x : Cf N) (y : Space) : ℂ := (f (update x i y) * g0 (x i) : ℝ)
theorem sl_good {f : Cf N → ℝ} (h : Cc f) (i : Fin N) (x : Cf N) : Good (sl f i x) :=
  (h.slice (update x i) (fun x => x i) (by fun_prop) (by fun_prop) (by simp) _).good
theorem sl_good' {f : Cf N → ℝ} (h : Cc f) (i : Fin N) : Good fun p : Cf N × Space => sl f i p.1 p.2 := by
  simp only [sl, Complex.ofReal_mul]; /-> ⊢ Good fun p => ↑(f (update p.1 i p.2)) * ↑(g0 (p.1 i)) -/ exact (h.good.prod (gd G0)).comp (sw_mp i)
theorem g0_int : Integrable fun x => g0 x ^ 2 := .of_integral_ne_zero (by simp [g0_sq])
theorem sl_weight {f : Cf N → ℝ} (i : Fin N) {V : Space → ℝ} (h : Integrable fun x => V (x i) * f x ^ 2) :
    Integrable (fun x => ∫ y, V y * ‖sl f i x y‖ ^ 2) ∧ ∫ x, ∫ y, V y * ‖sl f i x y‖ ^ 2 = ∫ x, V (x i) * f x ^ 2 := by
  have i1 := h.mul_prod g0_int
  --> i1 : Integrable (fun z => V (z.1 i) * f z.1 ^ 2 * g0 z.2 ^ 2) (volume.prod volume)
  have i2 := (sw_mp i).integrable_comp_of_integrable i1
  --> i2 : Integrable ((fun z => V (z.1 i) * f z.1 ^ 2 * g0 z.2 ^ 2) ∘ sw i) volume
  have e := (integral_prod _ i2).symm.trans ((int_comp (sw_mp i) i1).trans (integral_prod_mul (fun x : Cf N => V (x i) * f x ^ 2) fun x => g0 x ^ 2))
  --> e : ∫ (x : Cf N) (y : Space), ((fun z => V (z.1 i) * f z.1 ^ 2 * g0 z.2 ^ 2) ∘ sw i) (x, y) = (∫ (x : Cf N), V (x i) * f x ^ 2 ∂volume) * ∫ (y : Space), g0 y ^ 2 ∂volume
  have i3 := i2.integral_prod_left
  --> i3 : Integrable (fun x => ∫ (y : Space), ((fun z => V (z.1 i) * f z.1 ^ 2 * g0 z.2 ^ 2) ∘ sw i) (x, y)) volume
  simp only [comp, sw, update_self, g0_sq, mul_one, mul_assoc] at e i3
  --> e : ∫ (x : Cf N) (y : Space), V y * (f (update x i y) ^ 2 * g0 (x i) ^ 2) = ∫ (x : Cf N), V (x i) * f x ^ 2 ∂volume
  --> i3 : Integrable (fun x => ∫ (y : Space), V y * (f (update x i y) ^ 2 * g0 (x i) ^ 2)) volume
  simp only [sl, Complex.norm_real, norm_eq_abs, sq_abs, mul_pow]
  --> ⊢ Integrable (fun x => ∫ (y : Space), V y * (f (update x i y) ^ 2 * g0 (x i) ^ 2)) volume ∧ ∫ (x : Cf N) (y : Space), V y * (f (update x i y) ^ 2 * g0 (x i) ^ 2) = ∫ (x : Cf N), V (x i) * f x ^ 2
  exact ⟨i3, e⟩
def nk1 (f : Cf N → ℝ) (i : Fin N) (ξ : Space) : ℝ := ∫ x, ‖𝓕 (sl f i x) ξ‖ ^ 2
theorem nk_prod {f : Cf N → ℝ} (h : Cc f) (i : Fin N) : Integrable (uncurry fun x ξ => ‖𝓕 (sl f i x) ξ‖ ^ 2) (volume.prod volume) := by
  have := ft_slices (sl_good' h i) (sl_good h i)
  --> this : Integrable (fun p => ‖𝓕 (fun y => sl f i (p.1, y).1 (p.1, y).2) p.2‖ ^ 2) volume
  dsimp only at this
  --> this : Integrable (fun p => ‖𝓕 (fun y => sl f i p.1 y) p.2‖ ^ 2) volume
  rwa [uncurry_def]
/-- `f` is integrable, with integral `v`. -/
def HI {α : Type} [MeasureSpace α] (f : α → ℝ) (v : ℝ) : Prop := Integrable f ∧ ∫ x, f x = v
section
variable {α ι : Type} [MeasureSpace α] {f g : α → ℝ} {v w : ℝ}
theorem HI.sum (s : Finset ι) {f : ι → α → ℝ} {v : ι → ℝ} (h : ∀ a ∈ s, HI (f a) (v a)) : HI (fun z => ∑ a ∈ s, f a z) (∑ a ∈ s, v a) :=
  ⟨integrable_finsetSum _ fun a m => (h a m).1, (integral_finsetSum _ fun a m => (h a m).1).trans (sum_congr rfl fun a m => (h a m).2)⟩
theorem HI.add (h : HI f v) (k : HI g w) : HI (fun z => f z + g z) (v + w) := ⟨h.1.add k.1, by rw [integral_add h.1 k.1, h.2, k.2]⟩
theorem HI.mul (c : ℝ) (h : HI f v) : HI (fun z => c * f z) (c * v) := ⟨h.1.const_mul c, by rw [integral_const_mul, h.2]⟩
theorem HI.le (h : HI f v) (k : HI g w) (l : ∀ x, f x ≤ g x) : v ≤ w := h.2 ▸ k.2 ▸ integral_mono h.1 k.1 l
end
theorem nk1_int {f : Cf N → ℝ} (h : Cc f) (i : Fin N) : HI (nk1 f i) (∫ x, f x ^ 2) := by
  refine ⟨(nk_prod h i).integral_prod_right, (integral_integral_swap (nk_prod h i)).symm.trans ?_⟩
  --> ⊢ ∫ (x : Cf N) (y : Space), ‖𝓕 (sl f i x) y‖ ^ 2 = ∫ (x : Cf N), f x ^ 2
  simp only [planch_sq (sl_good h i _)]
  --> ⊢ ∫ (x : Cf N) (x_1 : Space), ‖sl f i x x_1‖ ^ 2 = ∫ (x : Cf N), f x ^ 2
  simpa using (sl_weight (f := f) i (V := fun _ => 1) (h.sq.const_mul 1)).2
def St.nk (s : St) (ξ : Space) : ℝ := ∑ i, nk1 s.ψ i ξ
theorem St.nk_nonneg (s : St) (ξ : Space) : 0 ≤ s.nk ξ := by unfold St.nk nk1; /-> ⊢ 0 ≤ ∑ i, ∫ (x : Cf s.N), ‖𝓕 (sl s.ψ i x) ξ‖ ^ 2 -/ positivity
theorem St.nk_int (s : St) : HI s.nk s.N := by
  have := HI.sum univ fun i _ => nk1_int s.cc i
  --> this : HI (fun z => ∑ a, nk1 s.ψ a z) (∑ a, ∫ (x : Cf s.N), s.ψ x ^ 2)
  simp only [s.h.2.2.2, sum_const, card_univ, Fintype.card_fin, nsmul_one] at this
  --> this : HI (fun z => ∑ a, nk1 s.ψ a z) ↑s.N
  exact this
theorem St.nk_kin (s : St) : HI (fun ξ => 2 * π ^ 2 * ‖ξ‖ ^ 2 * s.nk ξ) (kinetic s.ψ) := by
  let d (i : Fin s.N) (k : Fin 2) (x) := fderiv ℝ s.ψ x (Pi.single i (EuclideanSpace.single k 1))
  have c (i k) : Cc (d i k) := ⟨(s.h.1.continuous_fderiv (by simp)).clm_apply continuous_const, s.cc.s.fderiv_apply ℝ _⟩
  have e (i k ξ) : nk1 (d i k) i ξ = 4 * π ^ 2 * ξ k ^ 2 * nk1 s.ψ i ξ := by
    rw [nk1, nk1, ← integral_const_mul]
    --> ⊢ ∫ (x : Cf s.N), ‖𝓕 (sl (d i k) i x) ξ‖ ^ 2 = ∫ (a : Cf s.N), 4 * π ^ 2 * ξ.ofLp k ^ 2 * ‖𝓕 (sl s.ψ i a) ξ‖ ^ 2
    refine integral_congr_ae (.of_forall fun x => ?_)
    --> x : Cf s.N
    --> ⊢ (fun x => ‖𝓕 (sl (d i k) i x) ξ‖ ^ 2) x = (fun a => 4 * π ^ 2 * ξ.ofLp k ^ 2 * ‖𝓕 (sl s.ψ i a) ξ‖ ^ 2) x
    dsimp only
    --> ⊢ ‖𝓕 (sl (d i k) i x) ξ‖ ^ 2 = 4 * π ^ 2 * ξ.ofLp k ^ 2 * ‖𝓕 (sl s.ψ i x) ξ‖ ^ 2
    rw [ft_deriv (sl_good s.cc i x) (sl_good (c i k) i x) (EuclideanSpace.single k 1) fun y => ?_]
    --> ⊢ ‖2 * ↑π * ↑(inner ℝ (EuclideanSpace.single k 1) ξ) * Complex.I * 𝓕 (sl s.ψ i x) ξ‖ ^ 2 = …
    · simp [EuclideanSpace.inner_single_left, mul_pow]; /-> ⊢ (2 ^ 2 = 4 ∨ ξ.ofLp k = 0) ∨ 𝓕 (sl s.ψ i x) ξ = 0 -/ norm_num
    --> y : Space  ⊢ HasLineDerivAt ℝ (sl s.ψ i x) (sl (d i k) i x y) y (EuclideanSpace.single k 1)
    have := (((s.h.1.differentiable (by simp) (update x i y)).hasFDerivAt.hasLineDerivAt (Pi.single i (EuclideanSpace.single k 1))).mul_const (g0 (x i))).ofReal_comp
    --> this : HasDerivAt (fun y_1 => ↑(s.ψ (update x i y + y_1 • Pi.single i (EuclideanSpace.single k 1)) * g0 (x i))) (↑((fderiv ℝ s.ψ (update x i y)) (Pi.single i (EuclideanSpace.single k 1)) * g0 (x i))) 0
    refine this.congr_of_eventuallyEq (.of_forall fun t => ?_)
    --> t : ℝ
    --> ⊢ (fun t => sl s.ψ i x (y + t • EuclideanSpace.single k 1)) t = (fun y_1 => ↑(s.ψ (update x i y + y_1 • Pi.single i (EuclideanSpace.single k 1)) * g0 (x i))) t
    simp only [sl]; congr 3; funext j
    --> j : Fin s.N  ⊢ update x i (y + t • EuclideanSpace.single k 1) j = (update x i y + t • …) j
    by_cases h : j = i <;> simp [h]
  rw [kinetic, (HI.sum univ fun i _ => HI.sum univ fun k _ => ⟨(c i k).sq, rfl⟩).2]
  --> ⊢ HI (fun ξ => 2 * π ^ 2 * ‖ξ‖ ^ 2 * s.nk ξ) (1 / 2 * ∑ a, ∑ a_1, ∫ (x : Cf s.N), d a a_1 x ^ 2)
  convert (HI.sum univ fun i _ => HI.sum univ fun k _ => nk1_int (c i k) i).mul (1 / 2) using 2 with ξ
  --> ξ : Space  ⊢ 2 * π ^ 2 * ‖ξ‖ ^ 2 * s.nk ξ = 1 / 2 * ∑ a, ∑ a_1, nk1 (d a a_1) a ξ
  simp only [e, St.nk, EuclideanSpace.real_norm_sq_eq, Fin.sum_univ_two, mul_sum]
  --> ⊢ ∑ i, 2 * π ^ 2 * (ξ.ofLp 0 ^ 2 + ξ.ofLp 1 ^ 2) * nk1 s.ψ i ξ = ∑ i, 1 / 2 * (4 * π ^ 2 * ξ.ofLp 0 ^ 2 * nk1 s.ψ i ξ + 4 * π ^ 2 * ξ.ofLp 1 ^ 2 * nk1 s.ψ i ξ)
  exact sum_congr rfl fun _ _ => by ring

theorem ker_lift {Y : Type} [MeasureSpace Y] [SFinite (volume : Measure Y)] {κ : Space → Y → ℂ} (hm : Measurable (uncurry κ))
    {C : ℝ} (h1 : ∀ z, HI (fun y => ‖κ z y‖) C) {η : Space → ℝ} (hη : Integrable η) (p : Y → Space) (h2 : ∀ z y, ‖κ z y‖ ≤ η (z - p y))
    {F : Cf N × Y → ℂ} (hF : Good F) : Good fun q : Space × Cf N => ip (κ q.1) fun y => F (q.2, y) := by
  obtain ⟨D, hD⟩ := hF.b
  --> D : ℝ;  hD : ∀ (x : Cf N × Y), ‖F x‖ ≤ D
  have m : Measurable fun q : Space × Cf N × Y => conj (κ q.1 q.2.2) * F q.2 :=
    (Complex.continuous_conj.measurable.comp (hm.comp (measurable_fst.prodMk measurable_snd.snd))).mul (hF.m.comp measurable_snd)
  have b (z) (q : Cf N × Y) : ‖conj (κ z q.2) * F q‖ ≤ η (z - p q.2) * ‖F q‖ := norm_mul_le_of_le (by simpa using h2 _ _) le_rfl
  have i : Integrable (fun q : Space × Cf N × Y => conj (κ q.1 q.2.2) * F q.2) (volume.prod volume) := by
    refine (integrable_prod_iff' m.aestronglyMeasurable).2 ⟨.of_forall fun q => ?_, ?_⟩
    --> q : Cf N × Y  ⊢ Integrable (fun x => (starRingEnd ℂ) (κ (x, q).1 (x, q).2.2) * F (x, q).2) volume
    · exact ((hη.comp_sub_right _).mul_const _).mono' (m.comp measurable_prodMk_right).aestronglyMeasurable (.of_forall fun z => b z q)
    --> ⊢ Integrable (fun y => ∫ (x : Space), ‖(starRingEnd ℂ) (κ (x, y).1 (x, y).2.2) * F (x, y).2‖ ∂volume) volume
    · refine (hF.i.norm.const_mul (∫ z, η z)).mono' m.norm.stronglyMeasurable.integral_prod_left'.aestronglyMeasurable (.of_forall fun q => ?_)
      --> q : Cf N × Y
      --> ⊢ ‖∫ (x : Space), ‖(starRingEnd ℂ) (κ (x, q).1 (x, q).2.2) * F (x, q).2‖ ∂volume‖ ≤ (∫ (z : Space), η z) * ‖F q‖
      rw [← integral_sub_right_eq_self η (p q.2), ← integral_mul_const]
      --> ⊢ … ≤ ∫ (a : Space), η (a - p q.2) * ‖F q‖ ∂volume
      exact norm_integral_le_of_norm_le ((hη.comp_sub_right _).mul_const _) (.of_forall fun z => (norm_norm _).trans_le (b z q))
  have A := volume_preserving_prodAssoc (α₁ := Space) (β₁ := Cf N) (γ₁ := Y)
  --> A : MeasurePreserving (⇑MeasurableEquiv.prodAssoc) volume volume
  refine ⟨((m.comp A.measurable).stronglyMeasurable.integral_prod_right' (ν := volume)).measurable,
    (A.integrable_comp_of_integrable i).integral_prod_left, C * D, fun q => ?_⟩
  --> q : Space × Cf N  ⊢ ‖ip (κ q.1) fun y => F (q.2, y)‖ ≤ C * D
  rw [← (h1 q.1).2, ← integral_mul_const]
  --> ⊢ ‖ip (κ q.1) fun y => F (q.2, y)‖ ≤ ∫ (a : Y), ‖κ q.1 a‖ * D
  exact norm_integral_le_of_norm_le ((h1 q.1).1.mul_const D) (.of_forall fun y => norm_mul_le_of_le (by simp) (hD _))
theorem ctr_norm {f : Space → ℂ} (h : Good (𝓕 f)) (z : Space) : HI (fun y => ‖ctr f z y‖) (∫ y, ‖𝓕 f y‖) :=
  ⟨(ctr_good h z).i.norm, integral_sub_left_eq_self (fun y => ‖𝓕 f y‖) _ z⟩
def amp (s : St) (i : Fin s.N) (f : Space → ℂ) (q : Space × Cf s.N) : ℂ := ip (ctr f q.1) (sl s.ψ i q.2)
theorem amp_good (s : St) (i : Fin s.N) {f : Space → ℂ} (h : Good (𝓕 f)) : Good (amp s i f) :=
  ker_lift (κ := ctr f) (h.m.comp measurable_sub) (ctr_norm h) h.i.norm id (fun _ _ => le_rfl) (sl_good' s.cc i)

theorem ip_local {f : Space → ℂ} (h : Good (𝓕 f)) : ∃ C ≥ 0, ∀ δ > 0, ∀ᶠ R in Filter.atTop, ∀ A B : Set Space, MeasurableSet A → MeasurableSet B →
    (∀ y ∈ A, ∀ z ∈ B, R < ‖z - y‖) → ∀ φ, Good φ → ∫ z in B, ‖ip (ctr f z) φ‖ ^ 2 ≤ ∫ y, (δ + C * Aᶜ.indicator 1 y) * ‖φ y‖ ^ 2 := by
  obtain ⟨a, a0, ha⟩ : ∃ a, 0 < a ∧ ∫ y, ‖𝓕 f y‖ ≤ a := ⟨(∫ y, ‖𝓕 f y‖) + 1, by positivity, by simp⟩
  refine ⟨a * a, by positivity, fun δ hδ => ?_⟩
  --> δ : ℝ;  hδ : δ > 0
  --> ⊢ ∀ᶠ (R : ℝ) in Filter.atTop, ∀ (A B : Set Space), MeasurableSet A → MeasurableSet B → (∀ y ∈ A, ∀ z ∈ B, R < ‖z - y‖) → ∀ (φ : Space → ℂ), Good φ → … ≤ ∫ (y : Space), (δ + a * a * Aᶜ.indicator 1 y) * ‖φ y‖ ^ 2
  obtain ⟨R0, -, h0⟩ := tail_small h.i.norm (div_pos hδ a0)
  --> R0 : ℝ;  h0 : ∫ (y : Space) in (Metric.closedBall 0 R0)ᶜ, ‖𝓕 f y‖ ≤ δ / a
  filter_upwards [Filter.eventually_ge_atTop R0] with R hR A B hA hB hAB φ hφ
  --> R : ℝ;  hR : R0 ≤ R;  A B : Set Space;  hA : MeasurableSet A;  hB : MeasurableSet B
  --> hAB : ∀ y ∈ A, ∀ z ∈ B, R < ‖z - y‖;  φ : Space → ℂ;  hφ : Good φ
  have i1 : Integrable (fun p : Space × Space => ‖φ p.2‖ ^ 2 * ‖𝓕 f (p.1 - p.2)‖) ((volume.restrict B).prod volume) := by
    rw [Measure.restrict_prod_eq_prod_univ]
    --> ⊢ Integrable (fun p => ‖φ p.2‖ ^ 2 * ‖𝓕 f (p.1 - p.2)‖) ((volume.prod volume).restrict (B ×ˢ Set.univ))
    exact (hφ.sq.convolution_integrand (ContinuousLinearMap.mul ℝ ℝ) h.i.norm).restrict
  refine (integral_mono_of_nonneg (.of_forall fun _ => sq_nonneg _) (i1.integral_prod_left.const_mul a) (.of_forall fun z => ?_)).trans ?_
  --> z : Space
  --> ⊢ ‖ip (ctr f z) φ‖ ^ 2 ≤ (fun x => a * ∫ (y : Space), ‖φ (x, y).2‖ ^ 2 * ‖𝓕 f ((x, y).1 - (x, y).2)‖) z
  · have g := ctr_good h z
    --> g : Good (ctr f z)
    have j : Integrable fun y => ‖φ y‖ ^ 2 * ‖ctr f z y‖ := by simpa [pow_two] using ((hφ.mul hφ).mul g).i.norm
    have n := norm_integral_le_integral_norm (μ := volume) fun y => conj (ctr f z y) * φ y
    --> n : ‖∫ (a : Space), (starRingEnd ℂ) (ctr f z a) * φ a‖ ≤ ∫ (a : Space), ‖(starRingEnd ℂ) (ctr f z a) * φ a‖
    change ‖ip (ctr f z) φ‖ ≤ _ at n
    --> n : ‖ip (ctr f z) φ‖ ≤ ∫ (a : Space), ‖(starRingEnd ℂ) (ctr f z a) * φ a‖
    change ‖ip (ctr f z) φ‖ ^ 2 ≤ a * ∫ y, ‖φ y‖ ^ 2 * ‖ctr f z y‖
    have m0 := norm_nonneg (ip (ctr f z) φ)
    --> m0 : 0 ≤ ‖ip (ctr f z) φ‖
    generalize ‖ip (ctr f z) φ‖ = m at n m0
    --> m : ℝ;  n : m ≤ ∫ (a : Space), ‖(starRingEnd ℂ) (ctr f z a) * φ a‖;  m0 : 0 ≤ m
    --> ⊢ m ^ 2 ≤ a * ∫ (y : Space), ‖φ y‖ ^ 2 * ‖ctr f z y‖
    have := (HI.mul (2 * a * m) ⟨(g.cj.mul hφ).i.norm, rfl⟩).le ((HI.mul (a ^ 2) ⟨j, rfl⟩).add ((ctr_norm h z).mul (m ^ 2))) fun y => by
      --> y : Space
      --> ⊢ 2 * a * m * ‖(starRingEnd ℂ) (ctr f z y) * φ y‖ ≤ a ^ 2 * (‖φ y‖ ^ 2 * ‖ctr f z y‖) + m ^ 2 * ‖ctr f z y‖
      simp only [norm_mul, Complex.norm_conj]; /-> ⊢ 2 * a * m * (‖ctr f z y‖ * ‖φ y‖) ≤ a ^ 2 * (‖φ y‖ ^ 2 * ‖ctr f z y‖) + m ^ 2 * ‖ctr f z y‖ -/ nlinarith [mul_nonneg (norm_nonneg (ctr f z y)) (sq_nonneg (a * ‖φ y‖ - m))]
    --> this : 2 * a * m * ∫ (x : Space), ‖(starRingEnd ℂ) (ctr f z x) * φ x‖ ≤ (a ^ 2 * ∫ (x : Space), ‖φ x‖ ^ 2 * ‖ctr f z x‖) + m ^ 2 * ∫ (y : Space), ‖𝓕 f y‖
    refine le_of_mul_le_mul_left ?_ a0
    --> ⊢ a * m ^ 2 ≤ a * (a * ∫ (y : Space), ‖φ y‖ ^ 2 * ‖ctr f z y‖)
    linarith [mul_le_mul_of_nonneg_left ha (sq_nonneg m), mul_le_mul_of_nonneg_left n (mul_nonneg a0.le m0)]
  --> ⊢ ∫ (a_1 : Space) in B, a * ∫ (y : Space), ‖φ (a_1, y).2‖ ^ 2 * ‖𝓕 f ((a_1, y).1 - (a_1, y).2)‖ ≤ …
  rw [integral_const_mul, ← integral_prod _ i1, integral_prod_symm _ i1, ← integral_const_mul]
  --> ⊢ ∫ (a_1 : Space), a * ∫ (x : Space) in B, ‖φ (x, a_1).2‖ ^ 2 * ‖𝓕 f ((x, a_1).1 - (x, a_1).2)‖ ≤ …
  refine integral_mono_of_nonneg (.of_forall fun _ => by positivity) (hφ.sq.bdd_mul (c := δ + a * a)
    (((measurable_one.indicator hA.compl).const_mul _).const_add _).aestronglyMeasurable (.of_forall fun y => ?_)) (.of_forall fun y => ?_)
  --> y : Space  ⊢ ‖δ + a * a * Aᶜ.indicator 1 y‖ ≤ δ + a * a
  · by_cases hy : y ∈ A <;> simp [hy, abs_of_pos hδ, mul_self_nonneg, abs_of_pos (by positivity : 0 < δ + a * a)]
  --> y : Space  ⊢ (fun a_1 => …) y ≤ (fun y => …) y
  simp only [integral_const_mul]
  --> ⊢ a * (‖φ y‖ ^ 2 * ∫ (a : Space) in B, ‖𝓕 f (a - y)‖) ≤ (δ + a * a * Aᶜ.indicator 1 y) * ‖φ y‖ ^ 2
  rw [mul_left_comm, mul_comm]; gcongr
  --> ⊢ a * ∫ (a : Space) in B, ‖𝓕 f (a - y)‖ ≤ δ + a * a * Aᶜ.indicator 1 y
  by_cases hy : y ∈ A
  --> hy : y ∈ A
  · rw [Set.indicator_of_notMem (by simpa), mul_zero, add_zero, ← le_div_iff₀' a0]
    --> ⊢ ∫ (a : Space) in B, ‖𝓕 f (a - y)‖ ≤ δ / a
    refine le_trans ?_ h0
    --> ⊢ ∫ (a : Space) in B, ‖𝓕 f (a - y)‖ ≤ ∫ (y : Space) in (Metric.closedBall 0 R0)ᶜ, ‖𝓕 f y‖
    rw [← (measurePreserving_sub_right volume y).setIntegral_preimage_emb (MeasurableEquiv.subRight y).measurableEmbedding fun y => ‖𝓕 f y‖]
    --> ⊢ ∫ (a : Space) in B, ‖𝓕 f (a - y)‖ ≤ ∫ (x : Space) in (fun x => x - y) ⁻¹' (Metric.closedBall 0 R0)ᶜ, ‖𝓕 f (x - y)‖
    exact setIntegral_mono_set (h.i.norm.comp_sub_right y).integrableOn (.of_forall fun _ => norm_nonneg _)
      (.of_forall fun z hz hm => (hAB y hy z hz).not_ge ((mem_closedBall_zero_iff.1 hm).trans hR))
  --> hy : y ∉ A
  · have := setIntegral_le_integral (s := B) (h.i.norm.comp_sub_right y) (.of_forall fun _ => norm_nonneg _)
    --> this : ∫ (x : Space) in B, ‖𝓕 f (x - y)‖ ≤ ∫ (x : Space), ‖𝓕 f (x - y)‖
    rw [integral_sub_right_eq_self (μ := volume) fun y => ‖𝓕 f y‖] at this
    --> this : ∫ (x : Space) in B, ‖𝓕 f (x - y)‖ ≤ ∫ (x : Space), ‖𝓕 f x‖
    rw [Set.indicator_of_mem hy, Pi.one_apply]; /-> ⊢ a * ∫ (a : Space) in B, ‖𝓕 f (a - y)‖ ≤ δ + a * a * 1 -/ nlinarith

/-- An orbital: its exponent and its two degrees. -/
structure Ob where
  b : ℝ
  pos : 0 < b
  a : Ix
def Ob.f (o : Ob) : Space → ℂ := mono o.b o.a.1 o.a.2
theorem Ob.g (o : Ob) : Good o.f := mono_good o.pos _ _
theorem Ob.g' (o : Ob) : Good (𝓕 o.f) := ft_mono_good o.pos _ _
def Ob.at (z : Space) (o : Ob) : Orb := ⟨ctr o.f z, ctr_good o.g' z⟩
def Ob.S (o p : Ob) : ℝ := Sg (o.b + p.b) o.a.1 o.a.2 p.a.1 p.a.2
def St.g1 (s : St) (z : Space) (a b : Ob) : ℝ := gam s.Ψ (a.at z) (b.at z)
def St.g2 (s : St) (z : Space) (a b c d : Ob) : ℝ := Gam s.Ψ (a.at z) (b.at z) (c.at z) (d.at z)
theorem St.t2 (s : St) (z : Space) {ν : ℝ} (h : kinds ≤ ν) : T2 ν Ob.S (s.g1 z) (s.g2 z) :=
  EG.t2 (by decide) h s.Ψ s.anti s.one (Ob.at z) Ob.S fun a b => (ip_ctr_ctr a.g b.g z).trans (mono_ip (add_pos a.pos b.pos) ..)
theorem St.ind_int (s : St) {A : Set Space} (hA : MeasurableSet A) (i : Fin s.N) : Integrable fun x => Aᶜ.indicator 1 (x i) * s.ψ x ^ 2 :=
  s.cc.sq.bdd_mul (c := 1) ((measurable_one.indicator hA.compl).comp (measurable_pi_apply i)).aestronglyMeasurable
    (.of_forall fun x => by by_cases h : x i ∈ A <;> simp [h])
def St.out (s : St) (A : Set Space) : ℝ := ∑ i, ∫ x, Aᶜ.indicator 1 (x i) * s.ψ x ^ 2

/-- `q` is the density of a one-body operator with symbol `h`, and is small far from the electrons. -/
structure Rep (q : St → Space → ℝ) (h : Space → ℝ) : Prop where
  val : ∀ s, ∃ v, HI (q s) v ∧ HI (fun ξ => h ξ * s.nk ξ) v
  loc : ∃ C ≥ 0, ∀ δ > 0, ∀ᶠ R in Filter.atTop, ∀ A B : Set Space, MeasurableSet A → MeasurableSet B →
    (∀ y ∈ A, ∀ z ∈ B, R < ‖z - y‖) → ∀ s : St, |∫ z in B, q s z| ≤ δ * s.N + C * s.out A
theorem Rep.zero : Rep (fun _ _ => 0) fun _ => 0 :=
  ⟨fun s => ⟨0, by simp [HI]⟩, 0, le_rfl, fun δ h => .of_forall fun _ _ _ _ _ _ s => by simp; /-> ⊢ 0 ≤ δ * ↑s.N -/ positivity⟩
theorem Rep.add {q q' h h'} (a : Rep q h) (b : Rep q' h') : Rep (fun s z => q s z + q' s z) fun ξ => h ξ + h' ξ := by
  choose v a1 a2 using a.val
  --> v : St → ℝ;  a1 : ∀ (s : St), HI (q s) (v s);  a2 : ∀ (s : St), HI (fun ξ => h ξ * s.nk ξ) (v s)
  choose w b1 b2 using b.val
  --> w : St → ℝ;  b1 : ∀ (s : St), HI (q' s) (w s);  b2 : ∀ (s : St), HI (fun ξ => h' ξ * s.nk ξ) (w s)
  obtain ⟨C, C0, hC⟩ := a.loc
  --> C : ℝ;  C0 : C ≥ 0
  --> hC : ∀ δ > 0, ∀ᶠ (R : ℝ) in Filter.atTop, ∀ (A B : Set Space), MeasurableSet A → MeasurableSet B → (∀ y ∈ A, ∀ z ∈ B, R < ‖z - y‖) → ∀ (s : St), |∫ (z : Space) in B, q s z| ≤ δ * ↑s.N + C * s.out A
  obtain ⟨D, D0, hD⟩ := b.loc
  --> D : ℝ;  D0 : D ≥ 0
  --> hD : ∀ δ > 0, ∀ᶠ (R : ℝ) in Filter.atTop, ∀ (A B : Set Space), MeasurableSet A → MeasurableSet B → (∀ y ∈ A, ∀ z ∈ B, R < ‖z - y‖) → ∀ (s : St), |∫ (z : Space) in B, q' s z| ≤ δ * ↑s.N + D * s.out A
  refine ⟨fun s => ⟨_, (a1 s).add (b1 s), by simpa only [add_mul] using (a2 s).add (b2 s)⟩, C + D, by positivity, fun δ hδ => ?_⟩
  --> δ : ℝ;  hδ : δ > 0
  --> ⊢ ∀ᶠ (R : ℝ) in Filter.atTop, ∀ (A B : Set Space), MeasurableSet A → MeasurableSet B → (∀ y ∈ A, ∀ z ∈ B, R < ‖z - y‖) → ∀ (s : St), |∫ (z : Space) in B, q s z + q' s z| ≤ δ * ↑s.N + (C + D) * s.out A
  filter_upwards [hC _ (half_pos hδ), hD _ (half_pos hδ)] with R h1 h2 A B hA hB hAB s
  --> R : ℝ
  --> h1 : ∀ (A B : Set Space), MeasurableSet A → MeasurableSet B → (∀ y ∈ A, ∀ z ∈ B, R < ‖z - y‖) → ∀ (s : St), |∫ (z : Space) in B, q s z| ≤ δ / 2 * ↑s.N + C * s.out A
  --> h2 : ∀ (A B : Set Space), MeasurableSet A → MeasurableSet B → (∀ y ∈ A, ∀ z ∈ B, R < ‖z - y‖) → ∀ (s : St), |∫ (z : Space) in B, q' s z| ≤ δ / 2 * ↑s.N + D * s.out A
  --> A B : Set Space;  hA : MeasurableSet A;  hB : MeasurableSet B;  hAB : ∀ y ∈ A, ∀ z ∈ B, R < ‖z - y‖
  --> s : St
  grw [integral_add (a1 s).1.restrict (b1 s).1.restrict, abs_add_le, h1 A B hA hB hAB s, h2 A B hA hB hAB s]
  --> ⊢ δ / 2 * ↑s.N + C * s.out A + (δ / 2 * ↑s.N + D * s.out A) ≤ δ * ↑s.N + (C + D) * s.out A
  linarith
theorem Rep.mul {q h} (c : ℝ) (a : Rep q h) : Rep (fun s z => c * q s z) fun ξ => c * h ξ := by
  rcases eq_or_ne c 0 with rfl | hc
  --> ⊢ Rep (fun s z => 0 * q s z) fun ξ => 0 * h ξ
  · simpa using Rep.zero
  --> hc : c ≠ 0
  choose v a1 a2 using a.val
  --> v : St → ℝ;  a1 : ∀ (s : St), HI (q s) (v s);  a2 : ∀ (s : St), HI (fun ξ => h ξ * s.nk ξ) (v s)
  obtain ⟨C, C0, hC⟩ := a.loc
  --> C : ℝ;  C0 : C ≥ 0
  --> hC : ∀ δ > 0, ∀ᶠ (R : ℝ) in Filter.atTop, ∀ (A B : Set Space), MeasurableSet A → MeasurableSet B → (∀ y ∈ A, ∀ z ∈ B, R < ‖z - y‖) → ∀ (s : St), |∫ (z : Space) in B, q s z| ≤ δ * ↑s.N + C * s.out A
  refine ⟨fun s => ⟨_, (a1 s).mul c, by simpa only [mul_assoc] using (a2 s).mul c⟩, |c| * C, by positivity, fun δ hδ => ?_⟩
  --> δ : ℝ;  hδ : δ > 0
  --> ⊢ ∀ᶠ (R : ℝ) in Filter.atTop, ∀ (A B : Set Space), MeasurableSet A → MeasurableSet B → (∀ y ∈ A, ∀ z ∈ B, R < ‖z - y‖) → ∀ (s : St), |∫ (z : Space) in B, c * q s z| ≤ δ * ↑s.N + |c| * C * s.out A
  filter_upwards [hC (δ / |c|) (by positivity)] with R h1 A B hA hB hAB s
  --> R : ℝ
  --> h1 : ∀ (A B : Set Space), MeasurableSet A → MeasurableSet B → (∀ y ∈ A, ∀ z ∈ B, R < ‖z - y‖) → ∀ (s : St), |∫ (z : Space) in B, q s z| ≤ δ / |c| * ↑s.N + C * s.out A
  --> A B : Set Space;  hA : MeasurableSet A;  hB : MeasurableSet B;  hAB : ∀ y ∈ A, ∀ z ∈ B, R < ‖z - y‖
  --> s : St
  grw [integral_const_mul, abs_mul, h1 A B hA hB hAB s]
  --> ⊢ |c| * (δ / |c| * ↑s.N + C * s.out A) ≤ δ * ↑s.N + |c| * C * s.out A
  apply le_of_eq; /-> ⊢ |c| * (δ / |c| * ↑s.N + C * s.out A) = δ * ↑s.N + |c| * C * s.out A -/ field_simp
theorem Rep.sum {ι : Type} (t : Finset ι) {q : ι → St → Space → ℝ} {h : ι → Space → ℝ} (a : ∀ i ∈ t, Rep (q i) (h i)) :
    Rep (fun s z => ∑ i ∈ t, q i s z) fun ξ => ∑ i ∈ t, h i ξ := by
  induction t using Finset.cons_induction with
  --> a : ∀ i ∈ ∅, Rep (q i) (h i)  ⊢ Rep (fun s z => ∑ i ∈ ∅, q i s z) fun ξ => ∑ i ∈ ∅, h i ξ
  | empty => exact Rep.zero
  --> i : ι;  hi : i ∉ t
  --> ih : (∀ i ∈ t, Rep (q i) (h i)) → Rep (fun s z => ∑ i ∈ t, q i s z) fun ξ => ∑ i ∈ t, h i ξ
  --> a : ∀ i_1 ∈ cons i t hi, Rep (q i_1) (h i_1)
  --> ⊢ Rep (fun s z => ∑ i ∈ cons i t hi, q i s z) fun ξ => ∑ i ∈ cons i t hi, h i ξ
  | cons i t hi ih => simpa only [sum_cons] using (a i (by simp)).add (ih fun j hj => a j (by simp [hj]))
theorem Rep.base (a b : Ob) : Rep (fun s z => s.g1 z a b) fun ξ => (a.f ξ * conj (b.f ξ)).re := by
  have I (s : St) (i) : Integrable (uncurry fun z x => (conj (amp s i a.f (z, x)) * amp s i b.f (z, x)).re) (volume.prod volume) :=
    intble_re ((amp_good s i a.g').cj.mul (amp_good s i b.g')).i
  have e (s : St) (z) : s.g1 z a b = ∑ i, ∫ x, (conj (amp s i a.f (z, x)) * amp s i b.f (z, x)).re := by
    have k (i x) (a : Ob) : amp s i a.f (z, x) = (ee i G0 (a.at z) s.Ψ).1 x := by
      simp only [amp, ip, sl, Complex.ofReal_mul, ← mul_assoc, integral_mul_const]; /-> ⊢ (∫ (a_1 : Space), (starRingEnd ℂ) (ctr a.f z a_1) * ↑(s.ψ (update x i a_1))) * ↑(g0 (x i)) = ↑((ee i G0 (Ob.at z a)) s.Ψ) x -/ exact mul_comm _ _
    simp only [St.g1, gam, EE_apply, map_sum, k]
    --> ⊢ ∑ x, (rp s.Ψ) ((ee x (Ob.at z a) (Ob.at z b)) s.Ψ) = ∑ x, ∫ (x_1 : Cf s.N), ((starRingEnd ℂ) (↑((ee x G0 (Ob.at z a)) s.Ψ) x_1) * ↑((ee x G0 (Ob.at z b)) s.Ψ) x_1).re
    exact sum_congr rfl fun i _ => by rw [← ee_split, rp_def, ip, int_re ((gd _).cj.mul (gd _)).i]
  simp only [e]
  --> ⊢ Rep (fun s z => ∑ i, ∫ (x : Cf s.N), ((starRingEnd ℂ) (amp s i a.f (z, x)) * amp s i b.f (z, x)).re) …
  constructor
  --> ⊢ ∀ (s : St), ∃ v, HI (fun z => …) v ∧ HI (fun ξ => … * s.nk ξ) v
  · intro s
    --> s : St
    simp only [St.nk, mul_sum]
    --> ⊢ ∃ v, … ∧ HI (fun ξ => ∑ i, … * nk1 s.ψ i ξ) v
    refine ⟨_, HI.sum _ fun i _ => ⟨(I s i).integral_prod_left, integral_integral_swap (I s i)⟩, HI.sum _ fun i _ => ?_⟩
    --> i : Fin s.N;  x✝ : i ∈ univ
    --> ⊢ HI (fun ξ => …) (∫ (y : Cf s.N) (x : Space), ((starRingEnd ℂ) (amp s i a.f (x, y)) * amp s i b.f (x, y)).re)
    have g := a.g.mul b.g.cj
    --> g : Good fun x => a.f x * (starRingEnd ℂ) (b.f x)
    obtain ⟨C, hC⟩ := g.b
    --> C : ℝ;  hC : ∀ (x : Space), ‖a.f x * (starRingEnd ℂ) (b.f x)‖ ≤ C
    have J : Integrable (uncurry fun x ξ => (a.f ξ * conj (b.f ξ)).re * ‖𝓕 (sl s.ψ i x) ξ‖ ^ 2) (volume.prod volume) :=
      (nk_prod s.cc i).bdd_mul (f := fun p : Cf s.N × Space => (a.f p.2 * conj (b.f p.2)).re) (Complex.measurable_re.comp (g.m.comp (measurable_snd (α := Cf s.N) (β := Space)))).aestronglyMeasurable
        (.of_forall fun p => (Complex.abs_re_le_norm _).trans (hC _))
    simp only [nk1, ← integral_const_mul]
    --> ⊢ HI (fun ξ => ∫ (a_1 : Cf s.N), … * ‖𝓕 (sl s.ψ i a_1) ξ‖ ^ 2) …
    refine ⟨J.integral_prod_right, (integral_integral_swap J).symm.trans (integral_congr_ae ((I s i).prod_left_ae.mono fun x hx => ?_))⟩
    --> x : Cf s.N
    --> hx : Integrable (fun x_1 => uncurry (fun z x => ((starRingEnd ℂ) (amp s i a.f (z, x)) * amp s i b.f (z, x)).re) (x_1, x)) volume
    --> ⊢ (fun x => ∫ (y : Space), (a.f y * (starRingEnd ℂ) (b.f y)).re * ‖𝓕 (sl s.ψ i x) y‖ ^ 2) x = (fun y => ∫ (x : Space), …) x
    have φ := sl_good s.cc i x
    --> φ : Good (sl s.ψ i x)
    have ga := hat_good a.g φ
    --> ga : Good fun ξ => (starRingEnd ℂ) (a.f ξ) * 𝓕 (sl s.ψ i x) ξ
    have gb := hat_good b.g φ
    --> gb : Good fun ξ => (starRingEnd ℂ) (b.f ξ) * 𝓕 (sl s.ψ i x) ξ
    have m {f : Space → ℂ} (g : Good f) : MemLp (𝓕 f) 2 := (Lp.memLp _).ae_eq (ft_L2 g)
    simp only [amp, ip_ctr (Ob.g _) φ]
    --> ⊢ … = ∫ (x_1 : Space), ((starRingEnd ℂ) (𝓕 (fun ξ => (starRingEnd ℂ) (a.f ξ) * 𝓕 (sl s.ψ i x) ξ) (-x_1)) * 𝓕 (fun ξ => (starRingEnd ℂ) (b.f ξ) * 𝓕 (sl s.ψ i x) ξ) (-x_1)).re
    rw [int_re (by exact ((m ga).star.integrable_mul (m gb)).comp_neg), planch_neg ga gb, ip, ← int_re (ga.cj.mul gb).i]
    --> ⊢ … = ∫ (x_1 : Space), ((starRingEnd ℂ) ((starRingEnd ℂ) (a.f x_1) * 𝓕 (sl s.ψ i x) x_1) * ((starRingEnd ℂ) (b.f x_1) * 𝓕 (sl s.ψ i x) x_1)).re
    refine integral_congr_ae (.of_forall fun ξ => ?_)
    --> ξ : Space  ⊢ (fun y => …) ξ = (fun x_1 => …) ξ
    simp [Complex.sq_norm, Complex.normSq_apply]; ring
  --> ⊢ ∃ C ≥ 0, ∀ δ > 0, ∀ᶠ (R : ℝ) in Filter.atTop, ∀ (A B : Set Space), MeasurableSet A → MeasurableSet B → (∀ y ∈ A, ∀ z ∈ B, R < ‖z - y‖) → ∀ (s : St), |∫ (z : Space) in B, …| ≤ δ * ↑s.N + C * s.out A
  obtain ⟨C, C0, hC⟩ := ip_local a.g'
  --> C : ℝ;  C0 : C ≥ 0
  --> hC : ∀ δ > 0, ∀ᶠ (R : ℝ) in Filter.atTop, ∀ (A B : Set Space), MeasurableSet A → MeasurableSet B → (∀ y ∈ A, ∀ z ∈ B, R < ‖z - y‖) → ∀ (φ : Space → ℂ), Good φ → ∫ (z : Space) in B, ‖ip (ctr a.f z) φ‖ ^ 2 ≤ ∫ (y : Space), (δ + C * Aᶜ.indicator 1 y) * ‖φ y‖ ^ 2
  obtain ⟨D, D0, hD⟩ := ip_local b.g'
  --> D : ℝ;  D0 : D ≥ 0
  --> hD : ∀ δ > 0, ∀ᶠ (R : ℝ) in Filter.atTop, ∀ (A B : Set Space), MeasurableSet A → MeasurableSet B → (∀ y ∈ A, ∀ z ∈ B, R < ‖z - y‖) → ∀ (φ : Space → ℂ), Good φ → ∫ (z : Space) in B, ‖ip (ctr b.f z) φ‖ ^ 2 ≤ ∫ (y : Space), (δ + D * Aᶜ.indicator 1 y) * ‖φ y‖ ^ 2
  refine ⟨C + D, by positivity, fun δ hδ => ?_⟩
  --> δ : ℝ;  hδ : δ > 0
  --> ⊢ ∀ᶠ (R : ℝ) in Filter.atTop, ∀ (A B : Set Space), MeasurableSet A → MeasurableSet B → (∀ y ∈ A, ∀ z ∈ B, R < ‖z - y‖) → ∀ (s : St), … ≤ δ * ↑s.N + (C + D) * s.out A
  filter_upwards [hC _ (half_pos hδ), hD _ (half_pos hδ)] with R h1 h2 A B hA hB hAB s
  --> R : ℝ
  --> h1 : ∀ (A B : Set Space), MeasurableSet A → MeasurableSet B → (∀ y ∈ A, ∀ z ∈ B, R < ‖z - y‖) → ∀ (φ : Space → ℂ), Good φ → ∫ (z : Space) in B, ‖ip (ctr a.f z) φ‖ ^ 2 ≤ ∫ (y : Space), (δ / 2 + C * Aᶜ.indicator 1 y) * ‖φ y‖ ^ 2
  --> h2 : ∀ (A B : Set Space), MeasurableSet A → MeasurableSet B → (∀ y ∈ A, ∀ z ∈ B, R < ‖z - y‖) → ∀ (φ : Space → ℂ), Good φ → ∫ (z : Space) in B, ‖ip (ctr b.f z) φ‖ ^ 2 ≤ ∫ (y : Space), (δ / 2 + D * Aᶜ.indicator 1 y) * ‖φ y‖ ^ 2
  --> A B : Set Space;  hA : MeasurableSet A;  hB : MeasurableSet B;  hAB : ∀ y ∈ A, ∀ z ∈ B, R < ‖z - y‖
  --> s : St
  have res {f : Space × Cf s.N → ℝ} (h : Integrable f (volume.prod volume)) : Integrable f ((volume.restrict B).prod volume) := by
    rw [Measure.restrict_prod_eq_prod_univ]; /-> ⊢ Integrable f ((volume.prod volume).restrict (B ×ˢ Set.univ)) -/ exact h.restrict
  have k (i) (a : Ob) (C) (h : ∀ φ, Good φ → ∫ z in B, ‖ip (ctr a.f z) φ‖ ^ 2 ≤ ∫ y, (δ / 2 + C * Aᶜ.indicator 1 y) * ‖φ y‖ ^ 2) :
      ∫ q, ‖amp s i a.f q‖ ^ 2 ∂(volume.restrict B).prod volume ≤ δ / 2 * 1 + C * ∫ x, Aᶜ.indicator 1 (x i) * s.ψ x ^ 2 := by
    have j := res (amp_good s i a.g').sq
    --> j : Integrable (fun x => ‖amp s i a.f x‖ ^ 2) ((volume.restrict B).prod volume)
    have v := (HI.mul (δ / 2) ⟨s.cc.sq, s.h.2.2.2⟩).add (HI.mul C ⟨s.ind_int hA i, rfl⟩)
    --> v : HI (fun z => δ / 2 * s.ψ z ^ 2 + C * (Aᶜ.indicator 1 (z i) * s.ψ z ^ 2)) (δ / 2 * 1 + C * ∫ (x : Cf s.N), Aᶜ.indicator 1 (x i) * s.ψ x ^ 2)
    simp only [← mul_assoc, ← add_mul] at v
    --> v : HI (fun z => (δ / 2 + C * Aᶜ.indicator 1 (z i)) * s.ψ z ^ 2) …
    have w := sl_weight i (V := fun y => δ / 2 + C * Aᶜ.indicator 1 y) v.1
    --> w : Integrable (fun x => ∫ (y : Space), (δ / 2 + C * Aᶜ.indicator 1 y) * ‖sl s.ψ i x y‖ ^ 2) volume ∧ ∫ (x : Cf s.N) (y : Space), (δ / 2 + C * Aᶜ.indicator 1 y) * ‖sl s.ψ i x y‖ ^ 2 = ∫ (x : Cf s.N), (δ / 2 + C * Aᶜ.indicator 1 (x i)) * s.ψ x ^ 2
    rw [integral_prod_symm _ j, ← v.2, ← w.2]
    --> ⊢ ∫ (y : Cf s.N), ∫ (x : Space) in B, ‖amp s i a.f (x, y)‖ ^ 2 ≤ ∫ (x : Cf s.N) (y : Space), (δ / 2 + C * Aᶜ.indicator 1 y) * ‖sl s.ψ i x y‖ ^ 2
    exact integral_mono j.integral_prod_right w.1 fun x => h _ (sl_good s.cc i x)
  rw [integral_finsetSum _ fun i _ => by exact (res (I s i)).integral_prod_left]
  --> ⊢ |∑ i, ∫ (a_1 : Space) in B, ∫ (x : Cf s.N), ((starRingEnd ℂ) (amp s i a.f (a_1, x)) * amp s i b.f (a_1, x)).re| ≤ δ * ↑s.N + (C + D) * s.out A
  refine (abs_sum_le_sum_abs _ _).trans ((sum_le_sum (g := fun i => δ + (C + D) * ∫ x, Aᶜ.indicator 1 (x i) * s.ψ x ^ 2) fun i _ => ?_).trans
    (by simp [sum_add_distrib, St.out, mul_sum, mul_comm δ]))
  --> i : Fin s.N;  x✝ : i ∈ univ  ⊢ |…| ≤ δ + (C + D) * ∫ (x : Cf s.N), Aᶜ.indicator 1 (x i) * s.ψ x ^ 2
  have ja := res (amp_good s i a.g').sq
  --> ja : Integrable (fun x => ‖amp s i a.f x‖ ^ 2) ((volume.restrict B).prod volume)
  have jb := res (amp_good s i b.g').sq
  --> jb : Integrable (fun x => ‖amp s i b.f x‖ ^ 2) ((volume.restrict B).prod volume)
  rw [integral_integral (res (I s i)), ← norm_eq_abs]
  --> ⊢ ‖∫ (z : Space × Cf s.N), ((starRingEnd ℂ) (amp s i a.f (z.1, z.2)) * amp s i b.f (z.1, z.2)).re ∂(volume.restrict B).prod volume‖ ≤ …
  refine (norm_integral_le_of_norm_le (ja.add jb) (.of_forall fun q => (Complex.abs_re_le_norm _).trans ?_)).trans ?_
  --> q : Space × Cf s.N
  --> ⊢ ‖(starRingEnd ℂ) (amp s i a.f (q.1, q.2)) * amp s i b.f (q.1, q.2)‖ ≤ ((fun x => ‖amp s i a.f x‖ ^ 2) + fun x => ‖amp s i b.f x‖ ^ 2) q
  · simp only [norm_mul, Complex.norm_conj, Pi.add_apply]
    --> ⊢ ‖amp s i a.f (q.1, q.2)‖ * ‖amp s i b.f (q.1, q.2)‖ ≤ ‖amp s i a.f q‖ ^ 2 + ‖amp s i b.f q‖ ^ 2
    nlinarith [sq_nonneg (‖amp s i a.f q‖ - ‖amp s i b.f q‖)]
  --> ⊢ ∫ (x : Space × Cf s.N), ((fun x => ‖amp s i a.f x‖ ^ 2) + fun x => ‖amp s i b.f x‖ ^ 2) x ∂(volume.restrict B).prod volume ≤ …
  · rw [integral_add' ja jb]; /-> ⊢ ∫ (a_1 : Space × Cf s.N), ‖amp s i a.f a_1‖ ^ 2 ∂(volume.restrict B).prod volume + ∫ (a : Space × Cf s.N), ‖amp s i b.f a‖ ^ 2 ∂(volume.restrict B).prod volume ≤ … -/ linarith [k i a C (h1 A B hA hB hAB), k i b D (h2 A B hA hB hAB)]

def sl2 (f : Cf N → ℝ) (i j : Fin N) (x : Cf N) (y : Space × Space) : ℝ := f (update (update x i y.1) j y.2) * (g0 (x i) * g0 (x j))
theorem sw2_mp {i j : Fin N} (h : i ≠ j) :
    MeasurePreserving fun p : Cf N × Space × Space => (update (update p.1 i p.2.1) j p.2.2, p.1 i, p.1 j) := by
  have A := volume_preserving_prodAssoc (α₁ := Cf N) (β₁ := Space) (γ₁ := Space)
  --> A : MeasurePreserving (⇑MeasurableEquiv.prodAssoc) volume volume
  have m (i) : MeasurePreserving fun p : Cf N × Space × Space => (update p.1 i p.2.1, p.2.2, p.1 i) :=
    ((MeasurePreserving.id volume).prod Measure.measurePreserving_swap).comp (A.comp (((sw_mp i).prod (.id volume)).comp A.symm))
  simpa only [comp_def, update_of_ne h.symm] using (m j).comp (m i)

theorem lift2 (s : St) (S : Finset ℕ) (H : ℕ → ℕ) (h : ℕ → Ix → Ix → Ix → Ix → ℝ) (o : ℕ → Ix → Ob) {w : Space → ℝ}
    (hw : ∀ i j, Integrable fun x => w (x i - x j) * s.ψ x ^ 2)
    (hP : ∀ Φ : Space × Space → ℝ, Continuous Φ → HasCompactSupport Φ →
      ∑ t ∈ S, ∫ z, Qc (H t) (h t) (fun a c => ip (pr (o t a).f (o t c).f z) fun y => Φ y) ≤ ∫ y, w (y.2 - y.1) * Φ y ^ 2) :
    ∃ v, HI (fun z => ∑ t ∈ S, ∑ a ∈ Os (H t), ∑ c ∈ Os (H t), ∑ d ∈ Os (H t), ∑ e ∈ Os (H t), h t a c d e * s.g2 z (o t a) (o t c) (o t d) (o t e)) v ∧
      v ≤ ∑ j, ∑ i ∈ Iio j, ∫ x, w (x j - x i) * s.ψ x ^ 2 := by
  let X (i j) (a c : Ob) (z x) := ip (pr a.f c.f z) fun y => sl2 s.ψ i j x y
  have eX {i j} (hij : i ≠ j) (a c : Ob) (z) : X i j a c z = (ee i G0 (a.at z) (ee j G0 (c.at z) s.Ψ)).1 := by
    funext x; rw [ee_two hij, mul_comm, ← integral_mul_const]
    --> x : Cf s.N
    --> ⊢ X i j a c z x = ∫ (a_1 : Space × Space), (starRingEnd ℂ) (↑(Ob.at z a) a_1.1) * (starRingEnd ℂ) (↑(Ob.at z c) a_1.2) * ↑s.Ψ (update (update x i a_1.1) j a_1.2) * (↑G0 (x i) * ↑G0 (x j))
    exact integral_congr_ae (.of_forall fun y => by simp [pr, sl2, Ob.at, St.Ψ, G0, mul_assoc])
  have eI {i j} (hij : i ≠ j) (a c d e : Ob) (z) : (ip (X i j a c z) (X i j d e z)).re = rp s.Ψ (ee i (a.at z) (d.at z) (ee j (c.at z) (e.at z) s.Ψ)) := by
    rw [eX hij, eX hij, ← rp_def, ee_split, ee_comm hij, ee_split, ee_comm hij]
  have gX {i j} (hij : i ≠ j) (a c : Ob) : Good fun q : Space × Cf s.N => X i j a c q.1 q.2 := by
    obtain ⟨C, hC⟩ := c.g'.b
    --> C : ℝ;  hC : ∀ (x : Space), ‖𝓕 c.f x‖ ≤ C
    refine ker_lift (κ := pr a.f c.f) (F := fun p => sl2 s.ψ i j p.1 p.2) ((a.g'.m.comp (measurable_fst.sub measurable_snd.fst)).mul (c.g'.m.comp (measurable_fst.sub measurable_snd.snd)))
      (C := (∫ y, ‖𝓕 a.f y‖) * ∫ y, ‖𝓕 c.f y‖) (fun z => ⟨((ctr_good a.g' z).prod (ctr_good c.g' z)).i.norm, ?_⟩) (a.g'.i.norm.mul_const C) Prod.fst
      (fun z y => norm_mul_le_of_le le_rfl (hC _)) ?_
    --> z : Space
    --> ⊢ ∫ (x : Space × Space), (fun y => ‖pr a.f c.f z y‖) x = (∫ (y : Space), ‖𝓕 a.f y‖) * ∫ (y : Space), ‖𝓕 c.f y‖
    · rw [← (ctr_norm a.g' z).2, ← (ctr_norm c.g' z).2, ← integral_prod_mul]; simp only [pr, norm_mul]; /-> ⊢ ∫ (x : Space × Space), ‖ctr a.f z x.1‖ * ‖ctr c.f z x.2‖ = ∫ (z_1 : Space × Space), ‖ctr a.f z z_1.1‖ * ‖ctr c.f z z_1.2‖ ∂volume.prod volume -/ rfl
    --> ⊢ Good fun p => ↑(sl2 s.ψ i j p.1 p.2)
    · simp only [sl2, Complex.ofReal_mul]; /-> ⊢ Good fun p => ↑(s.ψ (update (update p.1 i p.2.1) j p.2.2)) * (↑(g0 (p.1 i)) * ↑(g0 (p.1 j))) -/ exact (s.cc.good.prod ((gd G0).prod (gd G0))).comp (sw2_mp hij)
  let f (j i t z x) := Qc (H t) (h t) fun a c => X i j (o t a) (o t c) z x
  have fi (j i) (hij : i ∈ Iio j) (t) : Integrable (uncurry (f j i t)) (volume.prod volume) :=
    (Qc_int (H t) (h t) (X := fun a c (q : Space × Cf s.N) => X i j (o t a) (o t c) q.1 q.2)
      fun a c d e => ((gX (mem_Iio.1 hij).ne _ _).cj.mul (gX (mem_Iio.1 hij).ne _ _)).i).1
  refine ⟨∑ j, ∑ i ∈ Iio j, ∑ t ∈ S, ∫ x, ∫ z, f j i t z x, ?_, sum_le_sum fun j _ => sum_le_sum fun i hi => ?_⟩
  --> ⊢ HI … (∑ j, ∑ i < j, ∑ t ∈ S, ∫ (x : Cf s.N) (z : Space), f j i t z x)
  · have := HI.sum univ fun j _ => HI.sum (Iio j) fun i hi => HI.sum S (f := fun t z => ∫ x, f j i t z x) fun t _ => ⟨(fi j i hi t).integral_prod_left, integral_integral_swap (fi j i hi t)⟩
    --> this : HI (fun z => ∑ a, ∑ a_1 < a, ∑ a_2 ∈ S, ∫ (x : Cf s.N), f a a_1 a_2 z x) (∑ a, ∑ a_1 < a, ∑ a_2 ∈ S, ∫ (y : Cf s.N) (x : Space), f a a_1 a_2 x y)
    refine (congrArg (HI · _) (funext fun z => ?_)).mp this
    --> z : Space  ⊢ ∑ a, ∑ a_1 < a, ∑ a_2 ∈ S, ∫ (x : Cf s.N), f a a_1 a_2 z x = …
    have g (a c d e) : s.g2 z a c d e = ∑ p ∈ univ.sigma fun j => Iio j, ((ip (X p.2 p.1 a c z) (X p.2 p.1 d e z)).re + (ip (X p.2 p.1 c a z) (X p.2 p.1 e d z)).re) := by
      simp only [St.g2, Gam, map_sum]
      --> ⊢ ∑ x, ∑ x_1, (rp s.Ψ) (if x = x_1 then 0 else (ee x (Ob.at z a) (Ob.at z d)) ((ee x_1 (Ob.at z c) (Ob.at z e)) s.Ψ)) = …
      rw [sum_pairs, sum_sigma]; simp only [if_true, map_zero, sum_const_zero, zero_add]
      --> ⊢ ∑ i, ∑ j < i, ((rp s.Ψ) (if i = j then 0 else (ee i (Ob.at z a) (Ob.at z d)) ((ee j (Ob.at z c) (Ob.at z e)) s.Ψ)) + (rp s.Ψ) (if j = i then 0 else (ee j (Ob.at z a) (Ob.at z d)) ((ee i (Ob.at z c) (Ob.at z e)) s.Ψ))) = ∑ x, ∑ x_1 < x, ((ip (X x_1 x a c z) (X x_1 x d e z)).re + (ip (X x_1 x c a z) (X x_1 x e d z)).re)
      refine sum_congr rfl fun j _ => sum_congr rfl fun i hi => ?_
      --> j : Fin s.N;  x✝ : j ∈ univ;  i : Fin s.N;  hi : i ∈ Iio j
      --> ⊢ … + (rp s.Ψ) (if i = j then 0 else (ee i (Ob.at z a) (Ob.at z d)) ((ee j (Ob.at z c) (Ob.at z e)) s.Ψ)) = (ip (X i j a c z) (X i j d e z)).re + (ip (X i j c a z) (X i j e d z)).re
      have hij := (mem_Iio.1 hi).ne
      --> hij : i ≠ j
      rw [eI hij, eI hij, if_neg hij, if_neg hij.symm, ee_comm hij.symm, add_comm]
    rw [sum_sigma' univ]
    --> ⊢ ∑ x ∈ univ.sigma Iio, ∑ a ∈ S, ∫ (x_1 : Cf s.N), f x.fst x.snd a z x_1 = …
    simp only [g, mul_sum, sum_comm (t := univ.sigma fun j : Fin s.N => Iio j)]
    --> ⊢ … = ∑ y ∈ univ.sigma fun j => Iio j, ∑ x ∈ S, ∑ x_1 ∈ Os (H x), ∑ x_2 ∈ Os (H x), ∑ x_3 ∈ Os (H x), ∑ x_4 ∈ Os (H x), h x x_1 x_2 x_3 x_4 * ((ip (X y.snd y.fst (o x x_1) (o x x_2) z) (X y.snd y.fst (o x x_3) (o x x_4) z)).re + (ip (X y.snd y.fst (o x x_2) (o x x_1) z) (X y.snd y.fst (o x x_4) (o x x_3) z)).re)
    refine sum_congr rfl fun p hp => sum_congr rfl fun t _ => (Qc_int (H t) (h t) (X := fun a c => X p.2 p.1 (o t a) (o t c) z) fun a c d e => ?_).2
    --> p : (_ : Fin s.N) × Fin s.N;  hp : p ∈ univ.sigma fun j => Iio j;  t : ℕ;  x✝ : t ∈ S;  a c d e : Ix
    --> ⊢ Integrable (fun z_1 => (starRingEnd ℂ) (X p.snd p.fst (o t a) (o t c) z z_1) * X p.snd p.fst (o t d) (o t e) z z_1) volume
    simp only [eX (mem_Iio.1 (mem_sigma.1 hp).2).ne]; /-> ⊢ Integrable (fun z_1 => (starRingEnd ℂ) (↑((ee p.snd G0 (Ob.at z (o t a))) ((ee p.fst G0 (Ob.at z (o t c))) s.Ψ)) z_1) * ↑((ee p.snd G0 (Ob.at z (o t d))) ((ee p.fst G0 (Ob.at z (o t e))) s.Ψ)) z_1) volume -/ exact ((gd _).cj.mul (gd _)).i
  --> j : Fin s.N;  x✝ : j ∈ univ;  i : Fin s.N;  hi : i ∈ Iio j
  --> ⊢ ∑ t ∈ S, ∫ (x : Cf s.N) (z : Space), f j i t z x ≤ ∫ (x : Cf s.N), w (x j - x i) * s.ψ x ^ 2
  have hij := (mem_Iio.1 hi).ne
  --> hij : i ≠ j
  have i1 := (hw j i).mul_prod (g0_int.mul_prod g0_int)
  --> i1 : Integrable (fun z => w (z.1 j - z.1 i) * s.ψ z.1 ^ 2 * (g0 z.2.1 ^ 2 * g0 z.2.2 ^ 2)) (volume.prod (volume.prod volume))
  have i2 := (sw2_mp hij).integrable_comp_of_integrable i1
  --> i2 : Integrable ((fun z => w (z.1 j - z.1 i) * s.ψ z.1 ^ 2 * (g0 z.2.1 ^ 2 * g0 z.2.2 ^ 2)) ∘ fun p => (update (update p.1 i p.2.1) j p.2.2, p.1 i, p.1 j)) volume
  have e := (integral_prod _ i2).symm.trans ((int_comp (sw2_mp hij) i1).trans
    (integral_prod_mul (fun x => w (x j - x i) * s.ψ x ^ 2) fun y : Space × Space => g0 y.1 ^ 2 * g0 y.2 ^ 2))
  --> e : ∫ (x : Cf s.N) (y : Space × Space), ((fun z => w (z.1 j - z.1 i) * s.ψ z.1 ^ 2 * (g0 z.2.1 ^ 2 * g0 z.2.2 ^ 2)) ∘ fun p => (update (update p.1 i p.2.1) j p.2.2, p.1 i, p.1 j)) (x, y) = (∫ (x : Cf s.N), w (x j - x i) * s.ψ x ^ 2 ∂volume) * ∫ (y : Space × Space), g0 y.1 ^ 2 * g0 y.2 ^ 2 ∂volume
  have e1 : ∫ y : Space × Space, g0 y.1 ^ 2 * g0 y.2 ^ 2 = 1 := (integral_prod_mul (fun x => g0 x ^ 2) fun x => g0 x ^ 2).trans (by simp [g0_sq])
  rw [e1, mul_one] at e
  --> e : … = ∫ (x : Cf s.N), w (x j - x i) * s.ψ x ^ 2 ∂volume
  refine (HI.sum S fun t _ => ⟨(fi j i hi t).integral_prod_right, rfl⟩).le ⟨i2.integral_prod_left, e⟩ fun x => ?_
  --> x : Cf s.N
  --> ⊢ ∑ a ∈ S, ∫ (x_1 : Space), uncurry (f j i a) (x_1, x) ≤ ∫ (y : Space × Space), ((fun z => w (z.1 j - z.1 i) * s.ψ z.1 ^ 2 * (g0 z.2.1 ^ 2 * g0 z.2.2 ^ 2)) ∘ fun p => (update (update p.1 i p.2.1) j p.2.2, p.1 i, p.1 j)) (x, y)
  have c : Cc (sl2 s.ψ i j x) := s.cc.slice (fun y : Space × Space => update (update x i y.1) j y.2) (fun x => (x i, x j)) (by fun_prop) (by fun_prop) (by simp [hij]) _
  exact (hP _ c.c c.s).trans_eq (integral_congr_ae (.of_forall fun y => by simp [sl2, hij]; /-> y : Space × Space  ⊢ w (y.2 - y.1) * (s.ψ (update (update x i y.1) j y.2) * (g0 (x i) * g0 (x j))) ^ 2 = w (y.2 - y.1) * s.ψ (update (update x i y.1) j y.2) ^ 2 * (g0 (x i) ^ 2 * g0 (x j) ^ 2) -/ ring))
end EG
end

/-! The definitions of numerics.py, for any one family `F` or block `B`. Written by text.py. -/
noncomputable section
namespace EG
structure Fam where
  (H R R1 nb : ℕ) (b bx : ℝ) (L : ℕ → ℕ) (nu : ℕ → ℝ) (cm : ℕ → ℕ → ℕ → ℕ → ℕ → ℕ → ℝ) (lamm : ℕ → ℕ → ℝ)
  (beta Lc : ℕ → ℕ → ℕ → ℝ) (hf unB : ℕ → ℕ → ℕ) (wB idx : ℕ → ℕ → ℕ → ℕ → ℕ)
structure Blk where
  (n ns nT : ℕ) (c0 c1 : ℝ) (D : ℕ → ℕ) (e T wt : ℕ → ℝ) (P : ℕ → ℕ → ℕ → ℕ → ℝ)
def psd … (left out)
def pp (k : ℕ) (L : ℕ) (i1 : ℕ) (j1 : ℕ) (i2 : ℕ) (j2 : ℕ) : ℕ := ((if (k = (0 : ℕ)) then (i1 + i2) else ((i1 + j2) + L)))
def qq (k : ℕ) (L : ℕ) (i1 : ℕ) (j1 : ℕ) (i2 : ℕ) (j2 : ℕ) : ℕ := ((if (k = (0 : ℕ)) then ((j1 + j2) + L) else (j1 + i2)))
def less (a : ℕ) (b : ℕ) : ℕ := ((if (a < b) then (2 : ℕ) else (if (a = b) then (1 : ℕ) else (0 : ℕ))))
def Fam.c (F : Fam) (r : ℕ) (i1 : ℕ) (j1 : ℕ) (i2 : ℕ) (j2 : ℕ) (i3 : ℕ) (j3 : ℕ) : ℝ := ((if ((((i1 + j2) + j3) + (F.L r)) = ((j1 + i2) + i3)) then (if (r < F.R1) then (F.cm r i1 j1 i2 j2 i3) else (((F.cm r i1 j1 i2 j2 i3) + (F.cm r j1 i1 j2 i2 j3)) / (2 : ℝ))) else (0 : ℝ)))
def Fam.lam (F : Fam) (r : ℕ) (i : ℕ) (j : ℕ) : ℝ := ((if (i = (j + (F.L r))) then (F.lamm r j) else (0 : ℝ)))
def Fam.bb (F : Fam) (k : ℕ) : ℝ := ((if (k = (0 : ℕ)) then F.b else F.bx))
def Fam.S (F : Fam) (i : ℕ) (j : ℕ) (k : ℕ) (l : ℕ) : ℝ := ((Sg (F.b + F.b) i j k l))
def Fam.xs (F : Fam) (k : ℕ) (r : ℕ) (i : ℕ) (j : ℕ) (i1 : ℕ) (j1 : ℕ) (i2 : ℕ) (j2 : ℕ) : ℝ := ((if (k = (0 : ℕ)) then (F.c r i j i1 j1 i2 j2) else (if (k = (2 : ℕ)) then (F.c r i1 j1 i j i2 j2) else (F.c r i1 j1 i2 j2 i j))))
def Fam.ys (F : Fam) (k : ℕ) (r : ℕ) (i : ℕ) (j : ℕ) (i1 : ℕ) (j1 : ℕ) (i2 : ℕ) (j2 : ℕ) : ℝ := ((if (k = (0 : ℕ)) then (F.c r i j i1 j1 i2 j2) else (if (k = (2 : ℕ)) then (-(F.c r i1 j1 i j i2 j2)) else (((F.nu r) * (F.c r i1 j1 i2 j2 i j)) - ((if (k = (1 : ℕ)) then ((2 : ℝ)) else (1 : ℝ)) * (F.c r i1 j1 i j i2 j2))))))
def Fam.oi (F : Fam) (k : ℕ) (i1 : ℕ) (j1 : ℕ) (i2 : ℕ) (j2 : ℕ) (r : ℕ) : ℕ := (((pp k (F.L r) i1 j1 i2 j2) - (qq k (F.L r) i1 j1 i2 j2)))
def Fam.oj (F : Fam) (k : ℕ) (i1 : ℕ) (j1 : ℕ) (i2 : ℕ) (j2 : ℕ) (r : ℕ) : ℕ := (((qq k (F.L r) i1 j1 i2 j2) - (pp k (F.L r) i1 j1 i2 j2)))
def Fam.cnt (F : Fam) (k : ℕ) (i1 : ℕ) (j1 : ℕ) (i2 : ℕ) (j2 : ℕ) (r : ℕ) : ℕ := (((F.H - (F.oi k i1 j1 i2 j2 r)) - (F.oj k i1 j1 i2 j2 r)))
def Fam.X (F : Fam) (k : ℕ) (i1 : ℕ) (j1 : ℕ) (i2 : ℕ) (j2 : ℕ) (r : ℕ) (n : ℕ) : ℝ := ((if (n < (F.cnt k i1 j1 i2 j2 r)) then (F.xs k r (n + (F.oi k i1 j1 i2 j2 r)) (n + (F.oj k i1 j1 i2 j2 r)) i1 j1 i2 j2) else (0 : ℝ)))
def Fam.Y (F : Fam) (k : ℕ) (i1 : ℕ) (j1 : ℕ) (i2 : ℕ) (j2 : ℕ) (r : ℕ) (n : ℕ) : ℝ := (let i : ℕ := (F.oi k i1 j1 i2 j2 r); let j : ℕ := (F.oj k i1 j1 i2 j2 r); (if (n < (F.cnt k i1 j1 i2 j2 r)) then (∑ m ∈ Finset.range (F.cnt k i1 j1 i2 j2 r), ((F.S (n + i) (n + j) (m + i) (m + j)) * (F.ys k r (m + i) (m + j) i1 j1 i2 j2))) else (0 : ℝ)))
def Fam.con (F : Fam) (k : ℕ) (i1 : ℕ) (j1 : ℕ) (i2 : ℕ) (j2 : ℕ) (i3 : ℕ) (j3 : ℕ) (i4 : ℕ) (j4 : ℕ) : ℝ := ((if (((pp k (0 : ℕ) i1 j1 i2 j2) + (qq k (0 : ℕ) i3 j3 i4 j4)) = ((qq k (0 : ℕ) i1 j1 i2 j2) + (pp k (0 : ℕ) i3 j3 i4 j4))) then (∑ r ∈ Finset.range F.R, (∑ n ∈ Finset.range (F.cnt k i1 j1 i2 j2 r), ((F.X k i1 j1 i2 j2 r n) * (F.Y k i3 j3 i4 j4 r n)))) else (0 : ℝ)))
def Fam.h2 (F : Fam) (i1 : ℕ) (j1 : ℕ) (i2 : ℕ) (j2 : ℕ) (i3 : ℕ) (j3 : ℕ) (i4 : ℕ) (j4 : ℕ) : ℝ := (((((F.con (0 : ℕ) i1 j1 i2 j2 i3 j3 i4 j4) + (F.con (1 : ℕ) i1 j1 i3 j3 i4 j4 i2 j2)) + (F.con (2 : ℕ) i1 j1 i4 j4 i3 j3 i2 j2)) + ((2 : ℝ) * (∑ r ∈ Finset.range F.R, ((F.lam r i2 j2) * (F.c r i1 j1 i3 j3 i4 j4))))))
def Fam.cp (F : Fam) (first : ℕ) (count : ℕ) (k : ℕ) (i1 : ℕ) (j1 : ℕ) (i2 : ℕ) (j2 : ℕ) (i3 : ℕ) (j3 : ℕ) (i4 : ℕ) (j4 : ℕ) : ℝ := ((if (((pp k (0 : ℕ) i1 j1 i2 j2) + (qq k (0 : ℕ) i3 j3 i4 j4)) = ((qq k (0 : ℕ) i1 j1 i2 j2) + (pp k (0 : ℕ) i3 j3 i4 j4))) then (∑ r ∈ Finset.range count, (∑ n ∈ Finset.range (F.cnt k i1 j1 i2 j2 (first + r)), ((F.X k i1 j1 i2 j2 (first + r) n) * (F.Y k i3 j3 i4 j4 (first + r) n)))) else (0 : ℝ)))
def Fam.both (F : Fam) (k : ℕ) (i1 : ℕ) (j1 : ℕ) (i2 : ℕ) (j2 : ℕ) (i3 : ℕ) (j3 : ℕ) (i4 : ℕ) (j4 : ℕ) : ℝ := ((((F.cp (0 : ℕ) F.R1 k i1 j1 i2 j2 i3 j3 i4 j4) + (F.cp (0 : ℕ) F.R1 k j1 i1 j2 i2 j3 i3 j4 i4)) + ((2 : ℝ) * (F.cp F.R1 (F.R - F.R1) k i1 j1 i2 j2 i3 j3 i4 j4))))
def Fam.lin (F : Fam) (i1 : ℕ) (j1 : ℕ) (i2 : ℕ) (j2 : ℕ) (i3 : ℕ) (j3 : ℕ) (i4 : ℕ) (j4 : ℕ) : ℝ := ((if ((∑ r ∈ Finset.range F.R, (if (i2 = (j2 + (F.L r))) then (1 : ℕ) else (0 : ℕ))) = (0 : ℕ)) then (0 : ℝ) else (∑ r ∈ Finset.range F.R, ((F.lam r i2 j2) * (F.c r i1 j1 i3 j3 i4 j4)))))
def Fam.h2s (F : Fam) (i1 : ℕ) (j1 : ℕ) (i2 : ℕ) (j2 : ℕ) (i3 : ℕ) (j3 : ℕ) (i4 : ℕ) (j4 : ℕ) : ℝ := ((((F.both (1 : ℕ) i1 j1 i3 j3 i4 j4 i2 j2) + (F.both (1 : ℕ) i3 j3 i1 j1 i2 j2 i4 j4)) + ((2 : ℝ) * ((((((F.lin i1 j1 i2 j2 i3 j3 i4 j4) + (F.lin i3 j3 i4 j4 i1 j1 i2 j2)) + (F.lin j1 i1 j2 i2 j3 i3 j4 i4)) + (F.lin j3 i3 j4 i4 j1 i1 j2 i2)) + (F.both (0 : ℕ) i1 j1 i2 j2 i3 j3 i4 j4)) + (F.both (2 : ℕ) i1 j1 i4 j4 i3 j3 i2 j2)))))
def Fam.h2f (F : Fam) (i1 : ℕ) (j1 : ℕ) (i2 : ℕ) (j2 : ℕ) (i3 : ℕ) (j3 : ℕ) (i4 : ℕ) (j4 : ℕ) : ℝ := ((((Nat.cast ((F.wB j1 j2 i3 i4) * (less (min (i1 + i2) (j3 + j4)) (min (j1 + j2) (i3 + i4)))) : ℝ) / (8 : ℝ)) * ((F.h2s i1 j1 i2 j2 i3 j3 i4 j4) + (F.h2s i2 j2 i1 j1 i4 j4 i3 j3))))
def Fam.h2x (F : Fam) (j1 : ℕ) (j2 : ℕ) (i3 : ℕ) (i4 : ℕ) (j3 : ℕ) (j4 : ℕ) (i1 : ℕ) : ℝ := ((if ((((i1 + j3) + j4) ≤ (((j1 + j2) + i3) + i4)) ∧ (((((j1 + j2) + i3) + i4) < (((i1 + j3) + j4) + F.H)) ∧ ((min ((((j1 + j2) + i3) + i4) - (j3 + j4)) (j3 + j4)) ≤ (min (j1 + j2) (i3 + i4))))) then (F.h2f i1 j1 ((((j1 + j2) + i3) + i4) - ((i1 + j3) + j4)) j2 i3 j3 i4 j4) else (0 : ℝ)))
def Fam.h2t (F : Fam) (z : ℕ) (j3 : ℕ) (j4 : ℕ) (i1 : ℕ) : ℝ := ((F.h2x (F.unB z (0 : ℕ)) (F.unB z (1 : ℕ)) (F.unB z (2 : ℕ)) (F.unB z (3 : ℕ)) j3 j4 i1))
def Fam.At (F : Fam) (z : ℕ) (m : ℕ) (n : ℕ) : ℝ := (let J : ℕ := ((((F.unB z (0 : ℕ)) + (F.unB z (1 : ℕ))) + (F.unB z (2 : ℕ))) + (F.unB z (3 : ℕ))); let top : ℕ := (min ((F.unB z (0 : ℕ)) + (F.unB z (1 : ℕ))) ((F.unB z (2 : ℕ)) + (F.unB z (3 : ℕ)))); (∑ x ∈ Finset.range F.H, (∑ y ∈ Finset.range F.H, (if (((n ≤ (x + y)) ∧ (((m + x) + y) ≤ J)) ∧ ((min (J - (x + y)) (x + y)) ≤ top)) then ((kr x y n) * (∑ w ∈ Finset.range ((min F.H ((J + (1 : ℕ)) - (x + y))) - ((J + (1 : ℕ)) - ((x + y) + F.H))), ((kr (w + ((J + (1 : ℕ)) - ((x + y) + F.H))) ((J - (x + y)) - (w + ((J + (1 : ℕ)) - ((x + y) + F.H)))) m) * (F.h2t z x y (w + ((J + (1 : ℕ)) - ((x + y) + F.H))))))) else (0 : ℝ)))))
def Fam.Au (F : Fam) (m : ℕ) (n : ℕ) (z : ℕ) : ℝ := ((F.At z m n))
def Fam.KA (F : Fam) (j1 : ℕ) (j2 : ℕ) (i3 : ℕ) (i4 : ℕ) (m1 : ℕ) (n2 : ℕ) (m : ℕ) : ℝ := ((if ((F.wB j1 j2 i3 i4) = (0 : ℕ)) then (0 : ℝ) else ((kr j1 j2 m) * (F.Au m1 n2 (F.idx j1 j2 i3 i4)))))
def Fam.Wt (F : Fam) (m1 : ℕ) (n2 : ℕ) (m : ℕ) (n : ℕ) (l : ℕ) : ℝ := (let J : ℕ := (l + ((((m1 + m) + n) + n2) / (2 : ℕ))); (if ((((((m1 + m) + n) + n2) % (2 : ℕ)) = (0 : ℕ)) ∧ (J < (((4 : ℕ) * F.H) - (3 : ℕ)))) then (∑ x ∈ Finset.range F.H, (∑ y ∈ Finset.range F.H, (if ((n ≤ (x + y)) ∧ (((m + x) + y) ≤ J)) then ((kr x y n) * (∑ w ∈ Finset.range ((min F.H ((J + (1 : ℕ)) - (x + y))) - ((J + (1 : ℕ)) - ((x + y) + F.H))), (F.KA (w + ((J + (1 : ℕ)) - ((x + y) + F.H))) ((J - (x + y)) - (w + ((J + (1 : ℕ)) - ((x + y) + F.H)))) x y m1 n2 m))) else (0 : ℝ)))) else (0 : ℝ)))
def Fam.am (F : Fam) (k : ℕ) (p : ℕ) : ℕ := ((((2 : ℕ) * (F.hf k p)) + (k / (2 : ℕ))))
def Fam.WL (F : Fam) (k : ℕ) (q : ℕ) (i : ℕ) (j : ℕ) (l : ℕ) : ℝ := (let sign : ℝ := ((-(1 : ℝ)) ^ k); (∑ r ∈ Finset.range ((((2 : ℕ) * F.H) - (1 : ℕ)) - (F.am k q)), ((F.Lc k q r) * ((F.Wt i r j (r + (F.am k q)) l) + (sign * (F.Wt i (r + (F.am k q)) j r l))))))
def Fam.WLt (F : Fam) (k : ℕ) (m : ℕ) (r : ℕ) (q : ℕ) (l : ℕ) : ℝ := ((if (r < ((((2 : ℕ) * F.H) - (1 : ℕ)) - (((2 : ℕ) * m) + (k / (2 : ℕ))))) then ((F.WL k q (r + (((2 : ℕ) * m) + (k / (2 : ℕ)))) r l) + (((-(1 : ℝ)) ^ k) * (F.WL k q r (r + (((2 : ℕ) * m) + (k / (2 : ℕ)))) l))) else (0 : ℝ)))
def Fam.LWL (F : Fam) (k : ℕ) (p : ℕ) (q : ℕ) (l : ℕ) : ℝ := ((∑ r ∈ Finset.range ((((2 : ℕ) * F.H) - (1 : ℕ)) - (F.am k p)), ((F.Lc k p r) * (F.WLt k (F.hf k p) r q l))))
def Fam.ov (F : Fam) (r : ℕ) (i : ℕ) (j : ℕ) : ℝ := ((∑ k ∈ Finset.range (2 : ℕ), (∑ n ∈ Finset.range F.nb, ((F.beta r k n) * (Sg (F.b + (F.bb k)) i j (n + (F.L r)) n)))))
def Fam.h1 (F : Fam) (i1 : ℕ) (j1 : ℕ) (i2 : ℕ) (j2 : ℕ) : ℝ := ((((∑ i ∈ Finset.range F.H, (∑ j ∈ Finset.range F.H, (∑ k ∈ Finset.range F.H, (∑ l ∈ Finset.range F.H, (if ((j + k) = (i + l)) then ((F.S i j k l) * (F.con (3 : ℕ) i1 j1 i j i2 j2 k l)) else (0 : ℝ)))))) + ((2 : ℝ) * (∑ r ∈ Finset.range F.R, (∑ i ∈ Finset.range F.H, (∑ j ∈ Finset.range F.H, ((((F.nu r) * (F.c r i1 j1 i2 j2 i j)) - (F.c r i1 j1 i j i2 j2)) * (F.ov r i j))))))) + (∑ r ∈ Finset.range F.R, ((F.lam r i1 j1) * (F.lam r i2 j2)))))
def Fam.oc (F : Fam) (k : ℕ) (l : ℕ) : ℝ := (((if (k = (0 : ℕ)) then (∑ i1 ∈ Finset.range F.H, (∑ j1 ∈ Finset.range F.H, (∑ i2 ∈ Finset.range F.H, (∑ j2 ∈ Finset.range F.H, (if ((i1 + j2) = l) then (F.h1 i1 j1 i2 j2) else (0 : ℝ)))))) else (0 : ℝ)) + ((2 : ℝ) * (∑ r ∈ Finset.range F.R, (∑ i ∈ Finset.range F.H, (∑ j ∈ Finset.range F.H, (∑ n ∈ Finset.range F.nb, (if ((i + n) = l) then ((F.lam r i j) * (F.beta r k n)) else (0 : ℝ)))))))))
def Fam.cst (F : Fam) : ℝ := (∑ r ∈ Finset.range F.R, (∑ k ∈ Finset.range (2 : ℕ), (∑ n ∈ Finset.range F.nb, (∑ u ∈ Finset.range (2 : ℕ), (∑ m ∈ Finset.range F.nb, (((F.beta r k n) * (F.beta r u m)) * ((F.nu r) * (Sg ((F.bb k) + (F.bb u)) (n + (F.L r)) n (m + (F.L r)) m))))))))
def Blk.d0 (B : Blk) (s : ℕ) (p : ℕ) (q : ℕ) (l : ℕ) : ℝ := ((if (l < (B.D s)) then (if (q < p) then ((B.P s p q l) + (B.P s q p l)) else (if (q = p) then (B.P s p p l) else (0 : ℝ))) else (0 : ℝ)))
def Blk.w2 (B : Blk) (p : ℕ) : ℝ := (((B.wt p) ^ (2 : ℕ)))
def Blk.fr (B : Blk) (s : ℕ) (p : ℕ) (l : ℕ) (m : ℕ) : ℝ := ((if ((l < (B.D s)) ∧ (m < (B.D s))) then ((B.w2 p) * (∑ q ∈ Finset.range (p + (1 : ℕ)), (((B.w2 q) * (B.d0 s p q l)) * (B.d0 s p q m)))) else (0 : ℝ)))
def Blk.frs (B : Blk) (s : ℕ) (l : ℕ) (m : ℕ) : ℝ := ((∑ p ∈ Finset.range B.n, (B.fr s p l m)))
def Blk.co (B : Blk) (s : ℕ) (l : ℕ) (a : ℕ) : ℝ := ((((Nat.cast (Nat.choose (4 : ℕ) a) : ℝ) * ((-(B.e s)) ^ ((4 : ℕ) - a))) * (Nat.cast (∏ i ∈ Finset.range a, ((l + (1 : ℕ)) + i)) : ℝ)))
def Blk.fc (B : Blk) (s : ℕ) (j : ℕ) : ℝ := ((∑ l ∈ Finset.range (B.D s), (∑ m ∈ Finset.range (B.D s), (if ((l + m) = j) then (∑ a ∈ Finset.range (5 : ℕ), (∑ b ∈ Finset.range (5 : ℕ), (((B.co s l a) * (B.co s m b)) * (B.frs s (l + a) (m + b))))) else (0 : ℝ)))))
def Blk.pw (B : Blk) (i : ℕ) (j : ℕ) : ℝ := (((B.T i) ^ j))
def Blk.bin (B : Blk) (j : ℕ) (r : ℕ) : ℝ := ((Nat.cast (Nat.choose j r) : ℝ))
def Blk.err (B : Blk) (i : ℕ) : ℝ := ((((((B.T (i + (1 : ℕ))) - (B.T i)) ^ (4 : ℕ)) / (288 : ℝ)) * (∑ s ∈ Finset.range B.ns, ((Real.exp ((-(B.e s)) * (B.T i))) * (Real.sqrt (∑ r ∈ Finset.range ((2 : ℕ) * (B.D s)), ((|(∑ j ∈ Finset.range ((2 : ℕ) * (B.D s)), (((B.fc s j) * (B.bin j r)) * (B.pw i (j - r))))|) * (((B.T (i + (1 : ℕ))) - (B.T i)) ^ r))))))))
def Blk.bf (B : Blk) (i : ℕ) (u : ℕ) (s : ℕ) (l : ℕ) : ℝ := (((Real.exp ((-(B.e s)) * (B.T i))) * (((B.T i) ^ l) + ((((B.T ((i + ((2 : ℕ) * u)) - (1 : ℕ))) - (B.T i)) / (3 : ℝ)) * (((Nat.cast l : ℝ) * ((B.T i) ^ (l - (1 : ℕ)))) - ((B.e s) * ((B.T i) ^ l)))))))
def Fam.OK (F : Fam) : Prop := (((F.R1 ≤ F.R) ∧ (∀ r : ℕ, r < (F.R - F.R1) → ((F.L (F.R1 + r)) = (0 : ℕ)))) ∧ (∀ i : ℕ, i < F.H → (∀ j : ℕ, j < F.H → (∀ k : ℕ, k < F.H → (∀ l : ℕ, l < F.H → ((((((F.wB i j k l) + (F.wB j i l k)) + (F.wB k l i j)) + (F.wB l k j i)) = (4 : ℕ)) ∧ (((F.wB i j k l) = (0 : ℕ)) ∨ (((F.unB (F.idx i j k l) (0 : ℕ)) = i) ∧ (((F.unB (F.idx i j k l) (1 : ℕ)) = j) ∧ (((F.unB (F.idx i j k l) (2 : ℕ)) = k) ∧ ((F.unB (F.idx i j k l) (3 : ℕ)) = l)))))))))))
def Blk.OK (B : Blk) : Prop := ((∀ p : ℕ, p < B.n → ((0 : ℝ) < (B.wt p))) ∧ (((B.T (0 : ℕ)) ≤ (0 : ℝ)) ∧ (((0 : ℝ) ≤ B.c1) ∧ ((∀ s : ℕ, s < B.ns → ((0 : ℝ) < (B.e s))) ∧ ((∀ i : ℕ, i < (B.nT + (1 : ℕ)) → ((B.T i) < (B.T (i + (1 : ℕ))))) ∧ (((∑ s ∈ Finset.range B.ns, (∑ l ∈ Finset.range (B.D s), ((((Nat.cast (Nat.factorial l) : ℝ) / (((B.e s) / (2 : ℝ)) ^ l)) * (Real.exp ((-((B.e s) / (2 : ℝ))) * (B.T B.nT)))) * (Real.sqrt (∑ p ∈ Finset.range B.n, (∑ q ∈ Finset.range B.n, ((B.d0 s p q l) ^ (2 : ℕ)))))))) ≤ (B.c0 + (B.c1 * (B.T B.nT)))) ∧ (∀ i : ℕ, i < (B.nT + (1 : ℕ)) → (∀ u : ℕ, u < (2 : ℕ) → (psd B.n fun p q : ℕ => ((if (p = q) then ((B.c0 + (B.c1 * ((B.T i) + (((B.T ((i + ((2 : ℕ) * u)) - (1 : ℕ))) - (B.T i)) / (3 : ℝ))))) - ((B.err ((i + u) - (1 : ℕ))) / ((B.wt p) ^ (2 : ℕ)))) else (0 : ℝ)) - (if (q ≤ p) then (∑ s ∈ Finset.range B.ns, (∑ l ∈ Finset.range (B.D s), ((B.bf i u s l) * (B.d0 s p q l)))) else (0 : ℝ))))))))))))
end EG
end

/-! A matrix inequality for all `t ≥ 0` from finitely many checks. -/
noncomputable section
namespace EG
open Real Finset

theorem cover (T : ℕ → ℝ) {t : ℝ} (h0 : T 0 ≤ t) (n : ℕ) (h : t < T n) : ∃ i < n, T i ≤ t ∧ t < T (i + 1) := by
  induction n with
  | zero => linarith
  | succ n ih =>
    rcases lt_or_ge t (T n) with k | k
    · exact (ih k).imp fun i h => ⟨by omega, h.2⟩
    · exact ⟨n, by omega, k, h⟩
theorem clamp {f f1 f2 f3 f4 : ℝ → ℝ} (d0 : ∀ t, HasDerivAt f (f1 t) t) (d1 : ∀ t, HasDerivAt f1 (f2 t) t)
    (d2 : ∀ t, HasDerivAt f2 (f3 t) t) (d3 : ∀ t, HasDerivAt f3 (f4 t) t) {a b t : ℝ} (ha : a < t) (hb : t < b)
    (h4 : ∀ t, a < t → t < b → 0 ≤ f4 t) (a0 : f a = 0) (b0 : f b = 0) (a1 : 0 ≤ f1 a) (b1 : f1 b ≤ 0) : 0 ≤ f t := by
  have up {f g : ℝ → ℝ} (d : ∀ t, HasDerivAt f (g t) t) {a b : ℝ} (h : a < b) (k : f a < f b) : ∃ c, a < c ∧ c < b ∧ 0 < g c := by
    obtain ⟨c, hc, e⟩ := exists_hasDerivAt_eq_slope f g h (fun t _ => (d t).continuousAt.continuousWithinAt) fun t _ => d t
    --> c : ℝ;  hc : c ∈ Set.Ioo a b;  e : g c = (f b - f a) / (b - a)
    exact ⟨c, hc.1, hc.2, e ▸ div_pos (sub_pos.2 k) (sub_pos.2 h)⟩
  have dn {f g : ℝ → ℝ} (d : ∀ t, HasDerivAt f (g t) t) {a b : ℝ} (h : a < b) (k : f b < f a) : ∃ c, a < c ∧ c < b ∧ g c < 0 := by
    simpa using up (fun t => (d t).neg) h (neg_lt_neg k)
  by_contra! h
  --> h : f t < 0  ⊢ False
  obtain ⟨x1, p1, p2, p3⟩ := dn d0 ha (by linarith)
  --> x1 : ℝ;  p1 : a < x1;  p2 : x1 < t;  p3 : f1 x1 < 0
  obtain ⟨x2, q1, q2, q3⟩ := up d0 hb (by linarith)
  --> x2 : ℝ;  q1 : t < x2;  q2 : x2 < b;  q3 : 0 < f1 x2
  obtain ⟨y1, r1, r2, r3⟩ := dn d1 p1 (by linarith)
  --> y1 : ℝ;  r1 : a < y1;  r2 : y1 < x1;  r3 : f2 y1 < 0
  obtain ⟨y2, s1, s2, s3⟩ := up d1 (p2.trans q1) (by linarith)
  --> y2 : ℝ;  s1 : x1 < y2;  s2 : y2 < x2;  s3 : 0 < f2 y2
  obtain ⟨y3, t1, t2, t3⟩ := dn d1 q2 (by linarith)
  --> y3 : ℝ;  t1 : x2 < y3;  t2 : y3 < b;  t3 : f2 y3 < 0
  obtain ⟨z1, u1, u2, u3⟩ := up d2 (r2.trans s1) (by linarith)
  --> z1 : ℝ;  u1 : y1 < z1;  u2 : z1 < y2;  u3 : 0 < f3 z1
  obtain ⟨z2, v1, v2, v3⟩ := dn d2 (s2.trans t1) (by linarith)
  --> z2 : ℝ;  v1 : y2 < z2;  v2 : z2 < y3;  v3 : f3 z2 < 0
  obtain ⟨w, w1, w2, w3⟩ := dn d3 (u2.trans v1) (by linarith)
  --> w : ℝ;  w1 : z1 < w;  w2 : w < z2;  w3 : f4 w < 0
  linarith [h4 w (by linarith) (by linarith)]
theorem hermite {f f1 f2 f3 f4 : ℝ → ℝ} (d0 : ∀ t, HasDerivAt f (f1 t) t) (d1 : ∀ t, HasDerivAt f1 (f2 t) t)
    (d2 : ∀ t, HasDerivAt f2 (f3 t) t) (d3 : ∀ t, HasDerivAt f3 (f4 t) t) {a b t M : ℝ} (ha : a ≤ t) (hb : t < b) (hM : 0 ≤ M)
    (h4 : ∀ t, a < t → t < b → -M ≤ f4 t) (a0 : 0 ≤ f a) (b0 : 0 ≤ f b) (a1 : (b - a) ^ 4 / 288 * M ≤ f a + (b - a) / 3 * f1 a)
    (b1 : (b - a) ^ 4 / 288 * M ≤ f b + (a - b) / 3 * f1 b) : 0 ≤ f t := by
  rcases ha.eq_or_lt with rfl | ha
  --> ha : a ≤ a;  hb : a < b  ⊢ 0 ≤ f a
  · exact a0
  --> ha : a < t
  obtain ⟨h, h0, rfl⟩ : ∃ h, 0 < h ∧ b = a + h := ⟨b - a, by linarith, by ring⟩
  let P (c0 c1 c2 c3 c4 t : ℝ) := c0 + c1 * ((t - a) / h) + c2 * ((t - a) / h) ^ 2 + c3 * ((t - a) / h) ^ 3 + c4 * ((t - a) / h) ^ 4
  have D (c0 c1 c2 c3 c4 t) : HasDerivAt (P c0 c1 c2 c3 c4) (P (c1 / h) (2 * c2 / h) (3 * c3 / h) (4 * c4 / h) 0 t) t := by
    have u := ((hasDerivAt_id' t).sub_const a).div_const h
    --> u : HasDerivAt (fun x => (x - a) / h) (1 / h) t
    refine (((((u.const_mul c1).const_add c0).fun_add ((u.fun_pow 2).const_mul c2)).fun_add ((u.fun_pow 3).const_mul c3)).fun_add ((u.fun_pow 4).const_mul c4)).congr_deriv ?_
    --> ⊢ c1 * (1 / h) + c2 * (↑2 * ((t - a) / h) ^ (2 - 1) * (1 / h)) + c3 * (↑3 * ((t - a) / h) ^ (3 - 1) * (1 / h)) + c4 * (↑4 * ((t - a) / h) ^ (4 - 1) * (1 / h)) = P (c1 / h) (2 * c2 / h) (3 * c3 / h) (4 * c4 / h) 0 t
    simp [P]; /-> ⊢ c1 * h⁻¹ + c2 * (2 * ((t - a) / h) * h⁻¹) + c3 * (3 * ((t - a) / h) ^ 2 * h⁻¹) + c4 * (4 * ((t - a) / h) ^ 3 * h⁻¹) = c1 / h + 2 * c2 / h * ((t - a) / h) + 3 * c3 / h * ((t - a) / h) ^ 2 + 4 * c4 / h * ((t - a) / h) ^ 3 -/ ring
  obtain ⟨e, he⟩ : ∃ e, e = h ^ 4 / 288 * M := ⟨_, rfl⟩
  have := clamp (fun t => (d0 t).fun_sub (D (f a) (3 * (e - f a)) (3 * f a - 15 * e) (f (a + h) - f a + 24 * e) (-12 * e) t))
    (fun t => (d1 t).fun_sub (D _ _ _ _ _ t)) (fun t => (d2 t).fun_sub (D _ _ _ _ _ t)) (fun t => (d3 t).fun_sub (D _ _ _ _ _ t)) ha hb
    (fun t x y => sub_nonneg.2 (le_trans (le_of_eq (by simp [P, he]; field_simp; ring)) (h4 t x y))) (by simp [P]) (by simp [P, h0.ne']; /-> ⊢ f (a + h) - (f a + 3 * (e - f a) + (3 * f a - 15 * e) + (f (a + h) - f a + 24 * e) + -(12 * e)) = 0 -/ ring)
    (by simp [P]; rw [div_le_iff₀ h0]; linarith) (by simp [P, h0.ne']; field_simp; /-> ⊢ h * f1 (a + h) ≤ 3 * (e - f a) + 2 * (3 * f a - e * 15) + 3 * (f (a + h) - f a + e * 24) + -(e * 4 * 12) -/ linarith)
  --> this : 0 ≤ f t - P (f a) (3 * (e - f a)) (3 * f a - 15 * e) (f (a + h) - f a + 24 * e) (-12 * e) t
  have u0 : 0 ≤ (t - a) / h := div_nonneg (by linarith) h0.le
  have u1 : 0 ≤ 1 - (t - a) / h := sub_nonneg.2 ((div_le_one h0).2 (by linarith))
  simp only [P] at this
  --> this : 0 ≤ f t - (f a + 3 * (e - f a) * ((t - a) / h) + (3 * f a - 15 * e) * ((t - a) / h) ^ 2 + (f (a + h) - f a + 24 * e) * ((t - a) / h) ^ 3 + -12 * e * ((t - a) / h) ^ 4)
  generalize (t - a) / h = u at this u0 u1
  --> u : ℝ
  --> this : 0 ≤ f t - (f a + 3 * (e - f a) * u + (3 * f a - 15 * e) * u ^ 2 + (f (a + h) - f a + 24 * e) * u ^ 3 + -12 * e * u ^ 4)
  --> u0 : 0 ≤ u;  u1 : 0 ≤ 1 - u
  have e0 : 0 ≤ e := by rw [he]; /-> ⊢ 0 ≤ h ^ 4 / 288 * M -/ positivity
  linarith [show 0 ≤ f a * (1 - u) ^ 3 + f (a + h) * u ^ 3 + 3 * e * u * (1 - u) * (1 - 2 * u) ^ 2 by positivity]

def qf (n : ℕ) (x : ℕ → ℝ) (m : ℕ → ℕ → ℝ) : ℝ := ∑ p ∈ range n, ∑ q ∈ range n, x p * m p q * x q
theorem qf_sum (n : ℕ) (x : ℕ → ℝ) (s : Finset ℕ) (m : ℕ → ℕ → ℕ → ℝ) : qf n x (fun p q => ∑ l ∈ s, m l p q) = ∑ l ∈ s, qf n x (m l) := by
  simp only [qf, mul_sum, sum_mul, sum_comm (t := s)]
theorem qf_mul (n : ℕ) (x : ℕ → ℝ) (c : ℝ) (m : ℕ → ℕ → ℝ) : qf n x (fun p q => c * m p q) = c * qf n x m := by
  simp only [qf, mul_sum, mul_left_comm _ c, mul_assoc]
theorem qf_sub (n : ℕ) (x : ℕ → ℝ) (m m' : ℕ → ℕ → ℝ) : qf n x (fun p q => m p q - m' p q) = qf n x m - qf n x m' := by
  simp only [qf, mul_sub, sub_mul, sum_sub_distrib]
theorem qf_le (n : ℕ) (x : ℕ → ℝ) (m : ℕ → ℕ → ℝ) : qf n x m ≤ √(∑ p ∈ range n, ∑ q ∈ range n, m p q ^ 2) * ∑ p ∈ range n, x p ^ 2 := by
  have := sum_mul_le_sqrt_mul_sqrt (range n ×ˢ range n) (fun p => m p.1 p.2) fun p => x p.1 * x p.2
  --> this : ∑ i ∈ range n ×ˢ range n, m i.1 i.2 * (x i.1 * x i.2) ≤ √(∑ i ∈ range n ×ˢ range n, m i.1 i.2 ^ 2) * √(∑ i ∈ range n ×ˢ range n, (x i.1 * x i.2) ^ 2)
  simp only [sum_product, mul_pow, ← sum_mul_sum] at this
  --> this : ∑ x_1 ∈ range n, ∑ x_2 ∈ range n, m x_1 x_2 * (x x_1 * x x_2) ≤ √(∑ x ∈ range n, ∑ x_1 ∈ range n, m x x_1 ^ 2) * √((∑ i ∈ range n, x i ^ 2) * ∑ i ∈ range n, x i ^ 2)
  rw [sqrt_mul_self (by positivity)] at this
  --> this : … ≤ … * ∑ i ∈ range n, x i ^ 2
  exact le_trans (le_of_eq (sum_congr rfl fun _ _ => sum_congr rfl fun _ _ => by ring)) this
theorem shift_le (n : ℕ) (c : ℕ → ℝ) {a b t : ℝ} (ha : a ≤ t) (hb : t ≤ b) :
    ∑ j ∈ range n, c j * t ^ j ≤ ∑ r ∈ range n, |∑ j ∈ range n, c j * j.choose r * a ^ (j - r)| * (b - a) ^ r := by
  refine le_trans (b := ∑ r ∈ range n, (∑ j ∈ range n, c j * j.choose r * a ^ (j - r)) * (t - a) ^ r) (le_of_eq ?_) ?_
  --> ⊢ ∑ j ∈ range n, c j * t ^ j = ∑ r ∈ range n, (∑ j ∈ range n, c j * ↑(j.choose r) * a ^ (j - r)) * (t - a) ^ r
  · simp only [sum_mul]; rw [sum_comm]
    --> ⊢ ∑ j ∈ range n, c j * t ^ j = ∑ y ∈ range n, ∑ x ∈ range n, c y * ↑(y.choose x) * a ^ (y - x) * (t - a) ^ x
    refine sum_congr rfl fun j hj => ?_
    --> j : ℕ;  hj : j ∈ range n
    --> ⊢ c j * t ^ j = ∑ x ∈ range n, c j * ↑(j.choose x) * a ^ (j - x) * (t - a) ^ x
    conv_lhs => rw [← sub_add_cancel t a, add_pow, mul_sum]
    --> ⊢ ∑ i ∈ range (j + 1), c j * ((t - a) ^ i * a ^ (j - i) * ↑(j.choose i)) = …
    rw [sum_subset (s₂ := range n) (by grind) fun r _ h => by simp [Nat.choose_eq_zero_of_lt (show j < r by grind)]]
    --> ⊢ ∑ x ∈ range n, c j * ((t - a) ^ x * a ^ (j - x) * ↑(j.choose x)) = …
    exact sum_congr rfl fun _ _ => by ring
  --> ⊢ ∑ r ∈ range n, (∑ j ∈ range n, c j * ↑(j.choose r) * a ^ (j - r)) * (t - a) ^ r ≤ …
  · have := sub_nonneg.2 ha
    --> this : 0 ≤ t - a
    exact sum_le_sum fun r _ => mul_le_mul (le_abs_self _) (by gcongr) (by positivity) (abs_nonneg _)

def Blk.d1 (B : Blk) (s p q l : ℕ) : ℝ := (l + 1 : ℕ) * B.d0 s p q (l + 1) - B.e s * B.d0 s p q l
def Blk.d2 (B : Blk) (s p q l : ℕ) : ℝ := (l + 1 : ℕ) * B.d1 s p q (l + 1) - B.e s * B.d1 s p q l
def Blk.d3 (B : Blk) (s p q l : ℕ) : ℝ := (l + 1 : ℕ) * B.d2 s p q (l + 1) - B.e s * B.d2 s p q l
def Blk.d4 (B : Blk) (s l p q : ℕ) : ℝ := B.wt p * B.wt q * ((l + 1 : ℕ) * B.d3 s p q (l + 1) - B.e s * B.d3 s p q l)
theorem Blk.d0_zero (B : Blk) {p q : ℕ} (h : p < q) (s l : ℕ) : B.d0 s p q l = 0 := by simp [Blk.d0, h.not_gt, h.ne']
theorem Blk.frob (B : Blk) (s l m : ℕ) : ∑ a ∈ range 5, ∑ b ∈ range 5, B.co s l a * B.co s m b * B.frs s (l + a) (m + b) =
    ∑ p ∈ range B.n, ∑ q ∈ range B.n, B.d4 s l p q * B.d4 s m p q := by
  have e1 (l p q) : B.d4 s l p q = ∑ a ∈ range 5, B.wt p * B.wt q * B.co s l a * B.d0 s p q (l + a) := by
    simp [Blk.d4, Blk.d3, Blk.d2, Blk.d1, Blk.co, sum_range_succ, prod_range_succ, add_assoc, Nat.choose]; ring
  have e2 (l m) : B.frs s l m = ∑ p ∈ range B.n, ∑ q ∈ range B.n, B.w2 p * (B.w2 q * B.d0 s p q l * B.d0 s p q m) := by
    refine sum_congr rfl fun p hp => ?_
    --> p : ℕ;  hp : p ∈ range B.n
    --> ⊢ B.fr s p l m = ∑ q ∈ range B.n, B.w2 p * (B.w2 q * B.d0 s p q l * B.d0 s p q m)
    rw [Blk.fr, mul_sum]; split_ifs with h
    --> h : l < B.D s ∧ m < B.D s  ⊢ ∑ i ∈ range (p + 1), B.w2 p * (B.w2 i * B.d0 s p i l * B.d0 s p i m) = …
    · exact sum_subset (by grind) fun q _ h => by simp [B.d0_zero (show p < q by grind)]
    --> h : ¬(l < B.D s ∧ m < B.D s)  ⊢ 0 = ∑ q ∈ range B.n, B.w2 p * (B.w2 q * B.d0 s p q l * B.d0 s p q m)
    · rcases not_and_or.1 h with h | h <;> simp [Blk.d0, h]
  simp only [e1, sum_mul_sum]
  --> ⊢ … = ∑ x ∈ range B.n, ∑ x_1 ∈ range B.n, ∑ i ∈ range 5, ∑ j ∈ range 5, B.wt x * B.wt x_1 * B.co s l i * B.d0 s x x_1 (l + i) * (B.wt x * B.wt x_1 * B.co s m j * B.d0 s x x_1 (m + j))
  simp only [e2, mul_sum, sum_comm (s := range B.n) (t := range 5), Blk.w2]
  --> ⊢ ∑ x ∈ range 5, ∑ x_1 ∈ range 5, ∑ x_2 ∈ range B.n, ∑ i ∈ range B.n, B.co s l x * B.co s m x_1 * (B.wt x_2 ^ 2 * (B.wt i ^ 2 * B.d0 s x_2 i (l + x) * B.d0 s x_2 i (m + x_1))) = ∑ x ∈ range 5, ∑ y ∈ range 5, ∑ x_1 ∈ range B.n, ∑ x_2 ∈ range B.n, B.wt x_1 * B.wt x_2 * B.co s l x * B.d0 s x_1 x_2 (l + x) * (B.wt x_1 * B.wt x_2 * B.co s m y * B.d0 s x_1 x_2 (m + y))
  exact sum_congr rfl fun _ _ => sum_congr rfl fun _ _ => sum_congr rfl fun _ _ => sum_congr rfl fun _ _ => by ring

set_option maxHeartbeats 2000000 in
theorem Blk.bound (B : Blk) (ok : B.OK) {t : ℝ} (ht : 0 ≤ t) (x : ℕ → ℝ) :
    ∑ s ∈ range B.ns, rexp (-B.e s * t) * ∑ l ∈ range (B.D s), t ^ l * qf B.n x (fun p q => B.P s p q l) ≤
      (B.c0 + B.c1 * t) * ∑ p ∈ range B.n, x p ^ 2 := by
  obtain ⟨hw, T0, c1, he, hT, tl, hp⟩ := ok
  --> hw : ∀ p < B.n, 0 < B.wt p;  T0 : B.T 0 ≤ 0;  c1 : 0 ≤ B.c1;  he : ∀ s < B.ns, 0 < B.e s
  --> hT : ∀ i < B.nT + 1, B.T i < B.T (i + 1)
  --> tl : ∑ s ∈ range B.ns, ∑ l ∈ range (B.D s), ↑l.factorial / (B.e s / 2) ^ l * rexp (-(B.e s / 2) * B.T B.nT) * √(∑ p ∈ range B.n, ∑ q ∈ range B.n, B.d0 s p q l ^ 2) ≤ B.c0 + B.c1 * B.T B.nT
  --> hp : ∀ i < B.nT + 1, ∀ u < 2, psd B.n fun p q => (if p = q then B.c0 + B.c1 * (B.T i + (B.T (i + 2 * u - 1) - B.T i) / 3) - B.err (i + u - 1) / B.wt p ^ 2 else 0) - if q ≤ p then ∑ s ∈ range B.ns, ∑ l ∈ range (B.D s), B.bf i u s l * B.d0 s p q l else 0
  set Y := ∑ p ∈ range B.n, (x p / B.wt p) ^ 2 with hY
  have Y0 : 0 ≤ Y := by positivity
  set X := ∑ p ∈ range B.n, x p ^ 2 with hX
  --> ⊢ … ≤ (B.c0 + B.c1 * t) * X
  have X0 : 0 ≤ X := by positivity
  let ev (d : ℕ → ℕ → ℕ → ℕ → ℝ) (t : ℝ) := ∑ s ∈ range B.ns, rexp (-B.e s * t) * ∑ l ∈ range (B.D s), t ^ l * qf B.n x (fun p q => d s p q l)
  suffices 0 ≤ (B.c0 + B.c1 * t) * X - ev B.d0 t by
    --> this : 0 ≤ (B.c0 + B.c1 * t) * X - ev B.d0 t
    refine le_trans (le_of_eq (sum_congr rfl fun s _ => congrArg _ (sum_congr rfl fun l hl => congrArg _ (sum_symm _ fun p q => ?_)))) (sub_nonneg.1 this)
    --> s : ℕ;  x✝ : s ∈ range B.ns;  l : ℕ;  hl : l ∈ range (B.D s);  p q : ℕ
    --> ⊢ x p * (fun p q => B.P s p q l) p q * x q + x q * (fun p q => B.P s p q l) q p * x p = x p * (fun p q => B.d0 s p q l) p q * x q + x q * (fun p q => B.d0 s p q l) q p * x p
    simp only [Blk.d0, mem_range.1 hl, if_true]
    --> ⊢ x p * B.P s p q l * x q + x q * B.P s q p l * x p = (x p * if q < p then B.P s p q l + B.P s q p l else if q = p then B.P s p p l else 0) * x q + (x q * if p < q then B.P s q p l + B.P s p q l else if p = q then B.P s q q l else 0) * x p
    rcases lt_trichotomy p q with h | rfl | h
    --> h : p < q
    · simp only [h, h.not_gt, h.ne', if_true, if_false]; /-> ⊢ x p * B.P s p q l * x q + x q * B.P s q p l * x p = x p * 0 * x q + x q * (B.P s q p l + B.P s p q l) * x p -/ ring
    --> ⊢ x p * B.P s p p l * x p + x p * B.P s p p l * x p = (x p * if p < p then B.P s p p l + B.P s p p l else if p = p then B.P s p p l else 0) * x p + (x p * if p < p then B.P s p p l + B.P s p p l else if p = p then B.P s p p l else 0) * x p
    · simp
    --> h : q < p
    · simp only [h, h.not_gt, h.ne', if_true, if_false]; /-> ⊢ x p * B.P s p q l * x q + x q * B.P s q p l * x p = x p * (B.P s p q l + B.P s q p l) * x q + x q * 0 * x p -/ ring
  rcases le_or_gt (B.T B.nT) t with h | h
  --> h : B.T B.nT ≤ t
  · rw [sub_nonneg]
    --> ⊢ ev B.d0 t ≤ (B.c0 + B.c1 * t) * X
    refine le_trans ?_ (mul_le_mul_of_nonneg_right (tl.trans (by gcongr)) X0)
    --> ⊢ ev B.d0 t ≤ (∑ s ∈ range B.ns, ∑ l ∈ range (B.D s), ↑l.factorial / (B.e s / 2) ^ l * rexp (-(B.e s / 2) * B.T B.nT) * √(∑ p ∈ range B.n, ∑ q ∈ range B.n, B.d0 s p q l ^ 2)) * X
    simp only [sum_mul, ev]
    --> ⊢ (∑ s ∈ range B.ns, rexp (-B.e s * t) * ∑ l ∈ range (B.D s), t ^ l * qf B.n x fun p q => B.d0 s p q l) ≤ ∑ x ∈ range B.ns, ∑ i ∈ range (B.D x), ↑i.factorial / (B.e x / 2) ^ i * rexp (-(B.e x / 2) * B.T B.nT) * √(∑ p ∈ range B.n, ∑ q ∈ range B.n, B.d0 x p q i ^ 2) * X
    refine sum_le_sum fun s hs => ?_
    --> s : ℕ;  hs : s ∈ range B.ns
    --> ⊢ (rexp (-B.e s * t) * …) ≤ ∑ i ∈ range (B.D s), ↑i.factorial / (B.e s / 2) ^ i * rexp (-(B.e s / 2) * B.T B.nT) * √(∑ p ∈ range B.n, ∑ q ∈ range B.n, B.d0 s p q i ^ 2) * X
    rw [mul_sum]; refine sum_le_sum fun l _ => ?_
    --> l : ℕ;  x✝ : l ∈ range (B.D s)
    --> ⊢ rexp (-B.e s * t) * (t ^ l * qf B.n x fun p q => B.d0 s p q l) ≤ ↑l.factorial / (B.e s / 2) ^ l * rexp (-(B.e s / 2) * B.T B.nT) * √(∑ p ∈ range B.n, ∑ q ∈ range B.n, B.d0 s p q l ^ 2) * X
    have e := half_pos (he s (mem_range.1 hs))
    --> e : 0 < B.e s / 2
    grw [qf_le, pow_exp_le ht e l]
    --> ⊢ rexp (-B.e s * t) * (↑l.factorial / (B.e s / 2) ^ l * rexp (B.e s / 2 * t) * (… * ∑ p ∈ range B.n, x p ^ 2)) ≤ ↑l.factorial / (B.e s / 2) ^ l * rexp (-(B.e s / 2) * B.T B.nT) * √(∑ p ∈ range B.n, ∑ q ∈ range B.n, B.d0 s p q l ^ 2) * X
    rw [← mul_assoc, mul_left_comm (rexp _), ← exp_add, ← mul_assoc]
    --> ⊢ ↑l.factorial / (B.e s / 2) ^ l * rexp (-B.e s * t + B.e s / 2 * t) * … * ∑ p ∈ range B.n, x p ^ 2 ≤ …
    gcongr _ * rexp ?_ * _ * _
    --> ⊢ -B.e s * t + B.e s / 2 * t ≤ -(B.e s / 2) * B.T B.nT
    nlinarith
  --> h : t < B.T B.nT
  have D0 (d t) : HasDerivAt (ev d) (∑ s ∈ range B.ns, rexp (-B.e s * t) * ∑ l ∈ range (B.D s), (l * t ^ (l - 1) - B.e s * t ^ l) * qf B.n x (fun p q => d s p q l)) t := by
    refine HasDerivAt.fun_sum fun s _ => ((((hasDerivAt_id' t).const_mul _).exp).fun_mul (HasDerivAt.fun_sum fun l _ => (hasDerivAt_pow l t).mul_const _)).congr_deriv ?_
    --> s : ℕ;  x✝ : s ∈ range B.ns
    --> ⊢ ((rexp (-B.e s * t) * (-B.e s * 1) * ∑ i ∈ range (B.D s), t ^ i * qf B.n x fun p q => d s p q i) + rexp (-B.e s * t) * ∑ i ∈ range (B.D s), ↑i * t ^ (i - 1) * qf B.n x fun p q => d s p q i) = …
    simp only [mul_sum, ← sum_add_distrib]
    --> ⊢ ∑ x_1 ∈ range (B.D s), (rexp (-B.e s * t) * (-B.e s * 1) * (t ^ x_1 * qf B.n x fun p q => d s p q x_1) + rexp (-B.e s * t) * (↑x_1 * t ^ (x_1 - 1) * qf B.n x fun p q => d s p q x_1)) = ∑ i ∈ range (B.D s), rexp (-B.e s * t) * ((↑i * t ^ (i - 1) - B.e s * t ^ i) * qf B.n x fun p q => d s p q i)
    exact sum_congr rfl fun _ _ => by ring
  have D (d : ℕ → ℕ → ℕ → ℕ → ℝ) (hd : ∀ s p q, d s p q (B.D s) = 0) (t) :
      HasDerivAt (ev d) (ev (fun s p q l => (l + 1 : ℕ) * d s p q (l + 1) - B.e s * d s p q l) t) t := by
    refine (D0 d t).congr_deriv (sum_congr rfl fun s _ => congrArg _ ?_)
    --> s : ℕ;  x✝ : s ∈ range B.ns
    --> ⊢ (∑ l ∈ range (B.D s), (↑l * t ^ (l - 1) - B.e s * t ^ l) * qf B.n x fun p q => d s p q l) = ∑ l ∈ range (B.D s), t ^ l * qf B.n x fun p q => … s p q l
    have := sum_range_sub' (fun l => l * t ^ (l - 1) * qf B.n x (fun p q => d s p q l)) (B.D s)
    --> this : ∑ i ∈ range (B.D s), ((↑i * t ^ (i - 1) * qf B.n x fun p q => d s p q i) - ↑(i + 1) * t ^ (i + 1 - 1) * qf B.n x fun p q => d s p q (i + 1)) = (↑0 * t ^ (0 - 1) * qf B.n x fun p q => d s p q 0) - ↑(B.D s) * t ^ (B.D s - 1) * qf B.n x fun p q => d s p q (B.D s)
    rw [← sub_eq_zero, ← sum_sub_distrib]
    --> ⊢ ∑ x_1 ∈ range (B.D s), (((↑x_1 * t ^ (x_1 - 1) - B.e s * t ^ x_1) * qf B.n x fun p q => d s p q x_1) - t ^ x_1 * qf B.n x fun p q => … s p q x_1) = 0
    refine Eq.trans (sum_congr rfl fun l _ => ?_) (this.trans (by simp [hd, qf]))
    --> l : ℕ;  x✝ : l ∈ range (B.D s)
    --> ⊢ (((↑l * t ^ (l - 1) - B.e s * t ^ l) * qf B.n x fun p q => d s p q l) - t ^ l * qf B.n x fun p q => … s p q l) = (↑l * t ^ (l - 1) * qf B.n x fun p q => d s p q l) - ↑(l + 1) * t ^ (l + 1 - 1) * qf B.n x fun p q => d s p q (l + 1)
    simp only [qf_sub, qf_mul, Nat.add_sub_cancel]; /-> ⊢ … - t ^ l * ((↑(l + 1) * qf B.n x fun p q => d s p q (l + 1)) - B.e s * qf B.n x fun p q => d s p q l) = … - ↑(l + 1) * t ^ l * qf B.n x fun p q => d s p q (l + 1) -/ ring
  have d0 : ∀ t, HasDerivAt (ev B.d0) (ev B.d1 t) t := D _ (by simp [Blk.d0])
  have d1 : ∀ t, HasDerivAt (ev B.d1) (ev B.d2 t) t := D _ (by simp [Blk.d0, Blk.d1])
  have d2 : ∀ t, HasDerivAt (ev B.d2) (ev B.d3 t) t := D _ (by simp [Blk.d0, Blk.d1, Blk.d2, add_assoc])
  have d3 : ∀ t, HasDerivAt (ev B.d3) (ev (fun s p q l => (l + 1 : ℕ) * B.d3 s p q (l + 1) - B.e s * B.d3 s p q l) t) t := D B.d3 (by simp [Blk.d0, Blk.d1, Blk.d2, Blk.d3, add_assoc])
  have ctl (i) (hi : i < B.nT + 1) (u) (hu : u < 2) : B.err (i + u - 1) * Y ≤ (B.c0 + B.c1 * B.T i) * X - ev B.d0 (B.T i) +
      (B.T (i + 2 * u - 1) - B.T i) / 3 * (B.c1 * 1 * X - ev B.d1 (B.T i)) := by
    have : 0 ≤ qf B.n x _ := hp i hi u hu x
    --> this : 0 ≤ qf B.n x fun p q => (if p = q then B.c0 + B.c1 * (B.T i + (B.T (i + 2 * u - 1) - B.T i) / 3) - B.err (i + u - 1) / B.wt p ^ 2 else 0) - if q ≤ p then ∑ s ∈ range B.ns, ∑ l ∈ range (B.D s), B.bf i u s l * B.d0 s p q l else 0
    have e (c d : ℝ) : qf B.n x (fun p q => if p = q then c - d / B.wt p ^ 2 else 0) = c * X - d * Y := by
      rw [hX, hY, mul_sum, mul_sum, ← sum_sub_distrib]; /-> ⊢ … = ∑ x_1 ∈ range B.n, (c * x x_1 ^ 2 - d * (x x_1 / B.wt x_1) ^ 2) -/ exact sum_congr rfl fun p h => by simp [h]; /-> p : ℕ;  h : p ∈ range B.n  ⊢ x p * (c - d / B.wt p ^ 2) * x p = c * x p ^ 2 - d * (x p / B.wt p) ^ 2 -/ ring
    have e2 : ∑ s ∈ range B.ns, ∑ l ∈ range (B.D s), B.bf i u s l * qf B.n x (fun p q => B.d0 s p q l) =
        ev B.d0 (B.T i) + (B.T (i + 2 * u - 1) - B.T i) / 3 * ev B.d1 (B.T i) := by
      rw [(d0 _).unique (D0 _ _)]
      --> ⊢ … = ev B.d0 (B.T i) + (B.T (i + 2 * u - 1) - B.T i) / 3 * ∑ s ∈ range B.ns, rexp (-B.e s * B.T i) * ∑ l ∈ range (B.D s), (↑l * B.T i ^ (l - 1) - B.e s * B.T i ^ l) * qf B.n x fun p q => B.d0 s p q l
      simp only [ev, mul_sum, ← sum_add_distrib, Blk.bf]
      exact sum_congr rfl fun _ _ => sum_congr rfl fun _ _ => by ring
    have e3 (p q : ℕ) : (if q ≤ p then ∑ s ∈ range B.ns, ∑ l ∈ range (B.D s), B.bf i u s l * B.d0 s p q l else 0) =
        ∑ s ∈ range B.ns, ∑ l ∈ range (B.D s), B.bf i u s l * B.d0 s p q l := ite_eq_left_iff.2 fun h => by simp [B.d0_zero (not_le.1 h)]
    simp only [e3, qf_sub, qf_sum, qf_mul, e, e2] at this
    --> this : 0 ≤ (B.c0 + …) * X - B.err (i + u - 1) * Y - (ev B.d0 (B.T i) + (B.T (i + 2 * u - 1) - B.T i) / 3 * ev B.d1 (B.T i))
    linarith
  have er (i) : 0 ≤ B.err i * Y := by unfold Blk.err; /-> ⊢ 0 ≤ ((B.T (i + 1) - B.T i) ^ 4 / 288 * ∑ s ∈ range B.ns, rexp (-B.e s * B.T i) * √(∑ r ∈ range (2 * B.D s), |∑ j ∈ range (2 * B.D s), B.fc s j * B.bin j r * B.pw i (j - r)| * (B.T (i + 1) - B.T i) ^ r)) * Y -/ positivity
  have nd (i) (hi : i < B.nT + 1) : 0 ≤ (B.c0 + B.c1 * B.T i) * X - ev B.d0 (B.T i) := by
    have a := (er _).trans (ctl i hi 0 two_pos)
    --> a : 0 ≤ (B.c0 + B.c1 * B.T i) * X - ev B.d0 (B.T i) + (B.T (i + 2 * 0 - 1) - B.T i) / 3 * (B.c1 * 1 * X - ev B.d1 (B.T i))
    have b := (er _).trans (ctl i hi 1 one_lt_two)
    --> b : 0 ≤ (B.c0 + B.c1 * B.T i) * X - ev B.d0 (B.T i) + (B.T (i + 2 * 1 - 1) - B.T i) / 3 * (B.c1 * 1 * X - ev B.d1 (B.T i))
    have c : B.T (i + 2 * 0 - 1) ≤ B.T i := by cases i; exact le_rfl; /-> hi : n✝ + 1 < B.nT + 1;  a : 0 ≤ (B.c0 + B.c1 * B.T (n✝ + 1)) * X - ev B.d0 (B.T (n✝ + 1)) + (B.T (n✝ + 1 + 2 * 0 - 1) - B.T (n✝ + 1)) / 3 * (B.c1 * 1 * X - ev B.d1 (B.T (n✝ + 1)));  b : 0 ≤ (B.c0 + B.c1 * B.T (n✝ + 1)) * X - ev B.d0 (B.T (n✝ + 1)) + (B.T (n✝ + 1 + 2 * 1 - 1) - B.T (n✝ + 1)) / 3 * (B.c1 * 1 * X - ev B.d1 (B.T (n✝ + 1)))  ⊢ B.T (n✝ + 1 + 2 * 0 - 1) ≤ B.T (n✝ + 1) -/ exact (hT _ (by omega)).le
    have d : B.T i ≤ B.T (i + 2 * 1 - 1) := (hT i hi).le
    rcases le_total 0 (B.c1 * 1 * X - ev B.d1 (B.T i)) with k | k
    --> k : 0 ≤ B.c1 * 1 * X - ev B.d1 (B.T i)
    · linarith [mul_le_mul_of_nonneg_right c k]
    --> k : B.c1 * 1 * X - ev B.d1 (B.T i) ≤ 0
    · linarith [mul_le_mul_of_nonpos_right d k]
  obtain ⟨i, hi, ha, hb⟩ := cover B.T (T0.trans ht) _ h
  --> i : ℕ;  hi : i < B.nT;  ha : B.T i ≤ t;  hb : t < B.T (i + 1)
  have a := ctl i (by omega) 1 one_lt_two
  --> a : B.err (i + 1 - 1) * Y ≤ (B.c0 + B.c1 * B.T i) * X - ev B.d0 (B.T i) + (B.T (i + 2 * 1 - 1) - B.T i) / 3 * (B.c1 * 1 * X - ev B.d1 (B.T i))
  have b := ctl (i + 1) (by omega) 0 two_pos
  --> b : B.err (i + 1 + 0 - 1) * Y ≤ (B.c0 + B.c1 * B.T (i + 1)) * X - ev B.d0 (B.T (i + 1)) + (B.T (i + 1 + 2 * 0 - 1) - B.T (i + 1)) / 3 * (B.c1 * 1 * X - ev B.d1 (B.T (i + 1)))
  rw [show i + 1 - 1 = i from rfl, Blk.err, mul_assoc] at a b
  --> a : (B.T (i + 1) - B.T i) ^ 4 / 288 * ((∑ s ∈ range B.ns, rexp (-B.e s * B.T i) * √(∑ r ∈ range (2 * B.D s), |∑ j ∈ range (2 * B.D s), B.fc s j * B.bin j r * B.pw i (j - r)| * (B.T (i + 1) - B.T i) ^ r)) * Y) ≤ …
  --> b : (B.T (i + 1) - B.T i) ^ 4 / 288 * ((∑ s ∈ range B.ns, rexp (-B.e s * B.T i) * √(∑ r ∈ range (2 * B.D s), |∑ j ∈ range (2 * B.D s), B.fc s j * B.bin j r * B.pw i (j - r)| * (B.T (i + 1) - B.T i) ^ r)) * Y) ≤ … + (B.T i - B.T (i + 1)) / 3 * …
  refine hermite (fun t => ((((hasDerivAt_id' t).const_mul B.c1).const_add B.c0).mul_const X).fun_sub (d0 t)) (fun t => (d1 t).const_sub _)
    (fun t => (d2 t).fun_neg) (fun t => (d3 t).fun_neg) ha hb (by positivity) (fun t ha hb => ?_) (nd i (by omega)) (nd (i + 1) (by omega)) a b
  --> ht : 0 ≤ t✝;  h : t✝ < B.T B.nT;  ha✝ : B.T i ≤ t✝;  hb✝ : t✝ < B.T (i + 1);  ha : B.T i < t
  --> ⊢ -((∑ s ∈ range B.ns, rexp (-B.e s * B.T i) * √(∑ r ∈ range (2 * B.D s), |∑ j ∈ range (2 * B.D s), B.fc s j * B.bin j r * B.pw i (j - r)| * (B.T (i + 1) - B.T i) ^ r)) * Y) ≤ -ev (fun s p q l => ↑(l + 1) * B.d3 s p q (l + 1) - B.e s * B.d3 s p q l) t
  rw [neg_le_neg_iff, sum_mul]
  --> ⊢ … ≤ ∑ i_1 ∈ range B.ns, rexp (-B.e i_1 * B.T i) * √(∑ r ∈ range (2 * B.D i_1), |∑ j ∈ range (2 * B.D i_1), B.fc i_1 j * B.bin j r * B.pw i (j - r)| * (B.T (i + 1) - B.T i) ^ r) * Y
  refine sum_le_sum fun s hs => ?_
  --> s : ℕ;  hs : s ∈ range B.ns
  --> ⊢ (rexp (-B.e s * t) * ∑ l ∈ range (B.D s), t ^ l * qf B.n x fun p q => … s p q l) ≤ rexp (-B.e s * B.T i) * √(∑ r ∈ range (2 * B.D s), |∑ j ∈ range (2 * B.D s), B.fc s j * B.bin j r * B.pw i (j - r)| * (B.T (i + 1) - B.T i) ^ r) * Y
  rw [sum_congr rfl (s₁ := range (B.D s)) (g := fun l => qf B.n (fun p => x p / B.wt p) fun p q => t ^ l * B.d4 s l p q) fun l _ => by
    --> l : ℕ;  x✝ : l ∈ range (B.D s)
    --> ⊢ (t ^ l * …) = qf B.n (fun p => x p / B.wt p) fun p q => t ^ l * B.d4 s l p q
    rw [qf_mul (c := t ^ l)]
    --> ⊢ … = t ^ l * qf B.n (fun p => x p / B.wt p) (B.d4 s l)
    refine congrArg _ (sum_congr rfl fun p hp => sum_congr rfl fun q hq => ?_)
    --> p : ℕ;  hp : p ∈ range B.n;  q : ℕ;  hq : q ∈ range B.n
    --> ⊢ x p * (fun p q => …) p q * x q = (fun p => x p / B.wt p) p * B.d4 s l p q * (fun p => x p / B.wt p) q
    have := hw p (mem_range.1 hp)
    --> this : 0 < B.wt p
    have := hw q (mem_range.1 hq)
    --> this : 0 < B.wt q
    simp only [Blk.d4]; field_simp, ← qf_sum]
  --> ⊢ (rexp (-B.e s * t) * qf B.n (fun p => x p / B.wt p) fun p q => ∑ l ∈ range (B.D s), t ^ l * B.d4 s l p q) ≤ …
  grw [qf_le]
  --> ⊢ rexp (-B.e s * t) * (√(∑ p ∈ range B.n, ∑ q ∈ range B.n, (∑ l ∈ range (B.D s), t ^ l * B.d4 s l p q) ^ 2) * ∑ p ∈ range B.n, (x p / B.wt p) ^ 2) ≤ …
  rw [← mul_assoc]
  --> ⊢ rexp (-B.e s * t) * … * ∑ p ∈ range B.n, (x p / B.wt p) ^ 2 ≤ …
  gcongr rexp ?_ * √?_ * _
  --> ⊢ -B.e s * t ≤ -B.e s * B.T i
  · nlinarith [he s (mem_range.1 hs)]
  --> ⊢ ∑ p ∈ range B.n, … ≤ ∑ r ∈ range (2 * B.D s), …
  refine le_trans (le_of_eq ?_) (shift_le _ (B.fc s) ha.le hb.le)
  --> ⊢ … = ∑ j ∈ range (2 * B.D s), B.fc s j * t ^ j
  simp only [Blk.fc, Blk.frob, sum_mul (range (B.D s)), ite_mul, zero_mul, pow_two, mul_sum (range (B.D s))]
  --> ⊢ ∑ x ∈ range B.n, ∑ x_1 ∈ range B.n, ∑ x_2 ∈ range (B.D s), ∑ i ∈ range (B.D s), t ^ x_2 * B.d4 s x_2 x x_1 * (t ^ i * B.d4 s i x x_1) = ∑ x ∈ range (2 * B.D s), ∑ x_1 ∈ range (B.D s), ∑ x_2 ∈ range (B.D s), if x_1 + x_2 = x then (∑ p ∈ range B.n, ∑ q ∈ range B.n, B.d4 s x_1 p q * B.d4 s x_2 p q) * t ^ x else 0
  simp only [sum_comm (s := range B.n) (t := range (B.D s)), sum_comm (s := range (2 * B.D s)) (t := range (B.D s))]
  --> ⊢ ∑ x ∈ range (B.D s), ∑ y ∈ range (B.D s), ∑ x_1 ∈ range B.n, ∑ x_2 ∈ range B.n, t ^ x * B.d4 s x x_1 x_2 * (t ^ y * B.d4 s y x_1 x_2) = ∑ x ∈ range (B.D s), ∑ y ∈ range (B.D s), ∑ x_1 ∈ range (2 * B.D s), if x + y = x_1 then (∑ p ∈ range B.n, ∑ q ∈ range B.n, B.d4 s x p q * B.d4 s y p q) * t ^ x_1 else 0
  refine sum_congr rfl fun l hl => sum_congr rfl fun m hm => ?_
  --> l : ℕ;  hl : l ∈ range (B.D s);  m : ℕ;  hm : m ∈ range (B.D s)
  --> ⊢ ∑ x ∈ range B.n, ∑ x_1 ∈ range B.n, t ^ l * B.d4 s l x x_1 * (t ^ m * B.d4 s m x x_1) = ∑ x ∈ range (2 * B.D s), if l + m = x then (∑ p ∈ range B.n, ∑ q ∈ range B.n, B.d4 s l p q * B.d4 s m p q) * t ^ x else 0
  rw [sum_ite_eq, if_pos (by simp only [mem_range] at hl hm ⊢; /-> hl : l < B.D s;  hm : m < B.D s  ⊢ l + m < 2 * B.D s -/ omega)]
  --> ⊢ … = … * t ^ (l + m)
  simp only [sum_mul]
  --> ⊢ … = ∑ x ∈ range B.n, ∑ i ∈ range B.n, B.d4 s l x i * B.d4 s m x i * t ^ (l + m)
  exact sum_congr rfl fun _ _ => sum_congr rfl fun _ _ => by ring
end EG
end

/-! The tables of numerics.py are the kernels of the sum of squares. -/
noncomputable section
namespace EG
open Real Finset ComplexConjugate

theorem diag (H p q : ℕ) (f : Ix → ℝ) (h : ∀ e : Ix, e.1 + q ≠ e.2 + p → f e = 0) :
    ∑ e ∈ Os H, f e = ∑ n ∈ range (H - (p - q) - (q - p)), f (n + (p - q), n + (q - p)) := by
  refine (sum_of_injOn (fun n => (n + (p - q), n + (q - p))) (fun a _ b _ h => by simpa using h) (fun n hn => ?_) (fun e he hn => h e fun k => hn ?_) fun _ _ => rfl).symm
  --> n : ℕ;  hn : n ∈ ↑(range (H - (p - q) - (q - p)))
  --> ⊢ (fun n => (n + (p - q), n + (q - p))) n ∈ ↑(Os H)
  · simp only [mem_coe, mem_range, mem_Os] at hn ⊢; /-> hn : n < H - (p - q) - (q - p)  ⊢ n + (p - q) < H ∧ n + (q - p) < H -/ omega
  --> e : ℕ × ℕ;  he : e ∈ Os H
  --> hn : e ∉ (fun n => (n + (p - q), n + (q - p))) '' ↑(range (H - (p - q) - (q - p)))
  --> k : e.1 + q = e.2 + p
  --> ⊢ e ∈ (fun n => (n + (p - q), n + (q - p))) '' ↑(range (H - (p - q) - (q - p)))
  · rw [mem_Os] at he
    --> he : e.1 < H ∧ e.2 < H
    exact ⟨min e.1 e.2, by simp only [mem_coe, mem_range]; omega, by ext <;> dsimp only <;> omega⟩
theorem reidx {α β : Type} {s : Finset α} {t : Finset β} {f : α → ℝ} {g : β → ℝ} (i : α → β) (j : β → α) (h1 : ∀ a, j (i a) = a)
    (h2 : ∀ a, i (j a) = a) (hm : ∀ a, a ∈ s ↔ i a ∈ t) (h : ∀ a ∈ s, f a = g (i a)) : ∑ a ∈ s, f a = ∑ a ∈ t, g a :=
  sum_equiv ⟨i, j, h1, h2⟩ hm h
macro "reorder " i:term:max j:term:max : tactic => `(tactic| (
  simp only [← Finset.sum_product']
  refine reidx $i $j (fun _ => rfl) (fun _ => rfl) (fun _ => by simp only [Finset.mem_product, mem_Os, Prod.fst_swap, Prod.snd_swap]; exact Iff.of_eq (by ac_rfl)) fun _ _ => ?_))

namespace Fam
variable (F : Fam)
def k2 (a b c d : Ix) : ℝ := F.h2 a.1 a.2 b.1 b.2 c.1 c.2 d.1 d.2
def cc (r : ℕ) (a b c : Ix) : ℝ := F.c r a.1 a.2 b.1 b.2 c.1 c.2
def SS (a b : Ix) : ℝ := F.S a.1 a.2 b.1 b.2
theorem supp {k r i j i1 j1 i2 j2 : ℕ} (h : i + qq k (F.L r) i1 j1 i2 j2 ≠ j + pp k (F.L r) i1 j1 i2 j2) :
    F.xs k r i j i1 j1 i2 j2 = 0 ∧ F.ys k r i j i1 j1 i2 j2 = 0 := by
  by_cases k0 : k = 0 <;> simp only [pp, qq, k0, if_true, if_false] at h
  --> k0 : k = 0;  h : i + (j1 + j2 + F.L r) ≠ j + (i1 + i2)
  · have : F.c r i j i1 j1 i2 j2 = 0 := if_neg (by omega)
    simp [xs, ys, k0, this]
  --> k0 : ¬k = 0;  h : i + (j1 + i2) ≠ j + (i1 + j2 + F.L r)
  · have a : F.c r i1 j1 i j i2 j2 = 0 := if_neg (by omega)
    have b : F.c r i1 j1 i2 j2 i j = 0 := if_neg (by omega)
    simp [xs, ys, k0, a, b]
theorem cp_eq (r0 R k i1 j1 i2 j2 i3 j3 i4 j4 : ℕ) : F.cp r0 R k i1 j1 i2 j2 i3 j3 i4 j4 =
    ∑ r ∈ range R, ∑ e ∈ Os F.H, F.xs k (r0 + r) e.1 e.2 i1 j1 i2 j2 * ∑ f ∈ Os F.H, F.SS e f * F.ys k (r0 + r) f.1 f.2 i3 j3 i4 j4 := by
  have key (L) : pp k 0 i1 j1 i2 j2 + qq k 0 i3 j3 i4 j4 = qq k 0 i1 j1 i2 j2 + pp k 0 i3 j3 i4 j4 ↔
      pp k L i1 j1 i2 j2 + qq k L i3 j3 i4 j4 = qq k L i1 j1 i2 j2 + pp k L i3 j3 i4 j4 := by
    unfold pp qq; /-> ⊢ (((if k = 0 then i1 + i2 else i1 + j2 + 0) + if k = 0 then j3 + j4 + 0 else j3 + i4) = (if k = 0 then j1 + j2 + 0 else j1 + i2) + if k = 0 then i3 + i4 else i3 + j4 + 0) ↔ ((if k = 0 then i1 + i2 else i1 + j2 + L) + if k = 0 then j3 + j4 + L else j3 + i4) = (if k = 0 then j1 + j2 + L else j1 + i2) + if k = 0 then i3 + i4 else i3 + j4 + L -/ split_ifs <;> omega
  rw [cp]; split_ifs with h
  --> h : pp k 0 i1 j1 i2 j2 + qq k 0 i3 j3 i4 j4 = qq k 0 i1 j1 i2 j2 + pp k 0 i3 j3 i4 j4
  --> ⊢ ∑ r ∈ range R, ∑ n ∈ range (F.cnt k i1 j1 i2 j2 (r0 + r)), F.X k i1 j1 i2 j2 (r0 + r) n * F.Y k i3 j3 i4 j4 (r0 + r) n = …
  · refine sum_congr rfl fun r _ => ?_
    --> r : ℕ;  x✝ : r ∈ range R
    --> ⊢ ∑ n ∈ range (F.cnt k i1 j1 i2 j2 (r0 + r)), F.X k i1 j1 i2 j2 (r0 + r) n * F.Y k i3 j3 i4 j4 (r0 + r) n = ∑ e ∈ Os F.H, F.xs k (r0 + r) e.1 e.2 i1 j1 i2 j2 * ∑ f ∈ Os F.H, F.SS e f * F.ys k (r0 + r) f.1 f.2 i3 j3 i4 j4
    generalize r0 + r = r
    --> x✝ : r✝ ∈ range R
    --> ⊢ ∑ n ∈ range (F.cnt k i1 j1 i2 j2 r), F.X k i1 j1 i2 j2 r n * F.Y k i3 j3 i4 j4 r n = ∑ e ∈ Os F.H, F.xs k r e.1 e.2 i1 j1 i2 j2 * ∑ f ∈ Os F.H, F.SS e f * F.ys k r f.1 f.2 i3 j3 i4 j4
    rw [key (F.L r)] at h
    --> h : pp k (F.L r) i1 j1 i2 j2 + qq k (F.L r) i3 j3 i4 j4 = qq k (F.L r) i1 j1 i2 j2 + pp k (F.L r) i3 j3 i4 j4
    have d := diag F.H (pp k (F.L r) i1 j1 i2 j2) (qq k (F.L r) i1 j1 i2 j2)
    --> d : ∀ (f : Ix → ℝ), (∀ (e : Ix), e.1 + qq k (F.L r) i1 j1 i2 j2 ≠ e.2 + pp k (F.L r) i1 j1 i2 j2 → f e = 0) → ∑ e ∈ Os F.H, f e = ∑ n ∈ range (F.H - (pp k (F.L r) i1 j1 i2 j2 - qq k (F.L r) i1 j1 i2 j2) - (qq k (F.L r) i1 j1 i2 j2 - pp k (F.L r) i1 j1 i2 j2)), f (n + (pp k (F.L r) i1 j1 i2 j2 - qq k (F.L r) i1 j1 i2 j2), n + (qq k (F.L r) i1 j1 i2 j2 - pp k (F.L r) i1 j1 i2 j2))
    rw [d _ fun e he => by rw [(F.supp he).1, zero_mul]]
    refine sum_congr rfl fun n hn => ?_
    --> n : ℕ
    --> hn : n ∈ range (F.H - (pp k (F.L r) i1 j1 i2 j2 - qq k (F.L r) i1 j1 i2 j2) - (qq k (F.L r) i1 j1 i2 j2 - pp k (F.L r) i1 j1 i2 j2))
    --> ⊢ (long)
    rw [d _ fun e he => by rw [(F.supp (by omega)).2, mul_zero]]
    have e1 : F.oi k i3 j3 i4 j4 r = F.oi k i1 j1 i2 j2 r := by unfold oi; /-> ⊢ pp k (F.L r) i3 j3 i4 j4 - qq k (F.L r) i3 j3 i4 j4 = pp k (F.L r) i1 j1 i2 j2 - qq k (F.L r) i1 j1 i2 j2 -/ omega
    have e2 : F.oj k i3 j3 i4 j4 r = F.oj k i1 j1 i2 j2 r := by unfold oj; /-> ⊢ qq k (F.L r) i3 j3 i4 j4 - pp k (F.L r) i3 j3 i4 j4 = qq k (F.L r) i1 j1 i2 j2 - pp k (F.L r) i1 j1 i2 j2 -/ omega
    unfold Y cnt; rw [e1, e2]
    exact congrArg₂ _ (if_pos (mem_range.1 hn)) (if_pos (mem_range.1 hn))
  --> h : ¬pp k 0 i1 j1 i2 j2 + qq k 0 i3 j3 i4 j4 = qq k 0 i1 j1 i2 j2 + pp k 0 i3 j3 i4 j4
  --> ⊢ 0 = ∑ r ∈ range R, ∑ e ∈ Os F.H, F.xs k (r0 + r) e.1 e.2 i1 j1 i2 j2 * ∑ f ∈ Os F.H, F.SS e f * F.ys k (r0 + r) f.1 f.2 i3 j3 i4 j4
  · refine (sum_eq_zero fun r _ => sum_eq_zero fun e _ => ?_).symm
    --> r : ℕ;  x✝¹ : r ∈ range R;  e : Ix;  x✝ : e ∈ Os F.H
    --> ⊢ F.xs k (r0 + r) e.1 e.2 i1 j1 i2 j2 * ∑ f ∈ Os F.H, F.SS e f * F.ys k (r0 + r) f.1 f.2 i3 j3 i4 j4 = 0
    generalize r0 + r = r
    --> x✝¹ : r✝ ∈ range R
    --> ⊢ F.xs k r e.1 e.2 i1 j1 i2 j2 * ∑ f ∈ Os F.H, F.SS e f * F.ys k r f.1 f.2 i3 j3 i4 j4 = 0
    rw [key (F.L r)] at h
    --> h : ¬pp k (F.L r) i1 j1 i2 j2 + qq k (F.L r) i3 j3 i4 j4 = qq k (F.L r) i1 j1 i2 j2 + pp k (F.L r) i3 j3 i4 j4
    by_cases he : e.1 + qq k (F.L r) i1 j1 i2 j2 = e.2 + pp k (F.L r) i1 j1 i2 j2
    --> he : e.1 + qq k (F.L r) i1 j1 i2 j2 = e.2 + pp k (F.L r) i1 j1 i2 j2
    · refine mul_eq_zero_of_right _ (sum_eq_zero fun f _ => ?_)
      --> f : Ix;  x✝ : f ∈ Os F.H
      by_cases hf : e.2 + f.1 = e.1 + f.2
      --> hf : e.2 + f.1 = e.1 + f.2
      · rw [(F.supp (by omega)).2, mul_zero]
      --> hf : ¬e.2 + f.1 = e.1 + f.2
      · exact mul_eq_zero_of_left (if_neg hf) _
    --> he : ¬e.1 + qq k (F.L r) i1 j1 i2 j2 = e.2 + pp k (F.L r) i1 j1 i2 j2
    · exact mul_eq_zero_of_left (F.supp he).1 _
theorem con_eq (k i1 j1 i2 j2 i3 j3 i4 j4 : ℕ) : F.con k i1 j1 i2 j2 i3 j3 i4 j4 =
    ∑ r ∈ range F.R, ∑ e ∈ Os F.H, F.xs k r e.1 e.2 i1 j1 i2 j2 * ∑ f ∈ Os F.H, F.SS e f * F.ys k r f.1 f.2 i3 j3 i4 j4 := by
  simpa only [con, cp, zero_add] using F.cp_eq 0 F.R k i1 j1 i2 j2 i3 j3 i4 j4
theorem bal : Bal F.k2 := by
  intro a b c d h
  --> a b c d : Ix;  h : a.1 + b.1 + c.2 + d.2 ≠ a.2 + b.2 + c.1 + d.1  ⊢ F.k2 a b c d = 0
  rw [k2, h2, con, con, con, if_neg (by simp [pp, qq]; omega), if_neg (by simp [pp, qq]; omega), if_neg (by simp [pp, qq]; omega), sum_eq_zero]
  --> ⊢ 0 + 0 + 0 + 2 * 0 = 0
  · simp
  --> ⊢ ∀ x ∈ range F.R, F.lam x b.1 b.2 * F.c x a.1 a.2 c.1 c.2 d.1 d.2 = 0
  intro r _; unfold lam Fam.c; /-> r : ℕ;  a✝ : r ∈ range F.R  ⊢ ((if b.1 = b.2 + F.L r then F.lamm r b.2 else 0) * if a.1 + c.2 + d.2 + F.L r = a.2 + c.1 + d.1 then if r < F.R1 then F.cm r a.1 a.2 c.1 c.2 d.1 else (F.cm r a.1 a.2 c.1 c.2 d.1 + F.cm r a.2 a.1 c.2 c.1 d.2) / 2 else 0) = 0 -/ split_ifs <;> first | omega | simp
theorem h1_bal {i1 j1 i2 j2 : ℕ} (h : j1 + i2 ≠ i1 + j2) : F.h1 i1 j1 i2 j2 = 0 := by
  rw [h1, sum_eq_zero, sum_eq_zero, sum_eq_zero]
  --> ⊢ 0 + 2 * 0 + 0 = 0
  · simp
  --> ⊢ ∀ x ∈ range F.R, F.lam x i1 j1 * F.lam x i2 j2 = 0
  · intro r _; unfold lam; /-> r : ℕ;  a✝ : r ∈ range F.R  ⊢ ((if i1 = j1 + F.L r then F.lamm r j1 else 0) * if i2 = j2 + F.L r then F.lamm r j2 else 0) = 0 -/ split_ifs <;> first | omega | simp
  --> ⊢ ∀ x ∈ range F.R, ∑ i ∈ range F.H, ∑ j ∈ range F.H, (F.nu x * F.c x i1 j1 i2 j2 i j - F.c x i1 j1 i j i2 j2) * F.ov x i j = 0
  · refine fun r _ => sum_eq_zero fun i _ => sum_eq_zero fun j _ => ?_
    --> r : ℕ;  x✝² : r ∈ range F.R;  i : ℕ;  x✝¹ : i ∈ range F.H;  j : ℕ;  x✝ : j ∈ range F.H
    --> ⊢ (F.nu r * F.c r i1 j1 i2 j2 i j - F.c r i1 j1 i j i2 j2) * F.ov r i j = 0
    by_cases e : i = j + F.L r
    --> e : i = j + F.L r
    · unfold Fam.c; rw [if_neg (by omega), if_neg (by omega)]; /-> ⊢ (F.nu r * 0 - 0) * F.ov r i j = 0 -/ simp
    --> e : ¬i = j + F.L r
    · exact mul_eq_zero_of_right _ (sum_eq_zero fun k _ => sum_eq_zero fun n _ => mul_eq_zero_of_right _ (if_neg (by omega)))
  --> ⊢ ∀ x ∈ range F.H, (∑ j ∈ range F.H, ∑ k ∈ range F.H, ∑ l ∈ range F.H, if j + k = x + l then F.S x j k l * F.con 3 i1 j1 x j i2 j2 k l else 0) = 0
  · exact fun i _ => sum_eq_zero fun j _ => sum_eq_zero fun k _ => sum_eq_zero fun l _ => ite_eq_right_iff.2 fun e =>
      mul_eq_zero_of_right _ (by rw [con, if_neg (by simp [pp, qq]; /-> i : ℕ;  x✝³ : i ∈ range F.H;  j : ℕ;  x✝² : j ∈ range F.H;  k : ℕ;  x✝¹ : k ∈ range F.H;  l : ℕ;  x✝ : l ∈ range F.H;  e : j + k = i + l  ⊢ ¬i1 + j + (j2 + k) = j1 + i + (i2 + l) -/ omega)])

set_option maxHeartbeats 2000000 in
theorem k2_sum (Γ : Ix → Ix → Ix → Ix → ℝ) : ∑ a ∈ Os F.H, ∑ b ∈ Os F.H, ∑ c ∈ Os F.H, ∑ d ∈ Os F.H, F.k2 a b c d * Γ a b c d =
    ∑ r ∈ range F.R, ((∑ p ∈ (Os F.H ×ˢ Os F.H ×ˢ Os F.H), ∑ q ∈ (Os F.H ×ˢ Os F.H ×ˢ Os F.H), F.cc r p.1 p.2.1 p.2.2 * F.cc r q.1 q.2.1 q.2.2 * (F.SS p.1 q.1 * Γ p.2.1 p.2.2 q.2.1 q.2.2
      + (F.nu r * F.SS p.2.2 q.2.2 * Γ p.1 q.2.1 p.2.1 q.1 - 2 * F.SS p.2.2 q.2.1 * Γ p.1 q.2.2 p.2.1 q.1)
      + -F.SS p.2.1 q.2.1 * Γ p.1 q.2.2 q.1 p.2.2)) +
      2 * ∑ l ∈ Os F.H, ∑ p ∈ (Os F.H ×ˢ Os F.H ×ˢ Os F.H), F.lam r l.1 l.2 * F.cc r p.1 p.2.1 p.2.2 * Γ p.1 l p.2.1 p.2.2) := by
  simp only [k2, h2, con_eq, xs, ys, if_true, if_false, one_ne_zero, OfNat.ofNat_ne_zero, OfNat.one_ne_ofNat, ← cc.eq_1]
  simp only [mul_add, add_mul, mul_sub, sub_mul, sum_add_distrib, sum_sub_distrib, mul_sum, sum_mul]
  refine congrArg₂ _ (congrArg₂ _ (congrArg₂ _ ?_ (congrArg₂ _ ?_ ?_)) ?_) ?_
  --> ⊢ ∑ x ∈ Os F.H, ∑ x_1 ∈ Os F.H, ∑ x_2 ∈ Os F.H, ∑ x_3 ∈ Os F.H, ∑ x_4 ∈ range F.R, ∑ x_5 ∈ Os F.H, ∑ i ∈ Os F.H, F.cc x_4 x_5 x x_1 * (F.SS x_5 i * F.cc x_4 i x_2 x_3) * Γ x x_1 x_2 x_3 = ∑ x ∈ range F.R, ∑ x_1 ∈ Os F.H ×ˢ Os F.H ×ˢ Os F.H, ∑ x_2 ∈ Os F.H ×ˢ Os F.H ×ˢ Os F.H, F.cc x x_1.1 x_1.2.1 x_1.2.2 * F.cc x x_2.1 x_2.2.1 x_2.2.2 * (F.SS x_1.1 x_2.1 * Γ x_1.2.1 x_1.2.2 x_2.2.1 x_2.2.2)
  · reorder (fun (a, b, c, d, r, e, f) => (r, (e, a, b), (f, c, d))) (fun (r, (e, a, b), (f, c, d)) => (a, b, c, d, r, e, f)); dsimp only; ring
  --> ⊢ ∑ x ∈ Os F.H, ∑ x_1 ∈ Os F.H, ∑ x_2 ∈ Os F.H, ∑ x_3 ∈ Os F.H, ∑ x_4 ∈ range F.R, ∑ x_5 ∈ Os F.H, ∑ i ∈ Os F.H, F.cc x_4 x x_2 x_5 * (F.SS x_5 i * (F.nu x_4 * F.cc x_4 x_3 x_1 i)) * Γ x x_1 x_2 x_3 = ∑ x ∈ range F.R, ∑ x_1 ∈ Os F.H ×ˢ Os F.H ×ˢ Os F.H, ∑ x_2 ∈ Os F.H ×ˢ Os F.H ×ˢ Os F.H, F.cc x x_1.1 x_1.2.1 x_1.2.2 * F.cc x x_2.1 x_2.2.1 x_2.2.2 * (F.nu x * F.SS x_1.2.2 x_2.2.2 * Γ x_1.1 x_2.2.1 x_1.2.1 x_2.1)
  · reorder (fun (a, b, c, d, r, e, f) => (r, (a, c, e), (d, b, f))) (fun (r, (a, c, e), (d, b, f)) => (a, b, c, d, r, e, f)); dsimp only; /-> x✝¹ : Ix × Ix × Ix × Ix × ℕ × Ix × Ix;  x✝ : x✝¹ ∈ Os F.H ×ˢ Os F.H ×ˢ Os F.H ×ˢ Os F.H ×ˢ range F.R ×ˢ Os F.H ×ˢ Os F.H  ⊢ (long) -/ ring
  --> ⊢ ∑ x ∈ Os F.H, ∑ x_1 ∈ Os F.H, ∑ x_2 ∈ Os F.H, ∑ x_3 ∈ Os F.H, ∑ x_4 ∈ range F.R, ∑ x_5 ∈ Os F.H, ∑ i ∈ Os F.H, F.cc x_4 x x_2 x_5 * (F.SS x_5 i * (2 * F.cc x_4 x_3 i x_1)) * Γ x x_1 x_2 x_3 = ∑ x ∈ range F.R, ∑ x_1 ∈ Os F.H ×ˢ Os F.H ×ˢ Os F.H, ∑ x_2 ∈ Os F.H ×ˢ Os F.H ×ˢ Os F.H, F.cc x x_1.1 x_1.2.1 x_1.2.2 * F.cc x x_2.1 x_2.2.1 x_2.2.2 * (2 * F.SS x_1.2.2 x_2.2.1 * Γ x_1.1 x_2.2.2 x_1.2.1 x_2.1)
  · reorder (fun (a, b, c, d, r, e, f) => (r, (a, c, e), (d, f, b))) (fun (r, (a, c, e), (d, f, b)) => (a, b, c, d, r, e, f)); dsimp only; ring
  --> ⊢ ∑ x ∈ Os F.H, ∑ x_1 ∈ Os F.H, ∑ x_2 ∈ Os F.H, ∑ x_3 ∈ Os F.H, ∑ x_4 ∈ range F.R, ∑ x_5 ∈ Os F.H, ∑ i ∈ Os F.H, F.cc x_4 x x_5 x_3 * (F.SS x_5 i * -F.cc x_4 x_2 i x_1) * Γ x x_1 x_2 x_3 = ∑ x ∈ range F.R, ∑ x_1 ∈ Os F.H ×ˢ Os F.H ×ˢ Os F.H, ∑ x_2 ∈ Os F.H ×ˢ Os F.H ×ˢ Os F.H, F.cc x x_1.1 x_1.2.1 x_1.2.2 * F.cc x x_2.1 x_2.2.1 x_2.2.2 * (-F.SS x_1.2.1 x_2.2.1 * Γ x_1.1 x_2.2.2 x_2.1 x_1.2.2)
  · reorder (fun (a, b, c, d, r, e, f) => (r, (a, e, d), (c, f, b))) (fun (r, (a, e, d), (c, f, b)) => (a, b, c, d, r, e, f)); dsimp only; ring
  --> ⊢ ∑ x ∈ Os F.H, ∑ x_1 ∈ Os F.H, ∑ x_2 ∈ Os F.H, ∑ x_3 ∈ Os F.H, ∑ i ∈ range F.R, 2 * (F.lam i x_1.1 x_1.2 * F.cc i x x_2 x_3) * Γ x x_1 x_2 x_3 = ∑ x ∈ range F.R, ∑ x_1 ∈ Os F.H, ∑ i ∈ Os F.H ×ˢ Os F.H ×ˢ Os F.H, 2 * (F.lam x x_1.1 x_1.2 * F.cc x i.1 i.2.1 i.2.2 * Γ i.1 x_1 i.2.1 i.2.2)
  · reorder (fun (a, b, c, d, r) => (r, b, a, c, d)) (fun (r, b, a, c, d) => (a, b, c, d, r)); dsimp only; /-> x✝¹ : Ix × Ix × Ix × Ix × ℕ;  x✝ : x✝¹ ∈ Os F.H ×ˢ Os F.H ×ˢ Os F.H ×ˢ Os F.H ×ˢ range F.R  ⊢ 2 * (F.lam x✝¹.2.2.2.2 x✝¹.2.1.1 x✝¹.2.1.2 * F.cc x✝¹.2.2.2.2 x✝¹.1 x✝¹.2.2.1 x✝¹.2.2.2.1) * Γ x✝¹.1 x✝¹.2.1 x✝¹.2.2.1 x✝¹.2.2.2.1 = 2 * (F.lam x✝¹.2.2.2.2 x✝¹.2.1.1 x✝¹.2.1.2 * F.cc x✝¹.2.2.2.2 x✝¹.1 x✝¹.2.2.1 x✝¹.2.2.2.1 * Γ x✝¹.1 x✝¹.2.1 x✝¹.2.2.1 x✝¹.2.2.2.1) -/ ring
theorem sum_Os (H : ℕ) (f : ℕ → ℕ → ℝ) : ∑ i ∈ range H, ∑ j ∈ range H, f i j = ∑ e ∈ Os H, f e.1 e.2 := (sum_product' ..).symm
set_option maxHeartbeats 2000000 in
theorem h1_sum (γ : Ix → Ix → ℝ) : ∑ a ∈ Os F.H, ∑ b ∈ Os F.H, F.h1 a.1 a.2 b.1 b.2 * γ a b =
    ∑ r ∈ range F.R, ((∑ p ∈ (Os F.H ×ˢ Os F.H ×ˢ Os F.H), ∑ q ∈ (Os F.H ×ˢ Os F.H ×ˢ Os F.H), F.cc r p.1 p.2.1 p.2.2 * F.cc r q.1 q.2.1 q.2.2 *
      ((F.nu r * F.SS p.2.2 q.2.2 * F.SS p.2.1 q.2.1 - F.SS p.2.2 q.2.1 * F.SS p.2.1 q.2.2) * γ p.1 q.1)) +
      2 * (∑ p ∈ (Os F.H ×ˢ Os F.H ×ˢ Os F.H), ∑ k ∈ range 2 ×ˢ range F.nb, F.cc r p.1 p.2.1 p.2.2 * F.beta r k.1 k.2 *
        (F.nu r * Sg (F.b + F.bb k.1) p.2.2.1 p.2.2.2 (k.2 + F.L r) k.2 * γ p.1 p.2.1 - Sg (F.b + F.bb k.1) p.2.1.1 p.2.1.2 (k.2 + F.L r) k.2 * γ p.1 p.2.2)) +
      ∑ a ∈ Os F.H, ∑ b ∈ Os F.H, F.lam r a.1 a.2 * F.lam r b.1 b.2 * γ a b) := by
  have e (i j k l) (x : ℝ) : (if j + k = i + l then F.S i j k l * x else 0) = F.S i j k l * x := by
    split_ifs with h <;> simp [S, Sg, h]
  simp only [h1, e, sum_Os, con_eq, xs, ys, if_false, OfNat.ofNat_ne_zero, OfNat.ofNat_ne_one, show (3 : ℕ) ≠ 2 by decide, ← cc.eq_1, ← SS.eq_1, ov]
  simp only [mul_add, add_mul, mul_sub, sub_mul, sum_add_distrib, sum_sub_distrib, mul_sum, sum_mul]
  refine congrArg₂ _ (congrArg₂ _ (congrArg₂ _ ?_ ?_) (congrArg₂ _ ?_ ?_)) ?_
  · reorder (fun (a, b, c, d, r, e, f) => (r, (a, c, e), (b, d, f))) (fun (r, (a, c, e), (b, d, f)) => (a, b, c, d, r, e, f)); dsimp only; ring
  --> ⊢ ∑ x ∈ Os F.H, ∑ x_1 ∈ Os F.H, ∑ x_2 ∈ Os F.H, ∑ x_3 ∈ Os F.H, ∑ x_4 ∈ range F.R, ∑ x_5 ∈ Os F.H, ∑ i ∈ Os F.H, F.SS x_2 x_3 * (F.cc x_4 x x_2 x_5 * (F.SS x_5 i * (1 * F.cc x_4 x_1 i x_3))) * γ x x_1 = ∑ x ∈ range F.R, ∑ x_1 ∈ Os F.H ×ˢ Os F.H ×ˢ Os F.H, ∑ x_2 ∈ Os F.H ×ˢ Os F.H ×ˢ Os F.H, F.cc x x_1.1 x_1.2.1 x_1.2.2 * F.cc x x_2.1 x_2.2.1 x_2.2.2 * (F.SS x_1.2.2 x_2.2.1 * F.SS x_1.2.1 x_2.2.2 * γ x_1.1 x_2.1)
  · reorder (fun (a, b, c, d, r, e, f) => (r, (a, c, e), (b, f, d))) (fun (r, (a, c, e), (b, f, d)) => (a, b, c, d, r, e, f)); dsimp only; ring
  · reorder (fun (a, b, r, e, k) => (r, (a, b, e), k)) (fun (r, (a, b, e), k) => (a, b, r, e, k)); dsimp only; /-> x✝¹ : Ix × Ix × ℕ × Ix × ℕ × ℕ;  x✝ : x✝¹ ∈ Os F.H ×ˢ Os F.H ×ˢ range F.R ×ˢ Os F.H ×ˢ range 2 ×ˢ range F.nb  ⊢ (long) -/ ring
  · reorder (fun (a, b, r, e, k) => (r, (a, e, b), k)) (fun (r, (a, e, b), k) => (a, b, r, e, k)); dsimp only; ring
  --> ⊢ ∑ x ∈ Os F.H, ∑ x_1 ∈ Os F.H, ∑ i ∈ range F.R, F.lam i x.1 x.2 * F.lam i x_1.1 x_1.2 * γ x x_1 = ∑ x ∈ range F.R, ∑ a ∈ Os F.H, ∑ b ∈ Os F.H, F.lam x a.1 a.2 * F.lam x b.1 b.2 * γ a b
  · reorder (fun (a, b, r) => (r, a, b)) (fun (r, a, b) => (a, b, r)); /-> x✝¹ : Ix × Ix × ℕ;  x✝ : x✝¹ ∈ Os F.H ×ˢ Os F.H ×ˢ range F.R  ⊢ (long) -/ rfl

variable (hb : 0 < F.b) (hx : 0 < F.bx)
def o (a : Ix) : Ob := ⟨F.b, hb, a⟩
def v (r : ℕ) (k : Ix) : Ob := ⟨F.bb k.1, by unfold bb; split_ifs <;> assumption, (k.2 + F.L r, k.2)⟩
/-- The whole one-body part, and the part of it that is linear in `β`. -/
def qT (γ : Ob → Ob → ℝ) : ℝ := (∑ a ∈ Os F.H, ∑ b ∈ Os F.H, F.h1 a.1 a.2 b.1 b.2 * γ (F.o hb a) (F.o hb b)) +
  ∑ r ∈ range F.R, 2 * ∑ l ∈ Os F.H, ∑ k ∈ range 2 ×ˢ range F.nb, F.lam r l.1 l.2 * F.beta r k.1 k.2 * γ (F.o hb l) (F.v hb hx r k)
def q1 (γ : Ob → Ob → ℝ) : ℝ := ∑ r ∈ range F.R,
  (2 * (∑ l ∈ Os F.H, ∑ k ∈ range 2 ×ˢ range F.nb, F.lam r l.1 l.2 * F.beta r k.1 k.2 * γ (F.o hb l) (F.v hb hx r k)) +
    2 * ∑ p ∈ (Os F.H ×ˢ Os F.H ×ˢ Os F.H), ∑ k ∈ range 2 ×ˢ range F.nb, F.cc r p.1 p.2.1 p.2.2 * F.beta r k.1 k.2 *
      (F.nu r * Sg (F.b + F.bb k.1) p.2.2.1 p.2.2.2 (k.2 + F.L r) k.2 * γ (F.o hb p.1) (F.o hb p.2.1) -
        Sg (F.b + F.bb k.1) p.2.1.1 p.2.1.2 (k.2 + F.L r) k.2 * γ (F.o hb p.1) (F.o hb p.2.2)))
def q2 (Γ : Ob → Ob → Ob → Ob → ℝ) : ℝ :=
  ∑ a ∈ Os F.H, ∑ b ∈ Os F.H, ∑ c ∈ Os F.H, ∑ d ∈ Os F.H, F.k2 a b c d * Γ (F.o hb a) (F.o hb b) (F.o hb c) (F.o hb d)
set_option maxHeartbeats 2000000 in
theorem sos {γ Γ} (h : ∀ r < F.R, T2 (F.nu r) Ob.S γ Γ) :
    0 ≤ F.qT hb hx γ + F.q2 hb Γ + F.cst ∧ 0 ≤ F.qT hb hx γ + F.q2 hb Γ - F.q1 hb hx γ := by
  have k (r) (hr : r ∈ range F.R) (be) := h r (mem_range.1 hr) _ _ _ (Os F.H ×ˢ Os F.H ×ˢ Os F.H) (Os F.H) (range 2 ×ˢ range F.nb) (fun p => F.cc r p.1 p.2.1 p.2.2)
    (fun l => F.lam r l.1 l.2) be (fun p => F.o hb p.1) (fun p => F.o hb p.2.1) (fun p => F.o hb p.2.2) (F.o hb) (F.v hb hx r)
  have s1 (a b) : (F.o hb a).S (F.o hb b) = F.SS a b := rfl
  have s2 (a r k) : (F.o hb a).S (F.v hb hx r k) = Sg (F.b + F.bb k.1) a.1 a.2 (k.2 + F.L r) k.2 := rfl
  have s3 : F.cst = ∑ r ∈ range F.R, ∑ k ∈ range 2 ×ˢ range F.nb, ∑ l ∈ range 2 ×ˢ range F.nb,
      F.beta r k.1 k.2 * F.beta r l.1 l.2 * (F.nu r * (F.v hb hx r k).S (F.v hb hx r l)) := by simp only [sum_product]; /-> ⊢ F.cst = ∑ x ∈ range F.R, ∑ x_1 ∈ range 2, ∑ x_2 ∈ range F.nb, ∑ x_3 ∈ range 2, ∑ x_4 ∈ range F.nb, F.beta x x_1 x_2 * F.beta x x_3 x_4 * (F.nu x * (F.v hb hx x (x_1, x_2)).S (F.v hb hx x (x_3, x_4))) -/ rfl
  have s4 (c a b d s g e : ℝ) : c * (a + b - d - s * g + e) = c * (a + (b - d) + -s * g) + c * e := by ring
  simp only [s1, s2, s4, sum_add_distrib] at k
  rw [qT, q1, q2, F.k2_sum, F.h1_sum, s3, ← sum_add_distrib, ← sum_add_distrib, ← sum_add_distrib, ← sum_sub_distrib]
  refine ⟨sum_nonneg fun r hr => ?_, sum_nonneg fun r hr => ?_⟩
  --> r : ℕ;  hr : r ∈ range F.R  ⊢ (long)
  · exact (k r hr fun k => F.beta r k.1 k.2).trans_eq (by ring)
  --> r : ℕ;  hr : r ∈ range F.R  ⊢ (long)
  · have := k r hr fun _ => 0
    simp only [mul_zero, zero_mul, sum_const_zero] at this
    exact this.trans_eq (by ring)

def symb (ξ : Space) (a b : Ob) : ℝ := (a.f ξ * conj (b.f ξ)).re
theorem rep_qT : Rep (fun s z => F.qT hb hx (s.g1 z)) fun ξ => F.qT hb hx (symb ξ) :=
  (Rep.sum _ fun _ _ => Rep.sum _ fun _ _ => (Rep.base _ _).mul _).add
    (Rep.sum _ fun _ _ => (Rep.sum _ fun _ _ => Rep.sum _ fun _ _ => (Rep.base _ _).mul _).mul 2)
theorem rep_q1 : Rep (fun s z => F.q1 hb hx (s.g1 z)) fun ξ => F.q1 hb hx (symb ξ) := by
  simp only [q1, sub_eq_add_neg, ← neg_mul]
  exact Rep.sum _ fun _ _ => ((Rep.sum _ fun _ _ => Rep.sum _ fun _ _ => (Rep.base _ _).mul _).mul 2).add
    ((Rep.sum _ fun _ _ => Rep.sum _ fun _ _ => (((Rep.base _ _).mul _).add ((Rep.base _ _).mul _)).mul _).mul 2)
theorem qT_symb (ξ : Space) : F.qT hb hx (symb ξ) =
    ∑ k ∈ range 2, rexp (-(F.b + F.bb k) * ‖ξ‖ ^ 2) * ∑ l ∈ range (2 * F.H + F.nb), (‖ξ‖ ^ 2) ^ l * F.oc k l := by
  have e (a b : Ob) (h : a.a.2 + b.a.1 = a.a.1 + b.a.2) : symb ξ a b = rexp (-(a.b + b.b) * ‖ξ‖ ^ 2) * (‖ξ‖ ^ 2) ^ (a.a.1 + b.a.2) := by
    rw [symb, mul_comm, Ob.f, Ob.f, mono, mono, mo_mul, add_comm b.a.1, h, add_comm b.a.2, mo, ← mul_pow, Complex.mul_conj', zz.norm_map, add_comm b.b, mul_comm]
    --> ⊢ (↑(rexp (-(a.b + b.b) * ‖ξ‖ ^ 2)) * (↑‖ξ‖ ^ 2) ^ (a.a.1 + b.a.2)).re = …
    norm_cast
  generalize ‖ξ‖ ^ 2 = t at e
  --> t : ℝ
  --> e : ∀ (a b : Ob), a.a.2 + b.a.1 = a.a.1 + b.a.2 → symb ξ a b = rexp (-(a.b + b.b) * t) * t ^ (a.a.1 + b.a.2)
  --> ⊢ F.qT hb hx (symb ξ) = ∑ k ∈ range 2, rexp (-(F.b + F.bb k) * t) * ∑ l ∈ range (2 * F.H + F.nb), t ^ l * F.oc k l
  simp only [qT, oc, sum_Os, mul_add, sum_add_distrib]
  refine congrArg₂ _ ?_ ?_
  --> ⊢ ∑ a ∈ Os F.H, ∑ b ∈ Os F.H, F.h1 a.1 a.2 b.1 b.2 * symb ξ (F.o hb a) (F.o hb b) = ∑ x ∈ range 2, rexp (-(F.b + F.bb x) * t) * ∑ x_1 ∈ range (2 * F.H + F.nb), t ^ x_1 * if x = 0 then ∑ e ∈ Os F.H, ∑ e_1 ∈ Os F.H, if e.1 + e_1.2 = x_1 then F.h1 e.1 e.2 e_1.1 e_1.2 else 0 else 0
  · rw [sum_range_succ, sum_range_one]
    --> ⊢ … = (rexp (-(F.b + F.bb 0) * t) * ∑ x ∈ range (2 * F.H + F.nb), t ^ x * if 0 = 0 then ∑ e ∈ Os F.H, ∑ e_1 ∈ Os F.H, if e.1 + e_1.2 = x then F.h1 e.1 e.2 e_1.1 e_1.2 else 0 else 0) + rexp (-(F.b + F.bb 1) * t) * ∑ x ∈ range (2 * F.H + F.nb), t ^ x * if 1 = 0 then ∑ e ∈ Os F.H, ∑ e_1 ∈ Os F.H, if e.1 + e_1.2 = x then F.h1 e.1 e.2 e_1.1 e_1.2 else 0 else 0
    simp only [one_ne_zero, if_false, if_true, mul_zero, sum_const_zero, add_zero, mul_sum, sum_comm (t := Os F.H) (s := range (2 * F.H + F.nb)), mul_ite, sum_ite_eq]
    --> ⊢ … = ∑ x ∈ Os F.H, ∑ x_1 ∈ Os F.H, if x.1 + x_1.2 ∈ range (2 * F.H + F.nb) then rexp (-(F.b + F.bb 0) * t) * (t ^ (x.1 + x_1.2) * F.h1 x.1 x.2 x_1.1 x_1.2) else 0
    refine sum_congr rfl fun a ha => sum_congr rfl fun b hb' => ?_
    --> a : Ix;  ha : a ∈ Os F.H;  b : Ix;  hb' : b ∈ Os F.H
    --> ⊢ … = if a.1 + b.2 ∈ range (2 * F.H + F.nb) then rexp (-(F.b + F.bb 0) * t) * (t ^ (a.1 + b.2) * F.h1 a.1 a.2 b.1 b.2) else 0
    rw [if_pos (by simp only [mem_Os, mem_range] at *; /-> ha : a.1 < F.H ∧ a.2 < F.H;  hb' : b.1 < F.H ∧ b.2 < F.H  ⊢ a.1 + b.2 < 2 * F.H + F.nb -/ omega)]
    --> ⊢ F.h1 a.1 a.2 b.1 b.2 * symb ξ (F.o hb a) (F.o hb b) = rexp (-(F.b + F.bb 0) * t) * (t ^ (a.1 + b.2) * F.h1 a.1 a.2 b.1 b.2)
    by_cases h : a.2 + b.1 = a.1 + b.2
    --> h : a.2 + b.1 = a.1 + b.2
    · rw [e _ _ h]; simp only [o, bb, if_true]; /-> ⊢ F.h1 a.1 a.2 b.1 b.2 * (rexp (-(F.b + F.b) * t) * t ^ (a.1 + b.2)) = rexp (-(F.b + F.b) * t) * … -/ ring
    --> h : ¬a.2 + b.1 = a.1 + b.2
    · simp [F.h1_bal h]
  --> ⊢ ∑ r ∈ range F.R, 2 * ∑ l ∈ Os F.H, ∑ k ∈ range 2 ×ˢ range F.nb, F.lam r l.1 l.2 * F.beta r k.1 k.2 * symb ξ (F.o hb l) (F.v hb hx r k) = ∑ x ∈ range 2, rexp (-(F.b + F.bb x) * t) * ∑ x_1 ∈ range (2 * F.H + F.nb), t ^ x_1 * (2 * ∑ x_2 ∈ range F.R, ∑ e ∈ Os F.H, ∑ n ∈ range F.nb, if e.1 + n = x_1 then F.lam x_2 e.1 e.2 * F.beta x_2 x n else 0)
  · simp only [sum_product, mul_sum, sum_comm (s := Os F.H) (t := range 2)]
    --> ⊢ ∑ x ∈ range F.R, ∑ x_1 ∈ range 2, ∑ x_2 ∈ Os F.H, ∑ i ∈ range F.nb, 2 * (F.lam x x_2.1 x_2.2 * F.beta x x_1 i * symb ξ (F.o hb x_2) (F.v hb hx x (x_1, i))) = ∑ x ∈ range 2, ∑ x_1 ∈ range (2 * F.H + F.nb), ∑ x_2 ∈ range F.R, ∑ x_3 ∈ Os F.H, ∑ i ∈ range F.nb, rexp (-(F.b + F.bb x) * t) * (t ^ x_1 * (2 * if x_3.1 + i = x_1 then F.lam x_2 x_3.1 x_3.2 * F.beta x_2 x i else 0))
    rw [sum_comm]; refine sum_congr rfl fun k _ => .symm ?_
    --> k : ℕ;  x✝ : k ∈ range 2
    --> ⊢ ∑ x ∈ range (2 * F.H + F.nb), ∑ x_1 ∈ range F.R, ∑ x_2 ∈ Os F.H, ∑ i ∈ range F.nb, rexp (-(F.b + F.bb k) * t) * (t ^ x * (2 * if x_2.1 + i = x then F.lam x_1 x_2.1 x_2.2 * F.beta x_1 k i else 0)) = ∑ x ∈ range F.R, ∑ x_1 ∈ Os F.H, ∑ i ∈ range F.nb, 2 * (F.lam x x_1.1 x_1.2 * F.beta x k i * symb ξ (F.o hb x_1) (F.v hb hx x (k, i)))
    rw [sum_comm]; refine sum_congr rfl fun r _ => ?_
    --> r : ℕ;  x✝ : r ∈ range F.R
    --> ⊢ ∑ x ∈ range (2 * F.H + F.nb), ∑ x_1 ∈ Os F.H, ∑ i ∈ range F.nb, rexp (-(F.b + F.bb k) * t) * (t ^ x * (2 * if x_1.1 + i = x then F.lam r x_1.1 x_1.2 * F.beta r k i else 0)) = ∑ x ∈ Os F.H, ∑ i ∈ range F.nb, 2 * (F.lam r x.1 x.2 * F.beta r k i * symb ξ (F.o hb x) (F.v hb hx r (k, i)))
    rw [sum_comm]; refine sum_congr rfl fun a ha => ?_
    --> a : Ix;  ha : a ∈ Os F.H
    --> ⊢ ∑ x ∈ range (2 * F.H + F.nb), ∑ i ∈ range F.nb, rexp (-(F.b + F.bb k) * t) * (t ^ x * (2 * if a.1 + i = x then F.lam r a.1 a.2 * F.beta r k i else 0)) = ∑ i ∈ range F.nb, 2 * (F.lam r a.1 a.2 * F.beta r k i * symb ξ (F.o hb a) (F.v hb hx r (k, i)))
    rw [sum_comm]; refine sum_congr rfl fun n hn => ?_
    --> n : ℕ;  hn : n ∈ range F.nb
    --> ⊢ ∑ x ∈ range (2 * F.H + F.nb), rexp (-(F.b + F.bb k) * t) * (t ^ x * (2 * if a.1 + n = x then F.lam r a.1 a.2 * F.beta r k n else 0)) = 2 * (F.lam r a.1 a.2 * F.beta r k n * symb ξ (F.o hb a) (F.v hb hx r (k, n)))
    simp only [mul_ite, mul_zero, sum_ite_eq]
    --> ⊢ (if a.1 + n ∈ range (2 * F.H + F.nb) then rexp (-(F.b + F.bb k) * t) * (t ^ (a.1 + n) * (2 * (F.lam r a.1 a.2 * F.beta r k n))) else 0) = …
    rw [if_pos (by simp only [mem_Os, mem_range] at *; omega), lam]
    --> ⊢ rexp (-(F.b + F.bb k) * t) * (t ^ (a.1 + n) * (2 * ((if a.1 = a.2 + F.L r then F.lamm r a.2 else 0) * F.beta r k n))) = 2 * ((if a.1 = a.2 + F.L r then F.lamm r a.2 else 0) * F.beta r k n * …)
    split_ifs with h
    --> h : a.1 = a.2 + F.L r
    --> ⊢ rexp (-(F.b + F.bb k) * t) * (t ^ (a.1 + n) * (2 * (F.lamm r a.2 * F.beta r k n))) = 2 * (F.lamm r a.2 * F.beta r k n * …)
    · rw [e _ _ (by simp only [o, v]; omega)]; simp only [o, v]; /-> ⊢ … = 2 * (F.lamm r a.2 * F.beta r k n * (rexp (-(F.b + F.bb k) * t) * t ^ (a.1 + n))) -/ ring
    --> h : ¬a.1 = a.2 + F.L r
    --> ⊢ rexp (-(F.b + F.bb k) * t) * (t ^ (a.1 + n) * (2 * (0 * F.beta r k n))) = 2 * (0 * F.beta r k n * …)
    · simp
end Fam
end EG
end

/-! The two-body kernel at fixed total momentum, and its four symmetry blocks. -/
noncomputable section
namespace EG
open Real Finset

theorem red (H J m n : ℕ) (f : ℕ → ℕ → ℕ → ℕ → ℝ) :
    (∑ x ∈ range H, ∑ y ∈ range H, if n ≤ x + y ∧ m + x + y ≤ J then kr x y n * ∑ w ∈ range (min H (J + 1 - (x + y)) - (J + 1 - (x + y + H))),
      kr (w + (J + 1 - (x + y + H))) (J - (x + y) - (w + (J + 1 - (x + y + H)))) m * f (w + (J + 1 - (x + y + H))) (J - (x + y) - (w + (J + 1 - (x + y + H)))) x y else 0) =
    ∑ u ∈ Os H, ∑ v ∈ Os H, if v.1 + v.2 + u.1 + u.2 = J then kr u.1 u.2 n * (kr v.1 v.2 m * f v.1 v.2 u.1 u.2) else 0 := by
  rw [Fam.sum_Os]
  --> ⊢ (∑ e ∈ Os H, if n ≤ e.1 + e.2 ∧ m + e.1 + e.2 ≤ J then kr e.1 e.2 n * ∑ w ∈ range (min H (J + 1 - (e.1 + e.2)) - (J + 1 - (e.1 + e.2 + H))), kr (w + (J + 1 - (e.1 + e.2 + H))) (J - (e.1 + e.2) - (w + (J + 1 - (e.1 + e.2 + H)))) m * f (w + (J + 1 - (e.1 + e.2 + H))) (J - (e.1 + e.2) - (w + (J + 1 - (e.1 + e.2 + H)))) e.1 e.2 else 0) = …
  refine sum_congr rfl fun ⟨x, y⟩ _ => ?_
  --> x✝¹ : Ix;  x y : ℕ;  x✝ : (x, y) ∈ Os H  ⊢ (long)
  dsimp only
  --> ⊢ (if n ≤ x + y ∧ m + x + y ≤ J then kr x y n * ∑ w ∈ range (min H (J + 1 - (x + y)) - (J + 1 - (x + y + H))), kr (w + (J + 1 - (x + y + H))) (J - (x + y) - (w + (J + 1 - (x + y + H)))) m * f (w + (J + 1 - (x + y + H))) (J - (x + y) - (w + (J + 1 - (x + y + H)))) x y else 0) = ∑ v ∈ Os H, if v.1 + v.2 + x + y = J then kr x y n * (kr v.1 v.2 m * f v.1 v.2 x y) else 0
  split_ifs with h
  --> h : n ≤ x + y ∧ m + x + y ≤ J
  --> ⊢ kr x y n * ∑ w ∈ range (min H (J + 1 - (x + y)) - (J + 1 - (x + y + H))), kr (w + (J + 1 - (x + y + H))) (J - (x + y) - (w + (J + 1 - (x + y + H)))) m * f (w + (J + 1 - (x + y + H))) (J - (x + y) - (w + (J + 1 - (x + y + H)))) x y = ∑ v ∈ Os H, if v.1 + v.2 + x + y = J then kr x y n * (kr v.1 v.2 m * f v.1 v.2 x y) else 0
  · rw [mul_sum]
    --> ⊢ ∑ i ∈ …, kr x y n * (kr (i + (J + 1 - (x + y + H))) (J - (x + y) - (i + (J + 1 - (x + y + H)))) m * f (i + (J + 1 - (x + y + H))) (J - (x + y) - (i + (J + 1 - (x + y + H)))) x y) = …
    refine sum_of_injOn (fun w => (w + (J + 1 - (x + y + H)), J - (x + y) - (w + (J + 1 - (x + y + H)))))
      (fun a _ b _ h => Nat.add_right_cancel (congrArg Prod.fst h)) (fun w hw => ?_) (fun e he hn => if_neg fun k => hn ?_) fun w hw => (if_pos ?_).symm
    --> w : ℕ;  hw : w ∈ ↑(range (min H (J + 1 - (x + y)) - (J + 1 - (x + y + H))))
    --> ⊢ (fun w => (w + (J + 1 - (x + y + H)), J - (x + y) - (w + (J + 1 - (x + y + H))))) w ∈ ↑(Os H)
    · simp only [mem_coe, mem_range, mem_Os] at hw ⊢; /-> hw : w < min H (J + 1 - (x + y)) - (J + 1 - (x + y + H))  ⊢ w + (J + 1 - (x + y + H)) < H ∧ J - (x + y) - (w + (J + 1 - (x + y + H))) < H -/ omega
    --> e : Ix;  he : e ∈ Os H
    --> hn : e ∉ (fun w => (w + (J + 1 - (x + y + H)), J - (x + y) - (w + (J + 1 - (x + y + H))))) '' ↑(range (min H (J + 1 - (x + y)) - (J + 1 - (x + y + H))))
    --> k : e.1 + e.2 + x + y = J
    --> ⊢ e ∈ (fun w => (w + (J + 1 - (x + y + H)), J - (x + y) - (w + (J + 1 - (x + y + H))))) '' ↑(range …)
    · rw [mem_Os] at he
      --> he : e.1 < H ∧ e.2 < H
      exact ⟨e.1 - (J + 1 - (x + y + H)), by simp only [mem_coe, mem_range]; omega, by ext <;> dsimp only <;> omega⟩
    --> w : ℕ;  hw : w ∈ range (min H (J + 1 - (x + y)) - (J + 1 - (x + y + H)))
    --> ⊢ (w + (J + 1 - (x + y + H)), J - (x + y) - (w + (J + 1 - (x + y + H)))).1 + (w + (J + 1 - (x + y + H)), J - (x + y) - (w + (J + 1 - (x + y + H)))).2 + x + y = J
    · simp only [mem_range] at hw ⊢; /-> hw : w < min H (J + 1 - (x + y)) - (J + 1 - (x + y + H))  ⊢ w + (J + 1 - (x + y + H)) + (J - (x + y) - (w + (J + 1 - (x + y + H)))) + x + y = J -/ omega
  --> h : ¬(n ≤ x + y ∧ m + x + y ≤ J)
  --> ⊢ 0 = ∑ v ∈ Os H, if v.1 + v.2 + x + y = J then kr x y n * (kr v.1 v.2 m * f v.1 v.2 x y) else 0
  · refine (sum_eq_zero fun v _ => ite_eq_right_iff.2 fun e => ?_).symm
    --> v : Ix;  x✝ : v ∈ Os H;  e : v.1 + v.2 + x + y = J  ⊢ kr x y n * (kr v.1 v.2 m * f v.1 v.2 x y) = 0
    rcases (by omega : x + y < n ∨ v.1 + v.2 < m) with k | k <;> simp [kr_zero k]

namespace Fam
variable (F : Fam)
def kf (a b c d : Ix) : ℝ := F.h2f a.1 a.2 b.1 b.2 c.1 c.2 d.1 d.2
theorem con_symm {k : ℕ} (h : k = 0 ∨ k = 2) (i1 j1 i2 j2 i3 j3 i4 j4 : ℕ) : F.con k i1 j1 i2 j2 i3 j3 i4 j4 = F.con k i3 j3 i4 j4 i1 j1 i2 j2 := by
  simp only [con_eq, mul_sum]
  --> ⊢ ∑ x ∈ range F.R, ∑ x_1 ∈ Os F.H, ∑ i ∈ Os F.H, F.xs k x x_1.1 x_1.2 i1 j1 i2 j2 * (F.SS x_1 i * F.ys k x i.1 i.2 i3 j3 i4 j4) = ∑ x ∈ range F.R, ∑ x_1 ∈ Os F.H, ∑ i ∈ Os F.H, F.xs k x x_1.1 x_1.2 i3 j3 i4 j4 * (F.SS x_1 i * F.ys k x i.1 i.2 i1 j1 i2 j2)
  refine sum_congr rfl fun r _ => sum_comm.trans (sum_congr rfl fun e _ => sum_congr rfl fun f _ => ?_)
  --> r : ℕ;  x✝² : r ∈ range F.R;  e : Ix;  x✝¹ : e ∈ Os F.H;  f : Ix;  x✝ : f ∈ Os F.H
  --> ⊢ F.xs k r f.1 f.2 i1 j1 i2 j2 * (F.SS f e * F.ys k r e.1 e.2 i3 j3 i4 j4) = F.xs k r e.1 e.2 i3 j3 i4 j4 * (F.SS e f * F.ys k r f.1 f.2 i1 j1 i2 j2)
  have : F.SS f e = F.SS e f := by
    simp only [SS, S, Sg]; /-> ⊢ (if f.2 + e.1 = f.1 + e.2 then gm (2 * (f.2 + e.1)) (F.b + F.b) else 0) = if e.2 + f.1 = e.1 + f.2 then gm (2 * (e.2 + f.1)) (F.b + F.b) else 0 -/ split_ifs <;> first | omega | rfl | (congr 2; omega)
  rcases h with rfl | rfl <;> simp [xs, ys, this] <;> ring
def A (j1 j2 i3 i4 m n : ℕ) : ℝ := if F.wB j1 j2 i3 i4 = 0 then 0 else F.At (F.idx j1 j2 i3 i4) m n
def W (m1 m n n2 l : ℕ) : ℝ := F.Wt m1 n2 m n l
theorem both_eq (ok : F.OK) (k i1 j1 i2 j2 i3 j3 i4 j4 : ℕ) :
    F.both k i1 j1 i2 j2 i3 j3 i4 j4 = F.con k i1 j1 i2 j2 i3 j3 i4 j4 + F.con k j1 i1 j2 i2 j3 i3 j4 i4 := by
  obtain ⟨h1, h2⟩ := ok.1
  --> h1 : F.R1 ≤ F.R;  h2 : ∀ r < F.R - F.R1, F.L (F.R1 + r) = 0
  clear ok
  rw [con_eq, con_eq, ← Nat.add_sub_cancel' h1, sum_range_add, sum_range_add, add_add_add_comm]
  simp only [both, cp_eq, zero_add, two_mul]
  refine congrArg _ (congrArg _ (sum_congr rfl fun r hr => ?_))
  --> r : ℕ;  hr : r ∈ range (F.R - F.R1)
  --> ⊢ ∑ e ∈ Os F.H, F.xs k (F.R1 + r) e.1 e.2 i1 j1 i2 j2 * ∑ f ∈ Os F.H, F.SS e f * F.ys k (F.R1 + r) f.1 f.2 i3 j3 i4 j4 = ∑ e ∈ Os F.H, F.xs k (F.R1 + r) e.1 e.2 j1 i1 j2 i2 * ∑ f ∈ Os F.H, F.SS e f * F.ys k (F.R1 + r) f.1 f.2 j3 i3 j4 i4
  have L0 := h2 r (mem_range.1 hr)
  --> L0 : F.L (F.R1 + r) = 0
  have m (i1 j1 i2 j2 i3 j3) : F.c (F.R1 + r) j1 i1 j2 i2 j3 i3 = F.c (F.R1 + r) i1 j1 i2 j2 i3 j3 :=
    if_congr (by omega) (by simp only [Nat.not_lt.2 (Nat.le_add_right _ _), if_false]; ring) rfl
  have sw {f g : Ix → ℝ} (h : ∀ i j, g (j, i) = f (i, j)) : ∑ e ∈ Os F.H, f e = ∑ e ∈ Os F.H, g e :=
    reidx Prod.swap Prod.swap (fun _ => rfl) (fun _ => rfl) (fun _ => by simp [mem_Os, and_comm]) fun e _ => (h _ _).symm
  refine sw fun i j => congrArg₂ _ (if_congr Iff.rfl (m ..) (if_congr Iff.rfl (m ..) (m ..))) (sw fun u v => congrArg₂ _ ?_ ?_)
  --> i j u v : ℕ  ⊢ F.SS (i, j) (v, u) = F.SS (j, i) (u, v)
  · simp only [SS, S, Sg]; /-> ⊢ (if j + v = i + u then gm (2 * (j + v)) (F.b + F.b) else 0) = if i + u = j + v then gm (2 * (i + u)) (F.b + F.b) else 0 -/ split_ifs with a b <;> first | omega | rfl | rw [a]
  --> i j u v : ℕ
  --> ⊢ F.ys k (F.R1 + r) (v, u).1 (v, u).2 i3 j3 i4 j4 = F.ys k (F.R1 + r) (u, v).1 (u, v).2 j3 i3 j4 i4
  · exact if_congr Iff.rfl (m ..) (if_congr Iff.rfl (congrArg _ (m ..)) (congrArg₂ _ (congrArg _ (m ..)) (congrArg _ (m ..))))
def om (a b c d : Ix) : ℝ := (F.wB a.2 b.2 c.1 d.1 * less (min (a.1 + b.1) (c.2 + d.2)) (min (a.2 + b.2) (c.1 + d.1)) : ℕ) / 8
def orb (f : Ix → Ix → Ix → Ix → ℝ) (a b c d : Ix) : ℝ := f a b c d + f c d a b + f b a d c + f d c b a +
  f a.swap b.swap c.swap d.swap + f c.swap d.swap a.swap b.swap + f b.swap a.swap d.swap c.swap + f d.swap c.swap b.swap a.swap
theorem kf_eq (ok : F.OK) (a b c d : Ix) : F.kf a b c d = F.om a b c d * orb F.k2 a b c d := by
  have l (i1 j1 i2 j2 i3 j3 i4 j4) : F.lin i1 j1 i2 j2 i3 j3 i4 j4 = ∑ r ∈ range F.R, F.lam r i2 j2 * F.c r i1 j1 i3 j3 i4 j4 :=
    ite_eq_right_iff.2 fun h => (sum_eq_zero fun r hr => mul_eq_zero_of_left (if_neg (by simpa using sum_eq_zero_iff.1 h r hr)) _).symm
  have e (i1 j1 i2 j2 i3 j3 i4 j4) : F.h2s i1 j1 i2 j2 i3 j3 i4 j4 = F.h2 i1 j1 i2 j2 i3 j3 i4 j4 + F.h2 i3 j3 i4 j4 i1 j1 i2 j2 +
      F.h2 j1 i1 j2 i2 j3 i3 j4 i4 + F.h2 j3 i3 j4 i4 j1 i1 j2 i2 := by
    simp only [h2s, h2, F.both_eq ok, l]
    rw [F.con_symm (.inl rfl) i3, F.con_symm (.inr rfl) i3, F.con_symm (.inl rfl) j3, F.con_symm (.inr rfl) j3]; ring
  simp only [kf, h2f, e, om, orb, k2, Prod.fst_swap, Prod.snd_swap]; ring
theorem balf (ok : F.OK) : Bal F.kf := fun a b c d h => by
  --> ⊢ F.kf a b c d = 0
  rw [F.kf_eq ok, orb]
  --> ⊢ F.om a b c d * (F.k2 a b c d + F.k2 c d a b + F.k2 b a d c + F.k2 d c b a + F.k2 (Prod.swap a) (Prod.swap b) (Prod.swap c) (Prod.swap d) + F.k2 (Prod.swap c) (Prod.swap d) (Prod.swap a) (Prod.swap b) + F.k2 (Prod.swap b) (Prod.swap a) (Prod.swap d) (Prod.swap c) + F.k2 (Prod.swap d) (Prod.swap c) (Prod.swap b) (Prod.swap a)) = 0
  iterate 8 rw [F.bal _ _ _ _ (by (try simp only [Prod.fst_swap, Prod.snd_swap]); omega)]
  --> ⊢ F.om a b c d * (0 + 0 + 0 + 0 + 0 + 0 + 0 + 0) = 0
  simp
set_option maxHeartbeats 2000000 in
theorem fold (ok : F.OK) (ρ : ℝ) (y : Ix → ℝ) : Q2 F.b F.H F.k2 ρ y + Q2 F.b F.H F.k2 ρ (fun μ => y μ.swap) =
    Q2 F.b F.H F.kf ρ y + Q2 F.b F.H F.kf ρ (fun μ => y μ.swap) := by
  have g (a b : Ix) : Gr F.H a b ρ (fun μ => y μ.swap) = Gr F.H a.swap b.swap ρ y :=
    reidx Prod.swap Prod.swap (fun _ => rfl) (fun _ => rfl) (fun _ => by simp [mem_Os, and_comm]) fun μ _ => by
      --> a b μ : Ix;  x✝ : μ ∈ Os (2 * F.H - 1)
      --> ⊢ TT a b μ * ρ ^ (a.1 + b.1 - μ.1 + (a.2 + b.2 - μ.2)) * (fun μ => y (Prod.swap μ)) μ = TT (Prod.swap a) (Prod.swap b) (Prod.swap μ) * ρ ^ ((Prod.swap a).1 + (Prod.swap b).1 - (Prod.swap μ).1 + ((Prod.swap a).2 + (Prod.swap b).2 - (Prod.swap μ).2)) * y (Prod.swap μ)
      simp only [TT, Prod.fst_swap, Prod.snd_swap]; /-> ⊢ kr a.1 b.1 μ.1 * kr a.2 b.2 μ.2 * … * y (Prod.swap μ) = kr a.2 b.2 μ.2 * kr a.1 b.1 μ.1 * ρ ^ (a.2 + b.2 - μ.2 + (a.1 + b.1 - μ.1)) * y (Prod.swap μ) -/ ring
  have adj (f g : Ix → Ix → Ix → Ix → ℝ) : ∑ a ∈ Os F.H, ∑ b ∈ Os F.H, ∑ c ∈ Os F.H, ∑ d ∈ Os F.H, orb f a b c d * g a b c d =
      ∑ a ∈ Os F.H, ∑ b ∈ Os F.H, ∑ c ∈ Os F.H, ∑ d ∈ Os F.H, f a b c d * orb g a b c d := by
    clear ok
    simp only [orb, add_mul, mul_add, sum_add_distrib]
    iterate 7 refine congrArg₂ HAdd.hAdd ?_ ?_
    --> ⊢ ∑ x ∈ Os F.H, ∑ x_1 ∈ Os F.H, ∑ x_2 ∈ Os F.H, ∑ x_3 ∈ Os F.H, f x x_1 x_2 x_3 * g x x_1 x_2 x_3 = ∑ x ∈ Os F.H, ∑ x_1 ∈ Os F.H, ∑ x_2 ∈ Os F.H, ∑ x_3 ∈ Os F.H, f x x_1 x_2 x_3 * g x x_1 x_2 x_3
    · rfl
    --> ⊢ ∑ x ∈ Os F.H, ∑ x_1 ∈ Os F.H, ∑ x_2 ∈ Os F.H, ∑ x_3 ∈ Os F.H, f x_2 x_3 x x_1 * g x x_1 x_2 x_3 = ∑ x ∈ Os F.H, ∑ x_1 ∈ Os F.H, ∑ x_2 ∈ Os F.H, ∑ x_3 ∈ Os F.H, f x x_1 x_2 x_3 * g x_2 x_3 x x_1
    · reorder (fun (a, b, c, d) => (c, d, a, b)) (fun (a, b, c, d) => (c, d, a, b)); /-> x✝¹ : Ix × Ix × Ix × Ix;  x✝ : x✝¹ ∈ Os F.H ×ˢ Os F.H ×ˢ Os F.H ×ˢ Os F.H  ⊢ (long) -/ rfl
    --> ⊢ ∑ x ∈ Os F.H, ∑ x_1 ∈ Os F.H, ∑ x_2 ∈ Os F.H, ∑ x_3 ∈ Os F.H, f x_1 x x_3 x_2 * g x x_1 x_2 x_3 = ∑ x ∈ Os F.H, ∑ x_1 ∈ Os F.H, ∑ x_2 ∈ Os F.H, ∑ x_3 ∈ Os F.H, f x x_1 x_2 x_3 * g x_1 x x_3 x_2
    · reorder (fun (a, b, c, d) => (b, a, d, c)) (fun (a, b, c, d) => (b, a, d, c)); rfl
    --> ⊢ ∑ x ∈ Os F.H, ∑ x_1 ∈ Os F.H, ∑ x_2 ∈ Os F.H, ∑ x_3 ∈ Os F.H, f x_3 x_2 x_1 x * g x x_1 x_2 x_3 = ∑ x ∈ Os F.H, ∑ x_1 ∈ Os F.H, ∑ x_2 ∈ Os F.H, ∑ x_3 ∈ Os F.H, f x x_1 x_2 x_3 * g x_3 x_2 x_1 x
    · reorder (fun (a, b, c, d) => (d, c, b, a)) (fun (a, b, c, d) => (d, c, b, a)); rfl
    --> ⊢ ∑ x ∈ Os F.H, ∑ x_1 ∈ Os F.H, ∑ x_2 ∈ Os F.H, ∑ x_3 ∈ Os F.H, f (Prod.swap x) (Prod.swap x_1) (Prod.swap x_2) (Prod.swap x_3) * g x x_1 x_2 x_3 = ∑ x ∈ Os F.H, ∑ x_1 ∈ Os F.H, ∑ x_2 ∈ Os F.H, ∑ x_3 ∈ Os F.H, f x x_1 x_2 x_3 * g (Prod.swap x) (Prod.swap x_1) (Prod.swap x_2) (Prod.swap x_3)
    · reorder (fun (a, b, c, d) => (a.swap, b.swap, c.swap, d.swap)) (fun (a, b, c, d) => (a.swap, b.swap, c.swap, d.swap)); rfl
    --> ⊢ ∑ x ∈ Os F.H, ∑ x_1 ∈ Os F.H, ∑ x_2 ∈ Os F.H, ∑ x_3 ∈ Os F.H, f (Prod.swap x_2) (Prod.swap x_3) (Prod.swap x) (Prod.swap x_1) * g x x_1 x_2 x_3 = ∑ x ∈ Os F.H, ∑ x_1 ∈ Os F.H, ∑ x_2 ∈ Os F.H, ∑ x_3 ∈ Os F.H, f x x_1 x_2 x_3 * g (Prod.swap x_2) (Prod.swap x_3) (Prod.swap x) (Prod.swap x_1)
    · reorder (fun (a, b, c, d) => (c.swap, d.swap, a.swap, b.swap)) (fun (a, b, c, d) => (c.swap, d.swap, a.swap, b.swap)); rfl
    --> ⊢ ∑ x ∈ Os F.H, ∑ x_1 ∈ Os F.H, ∑ x_2 ∈ Os F.H, ∑ x_3 ∈ Os F.H, f (Prod.swap x_1) (Prod.swap x) (Prod.swap x_3) (Prod.swap x_2) * g x x_1 x_2 x_3 = ∑ x ∈ Os F.H, ∑ x_1 ∈ Os F.H, ∑ x_2 ∈ Os F.H, ∑ x_3 ∈ Os F.H, f x x_1 x_2 x_3 * g (Prod.swap x_1) (Prod.swap x) (Prod.swap x_3) (Prod.swap x_2)
    · reorder (fun (a, b, c, d) => (b.swap, a.swap, d.swap, c.swap)) (fun (a, b, c, d) => (b.swap, a.swap, d.swap, c.swap)); rfl
    --> ⊢ ∑ x ∈ Os F.H, ∑ x_1 ∈ Os F.H, ∑ x_2 ∈ Os F.H, ∑ x_3 ∈ Os F.H, f (Prod.swap x_3) (Prod.swap x_2) (Prod.swap x_1) (Prod.swap x) * g x x_1 x_2 x_3 = ∑ x ∈ Os F.H, ∑ x_1 ∈ Os F.H, ∑ x_2 ∈ Os F.H, ∑ x_3 ∈ Os F.H, f x x_1 x_2 x_3 * g (Prod.swap x_3) (Prod.swap x_2) (Prod.swap x_1) (Prod.swap x)
    · reorder (fun (a, b, c, d) => (d.swap, c.swap, b.swap, a.swap)) (fun (a, b, c, d) => (d.swap, c.swap, b.swap, a.swap)); rfl
  simp only [Q2, g, ← mul_add, ← sum_add_distrib]
  refine congrArg _ (Eq.trans ?_ ((adj F.om fun a b c d => F.k2 a b c d * (Gr F.H a b ρ y * Gr F.H c d ρ y + Gr F.H b a ρ y * Gr F.H d c ρ y +
    (Gr F.H a.swap b.swap ρ y * Gr F.H c.swap d.swap ρ y + Gr F.H b.swap a.swap ρ y * Gr F.H d.swap c.swap ρ y))).trans ?_))
    <;> refine sum_congr rfl fun a ha => sum_congr rfl fun b hb => sum_congr rfl fun c hc => sum_congr rfl fun d hd => ?_
  --> a : Ix;  ha : a ∈ Os F.H;  b : Ix;  hb : b ∈ Os F.H;  c : Ix;  hc : c ∈ Os F.H;  d : Ix
  --> hd : d ∈ Os F.H  ⊢ (long)
  · suffices orb F.om a b c d = 1 by rw [this, one_mul]
    rw [mem_Os] at ha hb hc hd
    --> ha : a.1 < F.H ∧ a.2 < F.H;  hb : b.1 < F.H ∧ b.2 < F.H;  hc : c.1 < F.H ∧ c.2 < F.H
    --> hd : d.1 < F.H ∧ d.2 < F.H
    have h1 := congrArg (Nat.cast (R := ℝ)) (ok.2 _ ha.2 _ hb.2 _ hc.1 _ hd.1).1
    --> h1 : ↑(F.wB a.2 b.2 c.1 d.1 + F.wB b.2 a.2 d.1 c.1 + F.wB c.1 d.1 a.2 b.2 + F.wB d.1 c.1 b.2 a.2) = ↑4
    have h2 := congrArg (Nat.cast (R := ℝ)) (ok.2 _ ha.1 _ hb.1 _ hc.2 _ hd.2).1
    --> h2 : ↑(F.wB a.1 b.1 c.2 d.2 + F.wB b.1 a.1 d.2 c.2 + F.wB c.2 d.2 a.1 b.1 + F.wB d.2 c.2 b.1 a.1) = ↑4
    simp only [orb, om, Prod.fst_swap, Prod.snd_swap, add_comm b.1, add_comm b.2, add_comm d.1, add_comm d.2, min_comm (c.1 + d.1), min_comm (c.2 + d.2)]
    generalize min (a.1 + b.1) (c.2 + d.2) = s; generalize min (a.2 + b.2) (c.1 + d.1) = t
    --> s t : ℕ
    --> ⊢ ↑(F.wB a.2 b.2 c.1 d.1 * less s t) / 8 + ↑(F.wB c.2 d.2 a.1 b.1 * less t s) / 8 + ↑(F.wB b.2 a.2 d.1 c.1 * less s t) / 8 + ↑(F.wB d.2 c.2 b.1 a.1 * less t s) / 8 + ↑(F.wB a.1 b.1 c.2 d.2 * less t s) / 8 + ↑(F.wB c.1 d.1 a.2 b.2 * less s t) / 8 + ↑(F.wB b.1 a.1 d.2 c.2 * less t s) / 8 + ↑(F.wB d.1 c.1 b.2 a.2 * less s t) / 8 = 1
    have h3 := congrArg (Nat.cast (R := ℝ)) (show less s t + less t s = 2 by unfold less; /-> ⊢ ((if s < t then 2 else if s = t then 1 else 0) + if t < s then 2 else if t = s then 1 else 0) = 2 -/ split_ifs <;> omega)
    --> h3 : ↑(less s t + less t s) = ↑2
    push_cast at h1 h2 h3 ⊢
    --> h1 : ↑(F.wB a.2 b.2 c.1 d.1) + ↑(F.wB b.2 a.2 d.1 c.1) + ↑(F.wB c.1 d.1 a.2 b.2) + ↑(F.wB d.1 c.1 b.2 a.2) = 4
    --> h2 : ↑(F.wB a.1 b.1 c.2 d.2) + ↑(F.wB b.1 a.1 d.2 c.2) + ↑(F.wB c.2 d.2 a.1 b.1) + ↑(F.wB d.2 c.2 b.1 a.1) = 4
    --> h3 : ↑(less s t) + ↑(less t s) = 2
    --> ⊢ ↑(F.wB a.2 b.2 c.1 d.1) * ↑(less s t) / 8 + ↑(F.wB c.2 d.2 a.1 b.1) * ↑(less t s) / 8 + ↑(F.wB b.2 a.2 d.1 c.1) * ↑(less s t) / 8 + ↑(F.wB d.2 c.2 b.1 a.1) * ↑(less t s) / 8 + ↑(F.wB a.1 b.1 c.2 d.2) * ↑(less t s) / 8 + ↑(F.wB c.1 d.1 a.2 b.2) * ↑(less s t) / 8 + ↑(F.wB b.1 a.1 d.2 c.2) * ↑(less t s) / 8 + ↑(F.wB d.1 c.1 b.2 a.2) * ↑(less s t) / 8 = 1
    linear_combination less s t / 8 * h1 + less t s / 8 * h2 + h3 / 2
  --> a : Ix;  ha : a ∈ Os F.H;  b : Ix;  hb : b ∈ Os F.H;  c : Ix;  hc : c ∈ Os F.H;  d : Ix
  --> hd : d ∈ Os F.H  ⊢ (long)
  · simp only [F.kf_eq ok, orb, Prod.swap_swap]; ring
theorem A_eq (ok : F.OK) {p q : Ix} (hp : p ∈ Os F.H) (hq : q ∈ Os F.H) (m n : ℕ) : F.A q.1 q.2 p.1 p.2 m n =
    ∑ u ∈ Os F.H, ∑ v ∈ Os F.H, kr u.1 u.2 n * (kr v.1 v.2 m * F.kf (v.1, q.1) (v.2, q.2) (p.1, u.1) (p.2, u.2)) := by
  rw [mem_Os] at hp hq
  --> hp : p.1 < F.H ∧ p.2 < F.H;  hq : q.1 < F.H ∧ q.2 < F.H
  rw [A]; split_ifs with h0
  --> h0 : F.wB q.1 q.2 p.1 p.2 = 0
  --> ⊢ 0 = ∑ u ∈ Os F.H, ∑ v ∈ Os F.H, kr u.1 u.2 n * (kr v.1 v.2 m * F.kf (v.1, q.1) (v.2, q.2) (p.1, u.1) (p.2, u.2))
  · simp [kf, h2f, h0]
  --> h0 : ¬F.wB q.1 q.2 p.1 p.2 = 0  ⊢ F.At (F.idx q.1 q.2 p.1 p.2) m n = …
  have e := (ok.2 _ hq.1 _ hq.2 _ hp.1 _ hp.2).2.resolve_left h0
  --> e : F.unB (F.idx q.1 q.2 p.1 p.2) 0 = q.1 ∧ F.unB (F.idx q.1 q.2 p.1 p.2) 1 = q.2 ∧ F.unB (F.idx q.1 q.2 p.1 p.2) 2 = p.1 ∧ F.unB (F.idx q.1 q.2 p.1 p.2) 3 = p.2
  simp only [At, h2t, e]
  refine Eq.trans ?_ ((red F.H (q.1 + q.2 + p.1 + p.2) m n fun w _ x y => F.h2x q.1 q.2 p.1 p.2 x y w).trans (sum_congr rfl fun u _ => sum_congr rfl fun v hv => ?_))
  · refine sum_congr rfl fun x _ => sum_congr rfl fun y _ => ?_
    --> x : ℕ;  x✝¹ : x ∈ range F.H;  y : ℕ;  x✝ : y ∈ range F.H  ⊢ (long)
    by_cases h : min (q.1 + q.2 + p.1 + p.2 - (x + y)) (x + y) ≤ min (q.1 + q.2) (p.1 + p.2)
    --> h : min (q.1 + q.2 + p.1 + p.2 - (x + y)) (x + y) ≤ min (q.1 + q.2) (p.1 + p.2)  ⊢ (long)
    · simp only [h, and_true]
    --> h : ¬min (q.1 + q.2 + p.1 + p.2 - (x + y)) (x + y) ≤ min (q.1 + q.2) (p.1 + p.2)  ⊢ (long)
    · simp only [h2x, h, and_false, if_false, mul_zero, sum_const_zero, ite_self]
  --> u : Ix;  x✝ : u ∈ Os F.H;  v : Ix;  hv : v ∈ Os F.H
  --> ⊢ (if v.1 + v.2 + u.1 + u.2 = q.1 + q.2 + p.1 + p.2 then kr u.1 u.2 n * (kr v.1 v.2 m * F.h2x q.1 q.2 p.1 p.2 u.1 u.2 v.1) else 0) = …
  rw [mem_Os] at hv
  --> hv : v.1 < F.H ∧ v.2 < F.H
  split_ifs with h
  --> h : v.1 + v.2 + u.1 + u.2 = q.1 + q.2 + p.1 + p.2
  --> ⊢ kr u.1 u.2 n * (kr v.1 v.2 m * F.h2x q.1 q.2 p.1 p.2 u.1 u.2 v.1) = kr u.1 u.2 n * (kr v.1 v.2 m * F.kf (v.1, q.1) (v.2, q.2) (p.1, u.1) (p.2, u.2))
  · refine congrArg _ (congrArg _ ?_)
    --> ⊢ F.h2x q.1 q.2 p.1 p.2 u.1 u.2 v.1 = F.kf (v.1, q.1) (v.2, q.2) (p.1, u.1) (p.2, u.2)
    rw [h2x, show q.1 + q.2 + p.1 + p.2 - (v.1 + u.1 + u.2) = v.2 by omega]
    --> ⊢ (if v.1 + u.1 + u.2 ≤ q.1 + q.2 + p.1 + p.2 ∧ q.1 + q.2 + p.1 + p.2 < v.1 + u.1 + u.2 + F.H ∧ min (q.1 + q.2 + p.1 + p.2 - (u.1 + u.2)) (u.1 + u.2) ≤ min (q.1 + q.2) (p.1 + p.2) then F.h2f v.1 q.1 v.2 q.2 p.1 u.1 p.2 u.2 else 0) = …
    split_ifs with k
    --> k : v.1 + u.1 + u.2 ≤ q.1 + q.2 + p.1 + p.2 ∧ q.1 + q.2 + p.1 + p.2 < v.1 + u.1 + u.2 + F.H ∧ min (q.1 + q.2 + p.1 + p.2 - (u.1 + u.2)) (u.1 + u.2) ≤ min (q.1 + q.2) (p.1 + p.2)
    --> ⊢ F.h2f v.1 q.1 v.2 q.2 p.1 u.1 p.2 u.2 = F.kf (v.1, q.1) (v.2, q.2) (p.1, u.1) (p.2, u.2)
    · rfl
    --> k : ¬(v.1 + u.1 + u.2 ≤ q.1 + q.2 + p.1 + p.2 ∧ q.1 + q.2 + p.1 + p.2 < v.1 + u.1 + u.2 + F.H ∧ min (q.1 + q.2 + p.1 + p.2 - (u.1 + u.2)) (u.1 + u.2) ≤ min (q.1 + q.2) (p.1 + p.2))
    --> ⊢ 0 = F.kf (v.1, q.1) (v.2, q.2) (p.1, u.1) (p.2, u.2)
    · have : less (min (v.1 + v.2) (u.1 + u.2)) (min (q.1 + q.2) (p.1 + p.2)) = 0 := by unfold less; /-> ⊢ (if min (v.1 + v.2) (u.1 + u.2) < min (q.1 + q.2) (p.1 + p.2) then 2 else if min (v.1 + v.2) (u.1 + u.2) = min (q.1 + q.2) (p.1 + p.2) then 1 else 0) = 0 -/ split_ifs <;> omega
      simp only [kf, h2f, this]; /-> ⊢ 0 = ↑(F.wB q.1 q.2 p.1 p.2 * 0) / 8 * (F.h2s v.1 q.1 v.2 q.2 p.1 u.1 p.2 u.2 + F.h2s v.2 q.2 v.1 q.1 p.2 u.2 p.1 u.1) -/ simp
  --> h : ¬v.1 + v.2 + u.1 + u.2 = q.1 + q.2 + p.1 + p.2
  --> ⊢ 0 = kr u.1 u.2 n * (kr v.1 v.2 m * F.kf (v.1, q.1) (v.2, q.2) (p.1, u.1) (p.2, u.2))
  · rw [F.balf ok _ _ _ _ h]; /-> ⊢ 0 = kr u.1 u.2 n * (kr v.1 v.2 m * 0) -/ simp
theorem W_eq (ok : F.OK) (μ ν : Ix) (l : ℕ) : F.W μ.1 μ.2 ν.1 ν.2 l = ∑ a ∈ Os F.H, ∑ b ∈ Os F.H, ∑ c ∈ Os F.H, ∑ d ∈ Os F.H,
    if 2 * (a.2 + b.2 + c.1 + d.1) = 2 * l + (μ.1 + μ.2 + ν.1 + ν.2) then F.kf a b c d * TT a b μ * TT c d ν else 0 := by
  have ka (j1 j2 i3 i4 m1 n2 m) : F.KA j1 j2 i3 i4 m1 n2 m = kr j1 j2 m * F.A j1 j2 i3 i4 m1 n2 := by simp only [KA, A, Au, mul_ite, mul_zero]
  simp only [W, Wt, ka]
  split_ifs with h
  --> h : (μ.1 + μ.2 + ν.1 + ν.2) % 2 = 0 ∧ l + (μ.1 + μ.2 + ν.1 + ν.2) / 2 < 4 * F.H - 3  ⊢ (long)
  · refine (red F.H (l + (μ.1 + μ.2 + ν.1 + ν.2) / 2) μ.2 ν.1 fun a b x y => F.A a b x y μ.1 ν.2).trans ?_
    --> ⊢ (∑ u ∈ Os F.H, ∑ v ∈ Os F.H, if v.1 + v.2 + u.1 + u.2 = l + (μ.1 + μ.2 + ν.1 + ν.2) / 2 then kr u.1 u.2 ν.1 * (kr v.1 v.2 μ.2 * F.A v.1 v.2 u.1 u.2 μ.1 ν.2) else 0) = …
    have e (x) : x = l + (μ.1 + μ.2 + ν.1 + ν.2) / 2 ↔ 2 * x = 2 * l + (μ.1 + μ.2 + ν.1 + ν.2) := by omega
    rw [sum_congr rfl fun p hp => sum_congr rfl fun q hq => by rw [F.A_eq ok hp hq]]
    --> ⊢ (∑ p ∈ Os F.H, ∑ q ∈ Os F.H, if q.1 + q.2 + p.1 + p.2 = l + (μ.1 + μ.2 + ν.1 + ν.2) / 2 then kr p.1 p.2 ν.1 * (kr q.1 q.2 μ.2 * ∑ u ∈ Os F.H, ∑ v ∈ Os F.H, kr u.1 u.2 ν.2 * (kr v.1 v.2 μ.1 * F.kf (v.1, q.1) (v.2, q.2) (p.1, u.1) (p.2, u.2))) else 0) = …
    simp only [e, mul_sum, ite_sum_zero]
    --> ⊢ (∑ x ∈ Os F.H, ∑ x_1 ∈ Os F.H, ∑ x_2 ∈ Os F.H, ∑ x_3 ∈ Os F.H, if 2 * (x_1.1 + x_1.2 + x.1 + x.2) = 2 * l + (μ.1 + μ.2 + ν.1 + ν.2) then kr x.1 x.2 ν.1 * (kr x_1.1 x_1.2 μ.2 * (kr x_2.1 x_2.2 ν.2 * (kr x_3.1 x_3.2 μ.1 * F.kf (x_3.1, x_1.1) (x_3.2, x_1.2) (x.1, x_2.1) (x.2, x_2.2)))) else 0) = …
    reorder (fun (p, q, u, v) => ((v.1, q.1), (v.2, q.2), (p.1, u.1), (p.2, u.2))) (fun (a, b, c, d) => ((c.1, d.1), (a.2, b.2), (c.2, d.2), (a.1, b.1)))
    --> x✝¹ : Ix × Ix × Ix × Ix;  x✝ : x✝¹ ∈ Os F.H ×ˢ Os F.H ×ˢ Os F.H ×ˢ Os F.H  ⊢ (long)
    exact if_congr Iff.rfl (by simp only [TT]; ring) rfl
  --> h : ¬((μ.1 + μ.2 + ν.1 + ν.2) % 2 = 0 ∧ l + (μ.1 + μ.2 + ν.1 + ν.2) / 2 < 4 * F.H - 3)
  --> ⊢ 0 = ∑ a ∈ Os F.H, ∑ b ∈ Os F.H, ∑ c ∈ Os F.H, ∑ d ∈ Os F.H, if 2 * (a.2 + b.2 + c.1 + d.1) = 2 * l + (μ.1 + μ.2 + ν.1 + ν.2) then F.kf a b c d * TT a b μ * TT c d ν else 0
  · refine (sum_eq_zero fun a ha => sum_eq_zero fun b hb => sum_eq_zero fun c hc => sum_eq_zero fun d hd => if_neg ?_).symm
    --> a : Ix;  ha : a ∈ Os F.H;  b : Ix;  hb : b ∈ Os F.H;  c : Ix;  hc : c ∈ Os F.H;  d : Ix
    --> hd : d ∈ Os F.H  ⊢ ¬2 * (a.2 + b.2 + c.1 + d.1) = 2 * l + (μ.1 + μ.2 + ν.1 + ν.2)
    simp only [mem_Os] at *; /-> ha : a.1 < F.H ∧ a.2 < F.H;  hb : b.1 < F.H ∧ b.2 < F.H;  hc : c.1 < F.H ∧ c.2 < F.H;  hd : d.1 < F.H ∧ d.2 < F.H -/ omega
def BW (l : ℕ) (y z : Ix → ℝ) : ℝ := ∑ μ ∈ Os (2 * F.H - 1), y μ * ∑ ν ∈ Os (2 * F.H - 1), z ν * F.W μ.1 μ.2 ν.1 ν.2 l
theorem Q2_eq (ok : F.OK) (ρ : ℝ) (y : Ix → ℝ) : Q2 F.b F.H F.kf ρ y = 2 * (rexp (-(4 * F.b) * ρ ^ 2) * ∑ l ∈ range (4 * F.H - 3), (ρ ^ 2) ^ l * F.BW l y y) := by
  rw [Q2, mul_left_comm]; refine congrArg _ ?_
  --> ⊢ ∑ a ∈ Os F.H, ∑ c ∈ Os F.H, ∑ d ∈ Os F.H, ∑ e ∈ Os F.H, F.kf a c d e * (Gr F.H a c ρ y * Gr F.H d e ρ y + Gr F.H c a ρ y * Gr F.H e d ρ y) = 2 * …
  simp only [Gr, sum_mul_sum, ← sum_add_distrib]
  simp only [BW, F.W_eq ok, mul_sum, sum_comm (s := Os (2 * F.H - 1)) (t := Os F.H), sum_comm (s := range (4 * F.H - 3)) (t := Os _)]
  refine sum_congr rfl fun a ha => sum_congr rfl fun b hb => sum_congr rfl fun c hc => sum_congr rfl fun d hd => sum_congr rfl fun μ _ => sum_congr rfl fun ν _ => ?_
  --> a : Ix;  ha : a ∈ Os F.H;  b : Ix;  hb : b ∈ Os F.H;  c : Ix;  hc : c ∈ Os F.H;  d : Ix
  --> hd : d ∈ Os F.H;  μ : Ix;  x✝¹ : μ ∈ Os (2 * F.H - 1);  ν : Ix;  x✝ : ν ∈ Os (2 * F.H - 1)  ⊢ (long)
  have sw (a b μ) : TT b a μ = (-1) ^ (μ.1 + μ.2) * TT a b μ := by rw [TT, TT, kr_swap a.1, kr_swap a.2]; /-> ⊢ (-1) ^ μ.1 * kr a.1 b.1 μ.1 * ((-1) ^ μ.2 * kr a.2 b.2 μ.2) = (-1) ^ (μ.1 + μ.2) * (kr a.1 b.1 μ.1 * kr a.2 b.2 μ.2) -/ ring
  rw [sw a b, sw c d, add_comm b.1, add_comm b.2, add_comm d.1, add_comm d.2]
  by_cases h0 : a.1 + b.1 + c.2 + d.2 = a.2 + b.2 + c.1 + d.1
  swap; /-> h0 : ¬a.1 + b.1 + c.2 + d.2 = a.2 + b.2 + c.1 + d.1  ⊢ (long) -/ · simp [F.balf ok _ _ _ _ h0]
  --> h0 : a.1 + b.1 + c.2 + d.2 = a.2 + b.2 + c.1 + d.1  ⊢ (long)
  by_cases h1 : a.1 + b.1 < μ.1 ∨ a.2 + b.2 < μ.2 ∨ c.1 + d.1 < ν.1 ∨ c.2 + d.2 < ν.2
  --> h1 : a.1 + b.1 < μ.1 ∨ a.2 + b.2 < μ.2 ∨ c.1 + d.1 < ν.1 ∨ c.2 + d.2 < ν.2  ⊢ (long)
  · rcases h1 with h | h | h | h <;> simp [TT, kr_zero h]
  --> h1 : ¬(a.1 + b.1 < μ.1 ∨ a.2 + b.2 < μ.2 ∨ c.1 + d.1 < ν.1 ∨ c.2 + d.2 < ν.2)  ⊢ (long)
  rcases Nat.even_or_odd (μ.1 + μ.2 + ν.1 + ν.2) with e | e <;> have e' := e.neg_one_pow (α := ℝ) <;> obtain ⟨k, hk⟩ := e
  --> e' : (-1) ^ (μ.1 + μ.2 + ν.1 + ν.2) = 1;  k : ℕ;  hk : μ.1 + μ.2 + ν.1 + ν.2 = k + k  ⊢ (long)
  · rw [mem_Os] at ha hb hc hd
    --> ha : a.1 < F.H ∧ a.2 < F.H;  hb : b.1 < F.H ∧ b.2 < F.H;  hc : c.1 < F.H ∧ c.2 < F.H
    --> hd : d.1 < F.H ∧ d.2 < F.H  ⊢ (long)
    obtain ⟨l, hl⟩ : ∃ l, a.2 + b.2 + c.1 + d.1 = k + l := Nat.exists_eq_add_of_le (by omega)
    rw [sum_eq_single_of_mem l (mem_range.2 (by omega)) fun m _ hm => by rw [if_neg (by omega)]; simp, if_pos (by omega), ← pow_mul,
      show 2 * l = (a.1 + b.1 - μ.1 + (a.2 + b.2 - μ.2)) + (c.1 + d.1 - ν.1 + (c.2 + d.2 - ν.2)) by omega]
    linear_combination (F.kf a b c d * TT a b μ * TT c d ν * y μ * y ν * ρ ^ (a.1 + b.1 - μ.1 + (a.2 + b.2 - μ.2)) * ρ ^ (c.1 + d.1 - ν.1 + (c.2 + d.2 - ν.2))) * e'
  --> e' : (-1) ^ (μ.1 + μ.2 + ν.1 + ν.2) = -1;  k : ℕ;  hk : μ.1 + μ.2 + ν.1 + ν.2 = 2 * k + 1  ⊢ (long)
  · rw [sum_eq_zero fun m _ => by rw [if_neg (by omega)]; /-> m : ℕ;  x✝ : m ∈ range (4 * F.H - 3)  ⊢ 2 * ((ρ ^ 2) ^ m * (y μ * (y ν * 0))) = 0 -/ simp]
    --> ⊢ F.kf a b c d * (TT a b μ * ρ ^ (a.1 + b.1 - μ.1 + (a.2 + b.2 - μ.2)) * y μ * (TT c d ν * ρ ^ (c.1 + d.1 - ν.1 + (c.2 + d.2 - ν.2)) * y ν) + (-1) ^ (μ.1 + μ.2) * TT a b μ * ρ ^ (a.1 + b.1 - μ.1 + (a.2 + b.2 - μ.2)) * y μ * ((-1) ^ (ν.1 + ν.2) * TT c d ν * ρ ^ (c.1 + d.1 - ν.1 + (c.2 + d.2 - ν.2)) * y ν)) = 0
    linear_combination (F.kf a b c d * TT a b μ * TT c d ν * y μ * y ν * ρ ^ (a.1 + b.1 - μ.1 + (a.2 + b.2 - μ.2)) * ρ ^ (c.1 + d.1 - ν.1 + (c.2 + d.2 - ν.2))) * e'

def Lam (k p : ℕ) (μ : Ix) : ℝ :=
  (if μ.1 = μ.2 + F.am k p then F.Lc k p μ.2 else 0) + (-1) ^ k * (if μ.2 = μ.1 + F.am k p then F.Lc k p μ.1 else 0)
theorem Lam_sum (k p n : ℕ) (f : Ix → ℝ) : ∑ μ ∈ Os n, F.Lam k p μ * f μ =
    ∑ r ∈ range (n - F.am k p), F.Lc k p r * (f (r + F.am k p, r) + (-1) ^ k * f (r, r + F.am k p)) := by
  simp only [Lam, add_mul, mul_add, sum_add_distrib]
  --> ⊢ ∑ x ∈ Os n, (if x.1 = x.2 + F.am k p then F.Lc k p x.2 else 0) * f x + ∑ x ∈ Os n, ((-1) ^ k * if x.2 = x.1 + F.am k p then F.Lc k p x.1 else 0) * f x = ∑ x ∈ range (n - F.am k p), F.Lc k p x * f (x + F.am k p, x) + ∑ x ∈ range (n - F.am k p), F.Lc k p x * ((-1) ^ k * f (x, x + F.am k p))
  refine congrArg₂ _ ((diag n (F.am k p) 0 _ fun e h => ?_).trans (by simp)) ((diag n 0 (F.am k p) _ fun e h => ?_).trans (by simp [mul_assoc, mul_left_comm]))
    <;> rw [if_neg (by omega)] <;> simp
theorem blocks (ham : ∀ k < 4, ∀ p, F.am k p % 2 = k / 2) (n : ℕ → ℕ) (ξ : ℕ → ℕ → ℝ) (y : Ix → ℝ)
    (hy : ∀ μ ∈ Os (2 * F.H - 1), y μ = ∑ k ∈ range 4, ∑ p ∈ range (n k), ξ k p * F.Lam k p μ) (l : ℕ) :
    F.BW l y y + F.BW l (fun μ => y μ.swap) (fun μ => y μ.swap) = 2 * ∑ k ∈ range 4, qf (n k) (ξ k) fun p q => F.LWL k p q l := by
  let Y (k μ) := ∑ p ∈ range (n k), ξ k p * F.Lam k p μ
  have e (k) : qf (n k) (ξ k) (fun p q => F.LWL k p q l) = F.BW l (Y k) (Y k) := by
    have (p q : ℕ) : F.LWL k p q l = F.BW l (F.Lam k p) (F.Lam k q) := by
      simp only [BW, Lam_sum]; /-> ⊢ F.LWL k p q l = ∑ x ∈ range (2 * F.H - 1 - F.am k p), F.Lc k p x * (∑ x_1 ∈ range (2 * F.H - 1 - F.am k q), F.Lc k q x_1 * (F.W (x + F.am k p) x (x_1 + F.am k q) x_1 l + (-1) ^ k * F.W (x + F.am k p) x x_1 (x_1 + F.am k q) l) + (-1) ^ k * ∑ x_1 ∈ range (2 * F.H - 1 - F.am k q), F.Lc k q x_1 * (F.W x (x + F.am k p) (x_1 + F.am k q) x_1 l + (-1) ^ k * F.W x (x + F.am k p) x_1 (x_1 + F.am k q) l)) -/ exact sum_congr rfl fun r hr => congrArg _ (if_pos (mem_range.1 hr))
    simp only [this, qf, BW, Y, sum_mul]
    --> ⊢ ∑ x ∈ range (n k), ∑ x_1 ∈ range (n k), (ξ k x * ∑ μ ∈ Os (2 * F.H - 1), F.Lam k x μ * ∑ ν ∈ Os (2 * F.H - 1), F.Lam k x_1 ν * F.W μ.1 μ.2 ν.1 ν.2 l) * ξ k x_1 = ∑ x ∈ Os (2 * F.H - 1), ∑ i ∈ range (n k), ξ k i * F.Lam k i x * ∑ x_1 ∈ Os (2 * F.H - 1), ∑ i ∈ range (n k), ξ k i * F.Lam k i x_1 * F.W x.1 x.2 x_1.1 x_1.2 l
    simp only [mul_sum, sum_mul]
    --> ⊢ ∑ x ∈ range (n k), ∑ x_1 ∈ range (n k), ∑ x_2 ∈ Os (2 * F.H - 1), ∑ i ∈ Os (2 * F.H - 1), ξ k x * (F.Lam k x x_2 * (F.Lam k x_1 i * F.W x_2.1 x_2.2 i.1 i.2 l)) * ξ k x_1 = ∑ x ∈ Os (2 * F.H - 1), ∑ x_1 ∈ range (n k), ∑ x_2 ∈ Os (2 * F.H - 1), ∑ i ∈ range (n k), ξ k x_1 * F.Lam k x_1 x * (ξ k i * F.Lam k i x_2 * F.W x.1 x.2 x_2.1 x_2.2 l)
    reorder (fun (p, q, u, v) => (u, p, v, q)) (fun (u, p, v, q) => (p, q, u, v)); dsimp only; /-> x✝¹ : ℕ × ℕ × Ix × Ix;  x✝ : x✝¹ ∈ range (n k) ×ˢ range (n k) ×ˢ Os (2 * F.H - 1) ×ˢ Os (2 * F.H - 1)  ⊢ ξ k x✝¹.1 * (F.Lam k x✝¹.1 x✝¹.2.2.1 * (F.Lam k x✝¹.2.1 x✝¹.2.2.2 * F.W x✝¹.2.2.1.1 x✝¹.2.2.1.2 x✝¹.2.2.2.1 x✝¹.2.2.2.2 l)) * ξ k x✝¹.2.1 = ξ k x✝¹.1 * F.Lam k x✝¹.1 x✝¹.2.2.1 * (ξ k x✝¹.2.1 * F.Lam k x✝¹.2.1 x✝¹.2.2.2 * F.W x✝¹.2.2.1.1 x✝¹.2.2.1.2 x✝¹.2.2.2.1 x✝¹.2.2.2.2 l) -/ ring
  have sw (k) (μ : Ix) : Y k μ.swap = (-1) ^ k * Y k μ := by
    simp only [Y, mul_sum]; refine sum_congr rfl fun p _ => ?_
    --> p : ℕ;  x✝ : p ∈ range (n k)  ⊢ ξ k p * F.Lam k p (Prod.swap μ) = (-1) ^ k * (ξ k p * F.Lam k p μ)
    obtain ⟨i, j⟩ := μ
    --> i j : ℕ  ⊢ ξ k p * F.Lam k p (i, j).swap = (-1) ^ k * (ξ k p * F.Lam k p (i, j))
    simp only [Lam, Prod.swap_prod_mk]
    --> ⊢ ξ k p * ((if j = i + F.am k p then F.Lc k p i else 0) + (-1) ^ k * if i = j + F.am k p then F.Lc k p j else 0) = (-1) ^ k * (ξ k p * ((if i = j + F.am k p then F.Lc k p j else 0) + (-1) ^ k * if j = i + F.am k p then F.Lc k p i else 0))
    rcases neg_one_pow_eq_or ℝ k with e | e <;> rw [e] <;> ring
  have z (k) (hk : k < 4) (μ : Ix) (h : (μ.1 + μ.2) % 2 ≠ k / 2) : Y k μ = 0 := sum_eq_zero fun p _ => by
    --> k : ℕ;  hk : k < 4;  μ : Ix;  h : (μ.1 + μ.2) % 2 ≠ k / 2;  p : ℕ;  x✝ : p ∈ range (n k)
    --> ⊢ ξ k p * F.Lam k p μ = 0
    have := ham k hk p
    --> this : F.am k p % 2 = k / 2
    rw [Lam, if_neg (by omega), if_neg (by omega)]; /-> ⊢ ξ k p * (0 + (-1) ^ k * 0) = 0 -/ simp
  change ∀ μ ∈ _, y μ = ∑ k ∈ range 4, Y k μ at hy
  --> hy : ∀ μ ∈ Os (2 * F.H - 1), y μ = ∑ k ∈ range 4, Y k μ
  clear_value Y
  simp only [e, BW, mul_sum, ← sum_add_distrib, sum_comm (s := range 4)]
  --> ⊢ ∑ x ∈ Os (2 * F.H - 1), ∑ x_1 ∈ Os (2 * F.H - 1), (y x * (y x_1 * F.W x.1 x.2 x_1.1 x_1.2 l) + y (Prod.swap x) * (y (Prod.swap x_1) * F.W x.1 x.2 x_1.1 x_1.2 l)) = ∑ x ∈ Os (2 * F.H - 1), ∑ x_1 ∈ Os (2 * F.H - 1), ∑ i ∈ range 4, 2 * (Y i x * (Y i x_1 * F.W x.1 x.2 x_1.1 x_1.2 l))
  refine sum_congr rfl fun μ hμ => sum_congr rfl fun ν hν => ?_
  --> μ : Ix;  hμ : μ ∈ Os (2 * F.H - 1);  ν : Ix;  hν : ν ∈ Os (2 * F.H - 1)
  --> ⊢ y μ * (y ν * F.W μ.1 μ.2 ν.1 ν.2 l) + y (Prod.swap μ) * (y (Prod.swap ν) * F.W μ.1 μ.2 ν.1 ν.2 l) = ∑ i ∈ range 4, 2 * (Y i μ * (Y i ν * F.W μ.1 μ.2 ν.1 ν.2 l))
  rw [hy μ hμ, hy ν hν, hy μ.swap (mem_Os.2 (mem_Os.1 hμ).symm), hy ν.swap (mem_Os.2 (mem_Os.1 hν).symm)]
  --> ⊢ (∑ k ∈ range 4, Y k μ) * ((∑ k ∈ range 4, Y k ν) * F.W μ.1 μ.2 ν.1 ν.2 l) + (∑ k ∈ range 4, Y k (Prod.swap μ)) * ((∑ k ∈ range 4, Y k (Prod.swap ν)) * F.W μ.1 μ.2 ν.1 ν.2 l) = …
  simp only [sw, sum_range_succ, sum_range_zero]
  by_cases h : (μ.1 + μ.2 + ν.1 + ν.2) % 2 = 0
  --> h : (μ.1 + μ.2 + ν.1 + ν.2) % 2 = 0  ⊢ (long)
  · rcases Nat.mod_two_eq_zero_or_one (μ.1 + μ.2) with k | k
    --> k : (μ.1 + μ.2) % 2 = 0  ⊢ (long)
    · rw [z 2 (by omega) μ (by omega), z 3 (by omega) μ (by omega), z 2 (by omega) ν (by omega), z 3 (by omega) ν (by omega)]; ring
    --> k : (μ.1 + μ.2) % 2 = 1  ⊢ (long)
    · rw [z 0 (by omega) μ (by omega), z 1 (by omega) μ (by omega), z 0 (by omega) ν (by omega), z 1 (by omega) ν (by omega)]; ring
  --> h : ¬(μ.1 + μ.2 + ν.1 + ν.2) % 2 = 0  ⊢ (long)
  · rw [show F.W μ.1 μ.2 ν.1 ν.2 l = 0 from if_neg fun k => h k.1]; /-> ⊢ (0 + Y 0 μ + Y 1 μ + Y 2 μ + Y 3 μ) * ((0 + Y 0 ν + Y 1 ν + Y 2 ν + Y 3 ν) * 0) + (0 + (-1) ^ 0 * Y 0 μ + (-1) ^ 1 * Y 1 μ + (-1) ^ 2 * Y 2 μ + (-1) ^ 3 * Y 3 μ) * ((0 + (-1) ^ 0 * Y 0 ν + (-1) ^ 1 * Y 1 ν + (-1) ^ 2 * Y 2 ν + (-1) ^ 3 * Y 3 ν) * 0) = 0 + 2 * (Y 0 μ * (Y 0 ν * 0)) + 2 * (Y 1 μ * (Y 1 ν * 0)) + 2 * (Y 2 μ * (Y 2 ν * 0)) + 2 * (Y 3 μ * (Y 3 ν * 0)) -/ ring
end Fam
end EG
end

/-! The reciprocal `U` of the short-range potential, and Gram matrices with that weight. -/
noncomputable section
namespace EG
open Real Finset ComplexConjugate

structure Pot where
  (n : ℕ) (c a : ℕ → ℝ) (p : ℕ → ℕ)
def Pot.U (P : Pot) (r : ℝ) : ℝ := ∑ l ∈ range P.n, P.c l * (r ^ P.p l * rexp (P.a l * r ^ 2))
def Pot.gram (P : Pot) (b b' : ℝ) (i j k l : ℕ) : ℝ := ∑ m ∈ range (i + 1), ∑ n ∈ range (k + 1), hc (2 * b) i j m * hc (2 * b') k l n *
  if j - m + (k - n) = i - m + (l - n) then ∑ u ∈ range P.n, P.c u * gm (2 * (j - m + (k - n)) + P.p u) (π ^ 2 / (2 * b) + π ^ 2 / (2 * b') - P.a u) else 0
theorem Pot.gram_zero (P : Pot) (b b' : ℝ) {i j k l : ℕ} (h : j + k ≠ i + l) : P.gram b b' i j k l = 0 := by
  refine sum_eq_zero fun m hm => sum_eq_zero fun n hn => ?_
  --> m : ℕ;  hm : m ∈ range (i + 1);  n : ℕ;  hn : n ∈ range (k + 1)
  --> ⊢ (hc (2 * b) i j m * hc (2 * b') k l n * if j - m + (k - n) = i - m + (l - n) then ∑ u ∈ range P.n, P.c u * gm (2 * (j - m + (k - n)) + P.p u) (π ^ 2 / (2 * b) + π ^ 2 / (2 * b') - P.a u) else 0) = 0
  rw [mem_range] at hm hn
  --> hm : m < i + 1;  hn : n < k + 1
  split_ifs with e
  --> e : j - m + (k - n) = i - m + (l - n)
  --> ⊢ hc (2 * b) i j m * hc (2 * b') k l n * ∑ u ∈ range P.n, P.c u * gm (2 * (j - m + (k - n)) + P.p u) (π ^ 2 / (2 * b) + π ^ 2 / (2 * b') - P.a u) = 0
  · rcases (by omega : j < m ∨ l < n) with k | k <;> simp [hc, Nat.choose_eq_zero_of_lt k]
  --> e : ¬j - m + (k - n) = i - m + (l - n)  ⊢ hc (2 * b) i j m * hc (2 * b') k l n * 0 = 0
  · simp
theorem rot_zero (f : ℝ → ℂ) {i j : ℕ} (h : i ≠ j) : ∫ w : ℂ, w ^ i * conj w ^ j * f ‖w‖ = 0 := by
  have hd : (i : ℂ) - j ≠ 0 := sub_ne_zero.2 (by exact_mod_cast h)
  let c := Circle.exp (π / (i - j))
  have hc : (c : ℂ) ^ i * conj (c : ℂ) ^ j = -1 := by
    rw [← Complex.exp_pi_mul_I]
    --> ⊢ ↑c ^ i * (starRingEnd ℂ) ↑c ^ j = Complex.exp (↑π * Complex.I)
    simp only [c, Circle.coe_exp, ← Complex.exp_conj, ← Complex.exp_nat_mul, ← Complex.exp_add, map_mul, Complex.conj_ofReal, Complex.conj_I]
    --> ⊢ Complex.exp (↑i * (↑(π / (↑i - ↑j)) * Complex.I) + ↑j * (↑(π / (↑i - ↑j)) * -Complex.I)) = Complex.exp (↑π * Complex.I)
    congr 1; push_cast; field_simp; ring
  have := (rotation c).measurePreserving.integral_comp (rotation c).toHomeomorph.measurableEmbedding fun w => w ^ i * conj w ^ j * f ‖w‖
  --> this : ∫ (x : ℂ), (rotation c) x ^ i * (starRingEnd ℂ) ((rotation c) x) ^ j * f ‖(rotation c) x‖ ∂volume = ∫ (y : ℂ), y ^ i * (starRingEnd ℂ) y ^ j * f ‖y‖ ∂volume
  have e (w) : rotation c w ^ i * conj (rotation c w) ^ j * f ‖rotation c w‖ = -(w ^ i * conj w ^ j * f ‖w‖) := by
    simp only [rotation_apply, norm_mul, Circle.norm_coe, one_mul, map_mul, mul_pow]
    --> ⊢ ↑c ^ i * w ^ i * ((starRingEnd ℂ) ↑c ^ j * (starRingEnd ℂ) w ^ j) * f ‖w‖ = …
    linear_combination (w ^ i * conj w ^ j * f ‖w‖) * hc
  simp only [e, integral_neg] at this
  --> this : -∫ (a : ℂ), a ^ i * (starRingEnd ℂ) a ^ j * f ‖a‖ ∂volume = ∫ (a : ℂ), a ^ i * (starRingEnd ℂ) a ^ j * f ‖a‖ ∂volume
  linear_combination -this / 2
theorem Pot.gram_eq (P : Pot) {b b' : ℝ} (hb : 0 < b) (hb' : 0 < b') (h : ∀ l < P.n, P.a l < π ^ 2 / b) (h' : ∀ l < P.n, P.a l < π ^ 2 / b') (μ ν : Ix) :
    Integrable (fun r => conj (chi b μ r) * chi b' ν r * P.U ‖r‖) ∧ ∫ r, conj (chi b μ r) * chi b' ν r * P.U ‖r‖ = P.gram b b' μ.1 μ.2 ν.1 ν.2 := by
  let I (f : Space → ℂ) (v : ℝ) := Integrable f ∧ ∫ r, f r = v
  have S (s : Finset ℕ) (f : ℕ → Space → ℂ) (v : ℕ → ℝ) (h : ∀ a ∈ s, I (f a) (v a)) : I (fun z => ∑ a ∈ s, f a z) (∑ a ∈ s, v a) :=
    ⟨integrable_finsetSum _ fun a m => (h a m).1, (integral_finsetSum _ fun a m => (h a m).1).trans (by push_cast; /-> s : Finset ℕ;  f : ℕ → Space → ℂ;  v : ℕ → ℝ;  h : ∀ a ∈ s, I (f a) (v a)  ⊢ ∑ i ∈ s, ∫ (a : Space), f i a ∂volume = ∑ i ∈ s, ↑(v i) -/ exact sum_congr rfl fun a m => (h a m).2)⟩
  have M (c : ℝ) (f v) (h : I f v) : I (fun z => c * f z) (c * v) := ⟨h.1.const_mul _, by rw [integral_const_mul, h.2, Complex.ofReal_mul]⟩
  have B (e : ℝ) (he : 0 < e) (i j p : ℕ) : I (fun r => mo e i j (ww r) * ‖ww r‖ ^ p) (if i = j then gm (2 * i + p) e else 0) := by
    have i0 : Integrable fun w : ℂ => mo e i j w * ‖w‖ ^ p := (gm_int (i + j + p) he).mono' (Continuous.aestronglyMeasurable (by fun_prop))
      (.of_forall fun w => le_of_eq (by rw [norm_mul, mo_norm]; simp; /-> w : ℂ  ⊢ ‖w‖ ^ (i + j) * rexp (-(e * ‖w‖ ^ 2)) * ‖w‖ ^ p = ‖w‖ ^ (i + j + p) * rexp (-(e * ‖w‖ ^ 2)) -/ ring))
    refine ⟨ww.measurePreserving.integrable_comp_of_integrable i0, (int_comp ww.measurePreserving i0).trans ?_⟩
    --> ⊢ ∫ (x : ℂ), mo e i j x * ↑‖x‖ ^ p = ↑(if i = j then gm (2 * i + p) e else 0)
    split_ifs with h
    --> h : i = j  ⊢ ∫ (x : ℂ), mo e i j x * ↑‖x‖ ^ p = ↑(gm (2 * i + p) e)
    · rw [← gm_eq _ he, ← integral_complex_ofReal]
      --> ⊢ ∫ (x : ℂ), mo e i j x * ↑‖x‖ ^ p = ∫ (x : ℂ), ↑(‖x‖ ^ (2 * i + p) * rexp (-e * ‖x‖ ^ 2))
      refine integral_congr_ae (.of_forall fun w => ?_)
      --> w : ℂ  ⊢ (fun x => mo e i j x * ↑‖x‖ ^ p) w = (fun x => ↑(‖x‖ ^ (2 * i + p) * rexp (-e * ‖x‖ ^ 2))) w
      simp only [mo, h, ← mul_pow, Complex.mul_conj']; push_cast; /-> ⊢ (↑‖w‖ ^ 2) ^ j * Complex.exp (-↑e * ↑‖w‖ ^ 2) * ↑‖w‖ ^ p = ↑‖w‖ ^ (2 * j + p) * Complex.exp (-↑e * ↑‖w‖ ^ 2) -/ ring
    --> h : ¬i = j  ⊢ ∫ (x : ℂ), mo e i j x * ↑‖x‖ ^ p = ↑0
    · simpa only [mo, mul_assoc, Complex.ofReal_zero] using rot_zero (fun r => (rexp (-e * r ^ 2) : ℝ) * r ^ p) h
  have e (r) : conj (chi b μ r) * chi b' ν r * P.U ‖r‖ = ∑ m ∈ range (μ.1 + 1), ∑ n ∈ range (ν.1 + 1), (hc (2 * b) μ.1 μ.2 m * hc (2 * b') ν.1 ν.2 n : ℝ) *
      ∑ u ∈ range P.n, P.c u * (mo (π ^ 2 / (2 * b) + π ^ 2 / (2 * b') - P.a u) (μ.2 - m + (ν.1 - n)) (μ.1 - m + (ν.2 - n)) (ww r) * ‖ww r‖ ^ P.p u) := by
    rw [chi, chi, ft_mono (by positivity), ft_mono (by positivity), map_sum, sum_mul_sum]
    --> ⊢ (∑ i ∈ range (μ.1 + 1), ∑ j ∈ range (ν.1 + 1), (starRingEnd ℂ) (↑(hc (2 * b) μ.1 μ.2 i) * mo (π ^ 2 / (2 * b)) (μ.1 - i) (μ.2 - i) (ww r)) * (↑(hc (2 * b') ν.1 ν.2 j) * mo (π ^ 2 / (2 * b')) (ν.1 - j) (ν.2 - j) (ww r))) * ↑(P.U ‖r‖) = …
    simp only [sum_mul]
    --> ⊢ ∑ x ∈ range (μ.1 + 1), ∑ i ∈ range (ν.1 + 1), (starRingEnd ℂ) (↑(hc (2 * b) μ.1 μ.2 x) * mo (π ^ 2 / (2 * b)) (μ.1 - x) (μ.2 - x) (ww r)) * (↑(hc (2 * b') ν.1 ν.2 i) * mo (π ^ 2 / (2 * b')) (ν.1 - i) (ν.2 - i) (ww r)) * ↑(P.U ‖r‖) = …
    refine sum_congr rfl fun m _ => sum_congr rfl fun n _ => ?_
    --> m : ℕ;  x✝¹ : m ∈ range (μ.1 + 1);  n : ℕ;  x✝ : n ∈ range (ν.1 + 1)
    --> ⊢ (starRingEnd ℂ) (↑(hc (2 * b) μ.1 μ.2 m) * mo (π ^ 2 / (2 * b)) (μ.1 - m) (μ.2 - m) (ww r)) * (↑(hc (2 * b') ν.1 ν.2 n) * mo (π ^ 2 / (2 * b')) (ν.1 - n) (ν.2 - n) (ww r)) * ↑(P.U ‖r‖) = …
    rw [map_mul, mul_mul_mul_comm, mo_mul, Complex.conj_ofReal, Complex.ofReal_mul, mul_assoc, Pot.U, Complex.ofReal_sum, mul_sum]
    --> ⊢ ↑(hc (2 * b) μ.1 μ.2 m) * ↑(hc (2 * b') ν.1 ν.2 n) * ∑ i ∈ range P.n, mo (π ^ 2 / (2 * b) + π ^ 2 / (2 * b')) (μ.2 - m + (ν.1 - n)) (μ.1 - m + (ν.2 - n)) (ww r) * ↑(P.c i * (‖r‖ ^ P.p i * rexp (P.a i * ‖r‖ ^ 2))) = ↑(hc (2 * b) μ.1 μ.2 m) * ↑(hc (2 * b') ν.1 ν.2 n) * …
    refine congrArg _ (sum_congr rfl fun u _ => ?_)
    --> u : ℕ;  x✝ : u ∈ range P.n  ⊢ … * ↑(P.c u * (‖r‖ ^ P.p u * rexp (P.a u * ‖r‖ ^ 2))) = …
    simp only [mo, ww.norm_map, neg_sub', sub_neg_eq_add, add_mul _ (P.a u), exp_add, Complex.ofReal_mul, Complex.ofReal_pow]; /-> ⊢ ww r ^ (μ.2 - m + (ν.1 - n)) * (starRingEnd ℂ) (ww r) ^ (μ.1 - m + (ν.2 - n)) * ↑(rexp (-… * ‖r‖ ^ 2)) * (↑(P.c u) * (↑‖r‖ ^ P.p u * ↑(rexp (P.a u * ‖r‖ ^ 2)))) = ↑(P.c u) * (ww r ^ (μ.2 - m + (ν.1 - n)) * (starRingEnd ℂ) (ww r) ^ (μ.1 - m + (ν.2 - n)) * (↑(rexp (-(π ^ 2 / (2 * b) + π ^ 2 / (2 * b')) * ‖r‖ ^ 2)) * ↑(rexp (P.a u * ‖r‖ ^ 2))) * ↑‖r‖ ^ P.p u) -/ ring
  simp only [e]
  refine S _ _ _ fun m _ => S _ _ _ fun n _ => M _ _ _ ?_
  --> m : ℕ;  x✝¹ : m ∈ range (μ.1 + 1);  n : ℕ;  x✝ : n ∈ range (ν.1 + 1)
  --> ⊢ I (fun r => ∑ u ∈ range P.n, ↑(P.c u) * (mo (π ^ 2 / (2 * b) + π ^ 2 / (2 * b') - P.a u) (μ.2 - m + (ν.1 - n)) (μ.1 - m + (ν.2 - n)) (ww r) * ↑‖ww r‖ ^ P.p u)) (if μ.2 - m + (ν.1 - n) = μ.1 - m + (ν.2 - n) then ∑ u ∈ range P.n, P.c u * gm (2 * (μ.2 - m + (ν.1 - n)) + P.p u) (π ^ 2 / (2 * b) + π ^ 2 / (2 * b') - P.a u) else 0)
  rw [ite_sum_zero]
  --> ⊢ I … (∑ x ∈ range P.n, if … then P.c x * gm (2 * (μ.2 - m + (ν.1 - n)) + P.p x) (π ^ 2 / (2 * b) + π ^ 2 / (2 * b') - P.a x) else 0)
  refine S _ _ _ fun u hu => ?_
  --> u : ℕ;  hu : u ∈ range P.n
  --> ⊢ I (fun r => …) (if … then P.c u * gm (2 * (μ.2 - m + (ν.1 - n)) + P.p u) (π ^ 2 / (2 * b) + π ^ 2 / (2 * b') - P.a u) else 0)
  rw [← mul_ite_zero]
  --> ⊢ I … (P.c u * if … then … else 0)
  exact M _ _ _ (B _ (by linear_combination h u (mem_range.1 hu) / 2 + h' u (mem_range.1 hu) / 2) _ _ _)

theorem Pot.term_le (P : Pot) (h : ∀ l < P.n, 0 < P.c l ∧ 0 ≤ P.a l) {l : ℕ} (hl : l < P.n) (hp : P.p l = 0) {r : ℝ} (hr : 0 ≤ r) :
    P.c l * rexp (P.a l * r ^ 2) ≤ P.U r := by
  refine le_trans (by simp [hp]) (single_le_sum (fun l hl => ?_) (mem_range.2 hl))
  --> hl✝ : l✝ < P.n;  hp : P.p l✝ = 0;  hl : l ∈ range P.n
  --> ⊢ 0 ≤ P.c l * (r ^ P.p l * rexp (P.a l * r ^ 2))
  have := (h l (mem_range.1 hl)).1; /-> this : 0 < P.c l -/ positivity
theorem Pot.one_le (P : Pot) (h : ∀ l < P.n, 0 < P.c l ∧ 0 ≤ P.a l) (hn : 1 < P.n) (hp : P.p 1 = 0) {α : ℝ} (hα : 0 < α) (T : ℕ → ℝ) (n : ℕ)
    (T0 : T 0 = 0) (hT : ∀ i, 0 ≤ T i) (h1 : (1.1 * α) ^ 2 ≤ P.a 1) (h2 : 1 ≤ P.c 1 * (2 / √π * (α / 10)) * rexp ((P.a 1 - (1.1 * α) ^ 2) * T n ^ 2))
    (h3 : ∀ i < n, T (i + 1) ≤ P.U (T i) * (1 - 2 / √π * ∫ t in (0 : ℝ)..α * T (i + 1), rexp (-t ^ 2))) {r : ℝ} (hr : 0 < r) : 1 ≤ P.U r * wsr α r := by
  have i0 {r : ℝ} (hr : 0 < r) := integrable_exp_neg_mul_sq (pow_pos hr 2)
  --> i0 : ∀ {r : ℝ}, 0 < r → Integrable (fun x => rexp (-r ^ 2 * x ^ 2)) volume
  have c1 := (h 1 hn).1
  --> c1 : 0 < P.c 1
  have U0 {r : ℝ} (hr : 0 ≤ r) : 0 ≤ P.U r := le_trans (by positivity) (P.term_le h hn hp hr)
  rcases le_or_gt (T n) r with k | k
  --> k : T n ≤ r
  · have a := setIntegral_ge_of_const_le_real (μ := volume) (c := rexp (-r ^ 2 * (1.1 * α) ^ 2)) (measurableSet_Ioc (a := α) (b := 1.1 * α)) (by simp)
      (fun t ht => by rw [exp_le_exp, neg_mul, neg_mul, neg_le_neg_iff]; have := hα.trans ht.1; gcongr; exact ht.2) (i0 hr).integrableOn
    --> a : rexp (-r ^ 2 * (1.1 * α) ^ 2) * volume.real (Set.Ioc α (1.1 * α)) ≤ ∫ (x : ℝ) in Set.Ioc α (1.1 * α), rexp (-r ^ 2 * x ^ 2)
    have b := a.trans (setIntegral_mono_set (i0 hr).integrableOn (.of_forall fun _ => (exp_pos _).le) Set.Ioc_subset_Ioi_self.eventuallyLE)
    --> b : rexp (-r ^ 2 * (1.1 * α) ^ 2) * volume.real (Set.Ioc α (1.1 * α)) ≤ ∫ (x : ℝ) in Set.Ioi α, rexp (-r ^ 2 * x ^ 2)
    rw [volume_real_Ioc_of_le (by linarith), show 1.1 * α - α = α / 10 by ring] at b
    --> b : rexp (-r ^ 2 * (1.1 * α) ^ 2) * (α / 10) ≤ ∫ (x : ℝ) in Set.Ioi α, rexp (-r ^ 2 * x ^ 2)
    have := hT n
    --> this : 0 ≤ T n
    have := sub_nonneg.2 h1
    --> this : 0 ≤ P.a 1 - (1.1 * α) ^ 2
    refine h2.trans (le_trans (b := P.c 1 * (2 / √π * (α / 10)) * rexp ((P.a 1 - (1.1 * α) ^ 2) * r ^ 2)) (by gcongr) ?_)
    --> ⊢ P.c 1 * (2 / √π * (α / 10)) * rexp ((P.a 1 - (1.1 * α) ^ 2) * r ^ 2) ≤ P.U r * wsr α r
    refine le_trans (le_of_eq ?_) (mul_le_mul (P.term_le h hn hp hr.le) (mul_le_mul_of_nonneg_left b (by positivity)) (by positivity) (U0 hr.le))
    --> ⊢ … = P.c 1 * rexp (P.a 1 * r ^ 2) * (2 / √π * (rexp (-r ^ 2 * (1.1 * α) ^ 2) * (α / 10)))
    rw [show (P.a 1 - (1.1 * α) ^ 2) * r ^ 2 = P.a 1 * r ^ 2 + -r ^ 2 * (1.1 * α) ^ 2 by ring, exp_add]; /-> ⊢ P.c 1 * (2 / √π * (α / 10)) * (rexp (P.a 1 * r ^ 2) * rexp (-r ^ 2 * (1.1 * α) ^ 2)) = … -/ ring
  --> k : r < T n
  obtain ⟨i, hi, a, b⟩ := cover T (T0 ▸ hr.le) n k
  --> i : ℕ;  hi : i < n;  a : T i ≤ r;  b : r < T (i + 1)
  have h4 := h3 i hi
  have s0 := hr.trans b
  --> s0 : 0 < T (i + 1)
  generalize T (i + 1) = s at h4 s0 b
  --> b : r < s
  have e : s * wsr α s = 1 - 2 / √π * ∫ t in (0 : ℝ)..α * s, rexp (-t ^ 2) := by
    have g := integral_gaussian_Ioi 1
    --> g : ∫ (x : ℝ) in Set.Ioi 0, rexp (-1 * x ^ 2) = √(π / 1) / 2
    have j := integrable_exp_neg_mul_sq one_pos
    --> j : Integrable (fun x => rexp (-1 * x ^ 2)) volume
    have c := integral_comp_mul_right_Ioi (fun t => rexp (-t ^ 2)) α s0
    --> c : ∫ (x : ℝ) in Set.Ioi α, rexp (-(x * s) ^ 2) = s⁻¹ • ∫ (x : ℝ) in Set.Ioi (α * s), rexp (-x ^ 2)
    simp only [neg_mul, one_mul, mul_pow, mul_comm _ (s ^ 2), smul_eq_mul] at g j c
    --> g : ∫ (x : ℝ) in Set.Ioi 0, rexp (-x ^ 2) = √(π / 1) / 2
    --> j : Integrable (fun x => rexp (-x ^ 2)) volume
    --> c : ∫ (x : ℝ) in Set.Ioi α, rexp (-(s ^ 2 * x ^ 2)) = s⁻¹ * ∫ (x : ℝ) in Set.Ioi (α * s), rexp (-x ^ 2)
    rw [← intervalIntegral.integral_interval_add_Ioi (b := α * s) j.integrableOn j.integrableOn] at g
    --> g : (∫ (x : ℝ) in 0..α * s, rexp (-x ^ 2)) + ∫ (x : ℝ) in Set.Ioi (α * s), rexp (-x ^ 2) ∂volume = √(π / 1) / 2
    simp only [wsr, neg_mul]
    --> ⊢ s * (2 / √π * ∫ (t : ℝ) in Set.Ioi α, rexp (-(s ^ 2 * t ^ 2))) = …
    rw [c, eq_sub_of_add_eq' g]; /-> ⊢ s * (2 / √π * (s⁻¹ * (√(π / 1) / 2 - ∫ (x : ℝ) in 0..α * s, rexp (-x ^ 2)))) = … -/ field_simp
  rw [← e, mul_left_comm, le_mul_iff_one_le_right s0] at h4
  --> h4 : 1 ≤ P.U (T i) * wsr α s
  refine h4.trans (mul_le_mul (sum_le_sum fun l hl => ?_) (mul_le_mul_of_nonneg_left (integral_mono (i0 s0).restrict (i0 hr).restrict fun t => ?_) (by positivity))
    (by unfold wsr; positivity) (U0 hr.le))
  --> l : ℕ;  hl : l ∈ range P.n
  --> ⊢ P.c l * (T i ^ P.p l * rexp (P.a l * T i ^ 2)) ≤ P.c l * (r ^ P.p l * rexp (P.a l * r ^ 2))
  · obtain ⟨_, _⟩ := h l (mem_range.1 hl)
    --> left✝ : 0 < P.c l;  right✝ : 0 ≤ P.a l
    have := hT i
    --> this : 0 ≤ T i
    gcongr
  --> t : ℝ  ⊢ rexp (-s ^ 2 * t ^ 2) ≤ rexp (-r ^ 2 * t ^ 2)
  · dsimp only; gcongr

theorem douglas {ι κ : Type} (I : Finset ι) (J : Finset κ) (Λ : κ → ι → ℝ) (y : ι → ℝ) (E : ℝ)
    (h : ∀ c : ι → ℝ, 2 * ∑ a ∈ I, c a * y a - ∑ j ∈ J, (∑ a ∈ I, c a * Λ j a) ^ 2 ≤ E) :
    ∃ ξ : κ → ℝ, (∀ a ∈ I, y a = ∑ j ∈ J, ξ j * Λ j a) ∧ ∑ j ∈ J, ξ j ^ 2 ≤ E := by
  classical
  let L (y : ι → ℝ) : (ι → ℝ) →ₗ[ℝ] ℝ := ∑ a ∈ I, y a • LinearMap.proj a
  have eL (y c) : ∑ a ∈ I, c a * y a = L y c := by simp [L, mul_comm]
  have e1 (y) (a) (ha : a ∈ I) : L y (Pi.single a 1) = y a := by simp [← eL, Pi.single_apply, ha]
  simp only [eL] at h
  --> h : ∀ (c : ι → ℝ), 2 * (L y) c - ∑ x ∈ J, (L (Λ x)) c ^ 2 ≤ E
  clear_value L
  have e2 (d c : ι → ℝ) : ∑ a ∈ I, d a * ∑ j ∈ J, Λ j a * L (Λ j) c = ∑ j ∈ J, L (Λ j) d * L (Λ j) c := by
    simp only [← eL _ d, mul_sum, sum_mul, mul_assoc]; /-> ⊢ ∑ x ∈ I, ∑ i ∈ J, d x * (Λ i x * (L (Λ i)) c) = ∑ x ∈ J, ∑ x_1 ∈ I, d x_1 * (Λ x x_1 * (L (Λ x)) c) -/ exact sum_comm
  have := mem_span_of_iInf_ker_le_ker (L := fun a : I => ∑ j ∈ J, Λ j a • L (Λ j)) (K := L y) fun c hc => by
    --> c : ι → ℝ;  hc : c ∈ ⨅ i, (∑ j ∈ J, Λ j ↑i • L (Λ j)).ker  ⊢ c ∈ (L y).ker
    have z : ∑ j ∈ J, L (Λ j) c ^ 2 = 0 := by
      simp only [pow_two, ← e2]
      --> ⊢ ∑ a ∈ I, c a * ∑ j ∈ J, Λ j a * (L (Λ j)) c = 0
      exact sum_eq_zero fun a ha => mul_eq_zero_of_right _ (by simpa using (Submodule.mem_iInf _).1 hc ⟨a, ha⟩)
    by_contra n
    --> n : ¬c ∈ (L y).ker  ⊢ False
    have := h (((E + 1) / 2 / L y c) • c)
    --> this : 2 * (L y) (((E + 1) / 2 / (L y) c) • c) - ∑ x ∈ J, (L (Λ x)) (((E + 1) / 2 / (L y) c) • c) ^ 2 ≤ E
    simp only [map_smul, smul_eq_mul, mul_pow, ← mul_sum, z, div_mul_cancel₀ _ (show L y c ≠ 0 from n)] at this
    --> this : 2 * ((E + 1) / 2) - ((E + 1) / 2 / (L y) c) ^ 2 * 0 ≤ E
    linarith
  --> this : L y ∈ Submodule.span ℝ (Set.range fun a => ∑ j ∈ J, Λ j ↑a • L (Λ j))
  obtain ⟨d, hd⟩ := (Submodule.mem_span_range_iff_exists_fun ℝ).1 this
  --> d : ↥I → ℝ;  hd : ∑ i, d i • ∑ j ∈ J, Λ j ↑i • L (Λ j) = L y
  obtain ⟨d, hd⟩ : ∃ d, ∀ c, L y c = ∑ j ∈ J, L (Λ j) d * L (Λ j) c :=
    ⟨fun a => if h : a ∈ I then d ⟨a, h⟩ else 0, fun c => by rw [← e2, ← hd, ← sum_coe_sort I]; /-> c : ι → ℝ  ⊢ (∑ i, d i • ∑ j ∈ J, Λ j ↑i • L (Λ j)) c = ∑ i, (if h : ↑i ∈ I then d ⟨↑i, h⟩ else 0) * ∑ j ∈ J, Λ j ↑i * (L (Λ j)) c -/ simp⟩
  refine ⟨fun j => L (Λ j) d, fun a ha => by simpa only [e1 _ a ha] using hd (Pi.single a 1), ?_⟩
  --> ⊢ ∑ j ∈ J, (fun j => (L (Λ j)) d) j ^ 2 ≤ E
  have := h d
  --> this : 2 * (L y) d - ∑ x ∈ J, (L (Λ x)) d ^ 2 ≤ E
  simp only [hd d, pow_two] at this ⊢; /-> this : 2 * ∑ j ∈ J, (L (Λ j)) d * (L (Λ j)) d - ∑ x ∈ J, (L (Λ x)) d * (L (Λ x)) d ≤ E  ⊢ ∑ x ∈ J, (L (Λ x)) d * (L (Λ x)) d ≤ E -/ linarith
theorem psd_comp {n : ℕ} {m : ℕ → ℕ → ℝ} (h : psd n m) {ι : Type} (I : Finset ι) (f : ι → ℕ) (hf : ∀ a ∈ I, f a < n) (c : ι → ℝ) :
    0 ≤ ∑ a ∈ I, c a * ∑ b ∈ I, c b * m (f a) (f b) := by
  have e (g : ℕ → ℝ) : ∑ i ∈ range n, (∑ a ∈ I, if f a = i then c a else 0) * g i = ∑ a ∈ I, c a * g (f a) := by
    simp only [sum_mul]; rw [sum_comm]; exact sum_congr rfl fun a ha => by simp [hf a ha]
  simpa only [mul_assoc, ← mul_sum, mul_comm (m _ _), e] using h fun i => ∑ a ∈ I, if f a = i then c a else 0
end EG
end

/-! The certificate implies the bound. -/
noncomputable section
namespace EG
open Real Finset Filter Topology

theorem final (F : ℕ → Fam) (P : Pot) (n : ℕ → ℕ) {α μ bound : ℝ} (hα : 0 < α) (ok : ∀ s, (F s).OK) (hb : ∀ s, 0 < (F s).b) (hx : ∀ s, 0 < (F s).bx)
    (hν : ∀ s, ∀ r < (F s).R, kinds ≤ (F s).nu r) (ham : ∀ s, ∀ k < 4, ∀ p, (F s).am k p % 2 = k / 2)
    (hP : ∀ l < P.n, 0 < P.c l ∧ 0 ≤ P.a l) (hn : 0 < P.n) (hp : P.p 0 = 0) (ha : ∀ s, ∀ l < P.n, P.a l < π ^ 2 / (F s).b)
    (hU : ∀ r > 0, 1 ≤ P.U r * wsr α r)
    (hG : ∀ c : (Σ _ : ℕ, Ix) → ℝ, 0 ≤ ∑ a ∈ (range 3).sigma fun s => Os (2 * (F s).H - 1), c a * ∑ b ∈ (range 3).sigma fun s => Os (2 * (F s).H - 1), c b *
      ((∑ k ∈ range 4, ∑ p ∈ range (n k), (F a.1).Lam k p a.2 * (F b.1).Lam k p b.2) - P.gram (F a.1).b (F b.1).b a.2.1 a.2.2 b.2.1 b.2.2))
    (h2 : ∀ k < 4, ∀ t ≥ 0, ∀ x, ∑ s ∈ range 3, rexp (-(4 * (F s).b) * t) * ∑ l ∈ range (4 * (F s).H - 3), t ^ l * qf (n k) x (fun p q => (F s).LWL k p q l) ≤
      (1 / 2 + 0 * t) * ∑ p ∈ range (n k), x p ^ 2)
    (h1 : ∀ t ≥ 0, ∑ s ∈ range 3, ∑ k ∈ range 2, rexp (-((F s).b + (F s).bb k) * t) * ∑ l ∈ range (2 * (F s).H + (F s).nb), t ^ l * (F s).oc k l ≤ -μ + 2 * π ^ 2 * t)
    (hB : bound < μ - (∑ s ∈ range 3, (F s).cst) * (π * rs ^ 2) - (α + 1 / rs ^ 2 / α) / √π) : Claim bound := by
  have c0 := (hP 0 hn).1
  --> c0 : 0 < P.c 0
  have Ul (r : Space) : P.c 0 ≤ P.U ‖r‖ := le_trans (le_mul_of_one_le_right c0.le (one_le_exp (mul_nonneg (hP 0 hn).2 (sq_nonneg _)))) (P.term_le hP hn hp (norm_nonneg r))
  have Um : Measurable fun r : Space => P.U ‖r‖ := by unfold Pot.U; /-> ⊢ Measurable fun r => ∑ l ∈ range P.n, P.c l * (‖r‖ ^ P.p l * rexp (P.a l * ‖r‖ ^ 2)) -/ fun_prop
  have pair := pair_bound (range 3) (fun s => (F s).b) (fun s _ => hb s) (fun s => (F s).H) (fun s => (F s).k2) (fun s => (F s).bal) Um c0 Ul
    (fun a b => P.gram (F a.1).b (F b.1).b a.2.1 a.2.2 b.2.1 b.2.2) (I := (range 3).sigma fun s => Os (2 * (F s).H - 1)) (fun a h => (mem_sigma.1 h).1)
    (fun a _ c _ => P.gram_eq (hb _) (hb _) (ha _) (ha _) _ _) (fun a c h => P.gram_zero _ _ h) fun ρ E y hy => by
      --> ρ E : ℝ;  y : ℕ → Ix → ℝ
      --> hy : ∀ (c : (_ : ℕ) × Ix → ℝ), 2 * ∑ a ∈ (range 3).sigma fun s => Os (2 * (F s).H - 1), c a * y a.fst a.snd - ∑ a ∈ (range 3).sigma fun s => Os (2 * (F s).H - 1), ∑ d ∈ (range 3).sigma fun s => Os (2 * (F s).H - 1), c a * c d * P.gram (F a.fst).b (F d.fst).b a.snd.1 a.snd.2 d.snd.1 d.snd.2 ≤ E
      --> ⊢ (∑ s ∈ range 3, Q2 (F s).b (F s).H (F s).k2 ρ (y s) + ∑ s ∈ range 3, Q2 (F s).b (F s).H (F s).k2 ρ fun μ => y s (Prod.swap μ)) ≤ 2 * E
      obtain ⟨ξ, e, hE⟩ := douglas ((range 3).sigma fun s => Os (2 * (F s).H - 1)) ((range 4).sigma fun k => range (n k))
        (fun j a => (F a.1).Lam j.1 j.2 a.2) (fun a => y a.1 a.2) E fun c => by
          --> c : (_ : ℕ) × Ix → ℝ
          --> ⊢ 2 * ∑ a ∈ (range 3).sigma fun s => Os (2 * (F s).H - 1), c a * y a.fst a.snd - ∑ j ∈ (range 4).sigma fun k => range (n k), (∑ a ∈ (range 3).sigma fun s => Os (2 * (F s).H - 1), c a * (F a.fst).Lam j.fst j.snd a.snd) ^ 2 ≤ E
          refine le_trans (sub_le_sub_left (sub_nonneg.1 ((hG c).trans_eq ?_)) _) (hy c)
          generalize (range 3).sigma (fun s => Os (2 * (F s).H - 1)) = I
          --> I : Finset ((_ : ℕ) × Ix)
          --> ⊢ ∑ a ∈ I, c a * ∑ b ∈ I, c b * (∑ k ∈ range 4, ∑ p ∈ range (n k), (F a.fst).Lam k p a.snd * (F b.fst).Lam k p b.snd - P.gram (F a.fst).b (F b.fst).b a.snd.1 a.snd.2 b.snd.1 b.snd.2) = ∑ j ∈ …, (∑ a ∈ I, …) ^ 2 - ∑ a ∈ I, ∑ d ∈ I, c a * c d * P.gram (F a.fst).b (F d.fst).b a.snd.1 a.snd.2 d.snd.1 d.snd.2
          simp only [pow_two, sum_mul_sum, sum_comm (s := (range 4).sigma fun k => range (n k)), ← sum_sub_distrib]
          --> ⊢ … = ∑ x ∈ I, ∑ x_1 ∈ I, (∑ x_2 ∈ …, c x * (F x.fst).Lam x_2.fst x_2.snd x.snd * (c x_1 * (F x_1.fst).Lam x_2.fst x_2.snd x_1.snd) - c x * c x_1 * P.gram (F x.fst).b (F x_1.fst).b x.snd.1 x.snd.2 x_1.snd.1 x_1.snd.2)
          simp only [mul_sum, mul_sub, sum_sigma]
          --> ⊢ ∑ x ∈ I, ∑ x_1 ∈ I, (∑ x_2 ∈ range 4, ∑ i ∈ range (n x_2), c x * (c x_1 * ((F x.fst).Lam x_2 i x.snd * (F x_1.fst).Lam x_2 i x_1.snd)) - c x * (c x_1 * …)) = ∑ x ∈ I, ∑ x_1 ∈ I, (∑ x_2 ∈ range 4, ∑ x_3 ∈ range (n x_2), c x * (F x.fst).Lam x_2 x_3 x.snd * (c x_1 * (F x_1.fst).Lam x_2 x_3 x_1.snd) - c x * c x_1 * P.gram (F x.fst).b (F x_1.fst).b x.snd.1 x.snd.2 x_1.snd.1 x_1.snd.2)
          exact sum_congr rfl fun _ _ => sum_congr rfl fun _ _ => congrArg₂ _ (sum_congr rfl fun _ _ => sum_congr rfl fun _ _ => by ring) (by ring)
      --> ξ : (_ : ℕ) × ℕ → ℝ
      --> e : ∀ a ∈ (range 3).sigma fun s => Os (2 * (F s).H - 1), y a.fst a.snd = ∑ j ∈ (range 4).sigma fun k => range (n k), ξ j * (F a.fst).Lam j.fst j.snd a.snd
      --> hE : ∑ j ∈ (range 4).sigma fun k => range (n k), ξ j ^ 2 ≤ E
      have k := sum_le_sum fun k hk => h2 k (mem_range.1 hk) (ρ ^ 2) (sq_nonneg ρ) fun p => ξ ⟨k, p⟩
      --> k : (∑ i ∈ range 4, ∑ s ∈ range 3, rexp (-(4 * (F s).b) * ρ ^ 2) * ∑ l ∈ range (4 * (F s).H - 3), (ρ ^ 2) ^ l * qf (n i) (fun p => ξ ⟨i, p⟩) fun p q => (F s).LWL i p q l) ≤ ∑ i ∈ range 4, (1 / 2 + 0 * ρ ^ 2) * ∑ p ∈ range (n i), ξ ⟨i, p⟩ ^ 2
      rw [← mul_sum, sum_comm] at k
      --> k : (∑ y ∈ range 3, ∑ x ∈ range 4, rexp (-(4 * (F y).b) * ρ ^ 2) * ∑ l ∈ range (4 * (F y).H - 3), (ρ ^ 2) ^ l * qf (n x) (fun p => ξ ⟨x, p⟩) fun p q => (F y).LWL x p q l) ≤ (1 / 2 + 0 * ρ ^ 2) * ∑ i ∈ range 4, ∑ p ∈ range (n i), ξ ⟨i, p⟩ ^ 2
      rw [sum_sigma] at hE
      --> hE : ∑ a ∈ range 4, ∑ s ∈ range (n a), ξ ⟨a, s⟩ ^ 2 ≤ E
      refine le_trans (le_of_eq ?_) ((mul_le_mul_of_nonneg_left k zero_le_four).trans (by linarith))
      --> ⊢ … = 4 * ∑ y ∈ range 3, ∑ x ∈ range 4, rexp (-(4 * (F y).b) * ρ ^ 2) * ∑ l ∈ range (4 * (F y).H - 3), (ρ ^ 2) ^ l * qf (n x) (fun p => ξ ⟨x, p⟩) fun p q => (F y).LWL x p q l
      rw [← sum_add_distrib, mul_sum]
      --> ⊢ ∑ x ∈ range 3, (Q2 (F x).b (F x).H (F x).k2 ρ (y x) + Q2 (F x).b (F x).H (F x).k2 ρ fun μ => y x (Prod.swap μ)) = ∑ i ∈ range 3, 4 * ∑ x ∈ range 4, rexp (-(4 * (F i).b) * ρ ^ 2) * ∑ l ∈ range (4 * (F i).H - 3), (ρ ^ 2) ^ l * qf (n x) (fun p => ξ ⟨x, p⟩) fun p q => (F i).LWL x p q l
      refine sum_congr rfl fun s hs => ?_
      --> s : ℕ;  hs : s ∈ range 3
      --> ⊢ (Q2 (F s).b (F s).H (F s).k2 ρ (y s) + Q2 (F s).b (F s).H (F s).k2 ρ fun μ => y s (Prod.swap μ)) = 4 * ∑ x ∈ range 4, rexp (-(4 * (F s).b) * ρ ^ 2) * ∑ l ∈ range (4 * (F s).H - 3), (ρ ^ 2) ^ l * qf (n x) (fun p => ξ ⟨x, p⟩) fun p q => (F s).LWL x p q l
      have b := (F s).blocks (ham s) n (fun k p => ξ ⟨k, p⟩) (y s) fun μ h => (e ⟨s, μ⟩ (mem_sigma.2 ⟨hs, h⟩)).trans (sum_sigma ..)
      --> b : ∀ (l : ℕ), ((F s).BW l (y s) (y s) + (F s).BW l (fun μ => y s (Prod.swap μ)) fun μ => y s (Prod.swap μ)) = 2 * ∑ k ∈ range 4, qf (n k) (fun p => ξ ⟨k, p⟩) fun p q => (F s).LWL k p q l
      rw [(F s).fold (ok s)]
      --> ⊢ (Q2 (F s).b (F s).H (F s).kf ρ (y s) + Q2 (F s).b (F s).H (F s).kf ρ fun μ => y s (Prod.swap μ)) = …
      simp only [(F s).Q2_eq (ok s), ← mul_add, ← sum_add_distrib, b]
      --> ⊢ 2 * (rexp (-(4 * (F s).b) * ρ ^ 2) * ∑ x ∈ range (4 * (F s).H - 3), (ρ ^ 2) ^ x * (2 * ∑ k ∈ range 4, qf (n k) (fun p => ξ ⟨k, p⟩) fun p q => (F s).LWL k p q x)) = …
      simp only [mul_sum]; rw [sum_comm]
      --> ⊢ ∑ y ∈ range 4, ∑ x ∈ range (4 * (F s).H - 3), 2 * (rexp (-(4 * (F s).b) * ρ ^ 2) * ((ρ ^ 2) ^ x * (2 * qf (n y) (fun p => ξ ⟨y, p⟩) fun p q => (F s).LWL y p q x))) = ∑ x ∈ range 4, ∑ i ∈ range (4 * (F s).H - 3), 4 * (rexp (-(4 * (F s).b) * ρ ^ 2) * ((ρ ^ 2) ^ i * qf (n x) (fun p => ξ ⟨x, p⟩) fun p q => (F s).LWL x p q i))
      exact sum_congr rfl fun _ _ => sum_congr rfl fun _ _ => by ring
  --> pair : ∀ (Φ : Space × Space → ℝ), Continuous Φ → HasCompactSupport Φ → (∑ s ∈ range 3, ∫ (z : Space), Qc (F s).H (F s).k2 fun a c => ip (pr (mono (F s).b a.1 a.2) (mono (F s).b c.1 c.2) z) fun y => ↑(Φ y)) ≤ ∫ (y : Space × Space), (P.U ‖y.2 - y.1‖)⁻¹ * Φ y ^ 2
  have hs := side_pos
  --> hs : 0 < side
  have s2 : side ^ 2 = π * rs ^ 2 := by rw [side, mul_pow, sq_sqrt pi_pos.le]
  rw [← s2, show 1 / rs ^ 2 = π / side ^ 2 by rw [s2]; field_simp] at hB
  --> hB : bound < μ - (∑ s ∈ range 3, (F s).cst) * side ^ 2 - (α + π / side ^ 2 / α) / √π
  obtain ⟨δ, hδ, e⟩ := exists_pos_add_of_lt' hB
  --> δ : ℝ;  hδ : 0 < δ
  --> e : bound + δ = μ - (∑ s ∈ range 3, (F s).cst) * side ^ 2 - (α + π / side ^ 2 / α) / √π
  have d3 : 0 < δ / 3 := by positivity
  have R1 := Rep.sum (range 3) fun s _ => (F s).rep_q1 (hb s) (hx s)
  --> R1 : Rep (fun s z => ∑ i ∈ range 3, (F i).q1 ⋯ ⋯ (s.g1 z)) fun ξ => ∑ i ∈ range 3, (F i).q1 ⋯ ⋯ (Fam.symb ξ)
  have RT := Rep.sum (range 3) fun s _ => (F s).rep_qT (hb s) (hx s)
  --> RT : Rep (fun s z => ∑ i ∈ range 3, (F i).qT ⋯ ⋯ (s.g1 z)) fun ξ => ∑ i ∈ range 3, (F i).qT ⋯ ⋯ (Fam.symb ξ)
  obtain ⟨C, C0, hC⟩ := R1.loc
  --> C : ℝ;  C0 : C ≥ 0
  --> hC : ∀ δ > 0, ∀ᶠ (R : ℝ) in atTop, ∀ (A B : Set Space), MeasurableSet A → MeasurableSet B → (∀ y ∈ A, ∀ z ∈ B, R < ‖z - y‖) → ∀ (s : St), |∫ (z : Space) in B, ∑ i ∈ range 3, (F i).q1 ⋯ ⋯ (s.g1 z)| ≤ δ * ↑s.N + C * s.out A
  obtain ⟨R, hR, R0⟩ := ((hC _ d3).and (eventually_ge_atTop 0)).exists
  --> R : ℝ
  --> hR : ∀ (A B : Set Space), MeasurableSet A → MeasurableSet B → (∀ y ∈ A, ∀ z ∈ B, R < ‖z - y‖) → ∀ (s : St), |∫ (z : Space) in B, ∑ i ∈ range 3, (F i).q1 ⋯ ⋯ (s.g1 z)| ≤ δ / 3 * ↑s.N + C * s.out A
  --> R0 : 0 ≤ R
  have l := (((tendsto_const_div_atTop_nhds_zero_nat (2 * R)).const_add side).pow 2).const_mul (∑ s ∈ range 3, (F s).cst)
  --> l : Tendsto (fun x => (∑ s ∈ range 3, (F s).cst) * (side + 2 * R / ↑x) ^ 2) atTop (𝓝 ((∑ s ∈ range 3, (F s).cst) * (side + 0) ^ 2))
  filter_upwards [classical_bound hα C0 d3, l.eventually (gt_mem_nhds (lt_add_of_pos_right _ d3)), eventually_gt_atTop 0] with m cl hl m0 ψ hψ
  --> m : ℕ
  --> cl : ∀ (x : Fin (m ^ 2) → Space), Function.Injective x → ∑ i, ∑ j < i, wsr α ‖x i - x j‖ + C * nout (box 0 (side * ↑m)) x + ↑m ^ 2 * (-(α + π / side ^ 2 / α) / √π - δ / 3) ≤ coulomb m x
  --> hl : (∑ s ∈ range 3, (F s).cst) * (side + 2 * R / ↑m) ^ 2 < (∑ s ∈ range 3, (F s).cst) * (side + 0) ^ 2 + δ / 3
  --> m0 : 0 < m;  ψ : (Fin (m ^ 2) → Space) → ℝ;  hψ : IsState (m ^ 2) ψ
  --> ⊢ ↑m ^ 2 * bound ≤ energy (coulomb m) ψ
  let st : St := ⟨m ^ 2, ψ, hψ⟩
  have iw (i j : Fin (m ^ 2)) : Integrable fun x => (P.U ‖x i - x j‖)⁻¹ * ψ x ^ 2 :=
    st.cc.sq.bdd_mul (c := (P.c 0)⁻¹) (Measurable.aestronglyMeasurable (by unfold Pot.U; /-> i j : Fin (m ^ 2)  ⊢ Measurable fun x => (∑ l ∈ range P.n, P.c l * (‖x i - x j‖ ^ P.p l * rexp (P.a l * ‖x i - x j‖ ^ 2)))⁻¹ -/ fun_prop))
      (.of_forall fun x => by rw [norm_inv, norm_of_nonneg (c0.le.trans (Ul _))]; /-> i j : Fin (m ^ 2);  x : Fin (m ^ 2) → Space  ⊢ (P.U ‖x i - x j‖)⁻¹ ≤ (P.c 0)⁻¹ -/ exact inv_anti₀ c0 (Ul _))
  obtain ⟨v2, i2, l2⟩ := lift2 st (range 3) (fun s => (F s).H) (fun s => (F s).k2) (fun s => (F s).o (hb s)) (w := fun r => (P.U ‖r‖)⁻¹) iw pair
  --> v2 : ℝ
  --> i2 : HI (fun z => ∑ t ∈ range 3, ∑ a ∈ Os (F t).H, ∑ c ∈ Os (F t).H, ∑ d ∈ Os (F t).H, ∑ e ∈ Os (F t).H, (F t).k2 a c d e * st.g2 z ((F t).o ⋯ a) ((F t).o ⋯ c) ((F t).o ⋯ d) ((F t).o ⋯ e)) v2
  --> l2 : v2 ≤ ∑ j, ∑ i < j, ∫ (x : Cf st.N), (P.U ‖x j - x i‖)⁻¹ * st.ψ x ^ 2
  obtain ⟨v1, i1, j1⟩ := RT.val st
  --> v1 : ℝ;  i1 : HI (fun z => ∑ i ∈ range 3, (F i).qT ⋯ ⋯ (st.g1 z)) v1
  --> j1 : HI (fun ξ => (∑ i ∈ range 3, (F i).qT ⋯ ⋯ (Fam.symb ξ)) * st.nk ξ) v1
  obtain ⟨v0, i0, -⟩ := R1.val st
  --> v0 : ℝ;  i0 : HI (fun z => ∑ i ∈ range 3, (F i).q1 ⋯ ⋯ (st.g1 z)) v0
  have l1 := j1.le ((st.nk_int.mul (-μ)).add st.nk_kin) fun ξ => by
    --> ξ : Space
    --> ⊢ (∑ i ∈ range 3, (F i).qT ⋯ ⋯ (Fam.symb ξ)) * st.nk ξ ≤ -μ * st.nk ξ + 2 * π ^ 2 * ‖ξ‖ ^ 2 * st.nk ξ
    simp only [Fam.qT_symb, ← add_mul]
    --> ⊢ (∑ x ∈ range 3, ∑ k ∈ range 2, rexp (-((F x).b + (F x).bb k) * ‖ξ‖ ^ 2) * ∑ l ∈ range (2 * (F x).H + (F x).nb), (‖ξ‖ ^ 2) ^ l * (F x).oc k l) * st.nk ξ ≤ (-μ + 2 * π ^ 2 * ‖ξ‖ ^ 2) * st.nk ξ
    exact mul_le_mul_of_nonneg_right (h1 _ (sq_nonneg _)) (st.nk_nonneg ξ)
  --> l1 : v1 ≤ -μ * ↑st.N + kinetic st.ψ
  have iq : HI (fun z => ∑ s ∈ range 3, ((F s).qT (hb s) (hx s) (st.g1 z) + (F s).q2 (hb s) (st.g2 z))) (v1 + v2) := by
    simp only [sum_add_distrib]; /-> ⊢ HI (fun z => ∑ x ∈ range 3, (F x).qT ⋯ ⋯ (st.g1 z) + ∑ x ∈ range 3, (F x).q2 ⋯ (st.g2 z)) (v1 + v2) -/ exact i1.add i2
  have so (s z) := (F s).sos (hb s) (hx s) fun r hr => st.t2 z (hν s r hr)
  --> so : ∀ (s : ℕ) (z : Space), 0 ≤ (F s).qT ⋯ ⋯ (st.g1 z) + (F s).q2 ⋯ (st.g2 z) + (F s).cst ∧ 0 ≤ (F s).qT ⋯ ⋯ (st.g1 z) + (F s).q2 ⋯ (st.g2 z) - (F s).q1 ⋯ ⋯ (st.g1 z)
  have a1 := integral_mono (μ := volume.restrict (box (0 - R) (side * m + R))) (integrable_const (∑ s ∈ range 3, -(F s).cst)) iq.1.restrict
    fun z => sum_le_sum fun s _ => by linarith [(so s z).1]
  --> a1 : ∫ (x : Space) in box (0 - R) (side * ↑m + R), ∑ s ∈ range 3, -(F s).cst ≤ ∫ (x : Space) in box (0 - R) (side * ↑m + R), ∑ s ∈ range 3, ((F s).qT ⋯ ⋯ (st.g1 x) + (F s).q2 ⋯ (st.g2 x))
  have a2 := integral_mono (μ := volume.restrict (box (0 - R) (side * m + R))ᶜ) i0.1.restrict iq.1.restrict
    fun z => sum_le_sum fun s _ => sub_nonneg.1 (so s z).2
  --> a2 : ∫ (x : Space) in (box (0 - R) (side * ↑m + R))ᶜ, ∑ i ∈ range 3, (F i).q1 ⋯ ⋯ (st.g1 x) ≤ ∫ (x : Space) in (box (0 - R) (side * ↑m + R))ᶜ, ∑ s ∈ range 3, ((F s).qT ⋯ ⋯ (st.g1 x) + (F s).q2 ⋯ (st.g2 x))
  have a3 := (integral_add_compl (box_meas (0 - R) (side * m + R)) iq.1).trans iq.2
  --> a3 : ∫ (x : Space) in box (0 - R) (side * ↑m + R), ∑ s ∈ range 3, ((F s).qT ⋯ ⋯ (st.g1 x) + (F s).q2 ⋯ (st.g2 x)) ∂volume + ∫ (x : Space) in (box (0 - R) (side * ↑m + R))ᶜ, ∑ s ∈ range 3, ((F s).qT ⋯ ⋯ (st.g1 x) + (F s).q2 ⋯ (st.g2 x)) ∂volume = v1 + v2
  have a4 := (abs_le.1 (hR (box 0 (side * m)) (box (0 - R) (side * m + R))ᶜ (box_meas _ _) (box_meas _ _).compl
    (fun y hy z hz => not_le.1 fun h => hz (box_near hy h)) st)).1
  --> a4 : -(δ / 3 * ↑st.N + C * st.out (box 0 (side * ↑m))) ≤ ∫ (z : Space) in (box (0 - R) (side * ↑m + R))ᶜ, ∑ i ∈ range 3, (F i).q1 ⋯ ⋯ (st.g1 z)
  rw [setIntegral_const, box_real (by nlinarith [m.cast_nonneg (α := ℝ)]), smul_eq_mul, sum_neg_distrib,
    show side * m + R - (0 - R) = m * (side + 2 * R / m) by field_simp; ring, mul_pow] at a1
  --> a1 : ↑m ^ 2 * (side + 2 * R / ↑m) ^ 2 * -∑ x ∈ range 3, (F x).cst ≤ …
  have a5 := mul_le_mul_of_nonneg_left hl.le (sq_nonneg (m : ℝ))
  --> a5 : ↑m ^ 2 * ((∑ s ∈ range 3, (F s).cst) * (side + 2 * R / ↑m) ^ 2) ≤ ↑m ^ 2 * ((∑ s ∈ range 3, (F s).cst) * (side + 0) ^ 2 + δ / 3)
  have j := ((HI.sum univ fun i _ => HI.sum (Iio i) fun j _ => ⟨iw i j, rfl⟩).add
    ((HI.sum univ fun i _ => ⟨st.ind_int (box_meas 0 (side * m)) i, rfl⟩).mul C)).add
    (HI.mul (m ^ 2 * (-(α + π / side ^ 2 / α) / √π - δ / 3)) ⟨st.cc.sq, hψ.2.2.2⟩)
  --> j : HI (fun z => ∑ a, ∑ a_1 < a, (P.U ‖z a - z a_1‖)⁻¹ * ψ z ^ 2 + C * ∑ a, (box 0 (side * ↑m))ᶜ.indicator 1 (z a) * st.ψ z ^ 2 + ↑m ^ 2 * (-(α + π / side ^ 2 / α) / √π - δ / 3) * st.ψ z ^ 2) (((∑ a, ∑ a_1 < a, ∫ (x : Fin (m ^ 2) → Space), (P.U ‖x a - x a_1‖)⁻¹ * ψ x ^ 2) + C * ∑ a, ∫ (x : Cf st.N), (box 0 (side * ↑m))ᶜ.indicator 1 (x a) * st.ψ x ^ 2) + ↑m ^ 2 * (-(α + π / side ^ 2 / α) / √π - δ / 3) * 1)
  have a6 := j.2.symm.trans_le (integral_mono_ae j.1 (coulomb_int m (f := fun x => ψ x ^ 2) (hψ.1.continuous.pow 2) (hψ.2.1.comp_left (g := fun x : ℝ => x ^ 2) (by simp)))
    ((ae_inj _).mono fun x hx => by
      --> x : Fin (m ^ 2) → Space;  hx : Function.Injective x
      --> ⊢ (fun z => ∑ a, ∑ a_1 < a, (P.U ‖z a - z a_1‖)⁻¹ * ψ z ^ 2 + C * ∑ a, (box 0 (side * ↑m))ᶜ.indicator 1 (z a) * st.ψ z ^ 2 + ↑m ^ 2 * (-(α + π / side ^ 2 / α) / √π - δ / 3) * st.ψ z ^ 2) x ≤ (fun x => coulomb m x * ψ x ^ 2) x
      refine le_trans ?_ (mul_le_mul_of_nonneg_right (cl x hx) (sq_nonneg (ψ x)))
      --> ⊢ … ≤ (∑ i, ∑ j < i, wsr α ‖x i - x j‖ + C * nout (box 0 (side * ↑m)) x + ↑m ^ 2 * (-(α + π / side ^ 2 / α) / √π - δ / 3)) * ψ x ^ 2
      simp only [add_mul, sum_mul, nout, mul_assoc C]
      --> ⊢ ∑ a, ∑ a_1 < a, (P.U ‖x a - x a_1‖)⁻¹ * ψ x ^ 2 + C * ∑ a, (box 0 (side * ↑m))ᶜ.indicator 1 (x a) * st.ψ x ^ 2 + … * st.ψ x ^ 2 ≤ ∑ x_1, ∑ i < x_1, wsr α ‖x x_1 - x i‖ * ψ x ^ 2 + C * ∑ i, (box 0 (side * ↑m))ᶜ.indicator 1 (x i) * ψ x ^ 2 + … * ψ x ^ 2
      refine add_le_add (add_le_add (sum_le_sum fun i _ => sum_le_sum fun j hj => mul_le_mul_of_nonneg_right ?_ (sq_nonneg _)) le_rfl) le_rfl
      --> i : Fin (m ^ 2);  x✝ : i ∈ univ;  j : Fin (m ^ 2);  hj : j ∈ Iio i
      --> ⊢ (P.U ‖x i - x j‖)⁻¹ ≤ wsr α ‖x i - x j‖
      exact (inv_le_iff_one_le_mul₀' (c0.trans_le (Ul _))).2 (hU _ (norm_sub_pos_iff.2 (hx.ne (mem_Iio.1 hj).ne')))))
  --> a6 : ((∑ a, ∑ a_1 < a, ∫ (x : Fin (m ^ 2) → Space), (P.U ‖x a - x a_1‖)⁻¹ * ψ x ^ 2) + C * ∑ a, ∫ (x : Cf st.N), (box 0 (side * ↑m))ᶜ.indicator 1 (x a) * st.ψ x ^ 2) + ↑m ^ 2 * (-(α + π / side ^ 2 / α) / √π - δ / 3) * 1 ≤ ∫ (x : Fin (m ^ 2) → Space), coulomb m x * ψ x ^ 2
  simp only [St.out, st, Nat.cast_pow] at a1 a2 a3 a4 a6 l1 l2
  --> a1 : … ≤ ∫ (x : Space) in box (0 - R) (side * ↑m + R), ∑ x_1 ∈ range 3, ((F x_1).qT ⋯ ⋯ ({ N := m ^ 2, ψ := ψ, h := hψ }.g1 x) + (F x_1).q2 ⋯ ({ N := m ^ 2, ψ := ψ, h := hψ }.g2 x))
  --> a2 : ∫ (x : Space) in (box (0 - R) (side * ↑m + R))ᶜ, ∑ x_1 ∈ range 3, (F x_1).q1 ⋯ ⋯ ({ N := m ^ 2, ψ := ψ, h := hψ }.g1 x) ≤ ∫ (x : Space) in (box (0 - R) (side * ↑m + R))ᶜ, ∑ x_1 ∈ range 3, ((F x_1).qT ⋯ ⋯ ({ N := m ^ 2, ψ := ψ, h := hψ }.g1 x) + (F x_1).q2 ⋯ ({ N := m ^ 2, ψ := ψ, h := hψ }.g2 x))
  --> a3 : ∫ (x : Space) in box (0 - R) (side * ↑m + R), ∑ x_1 ∈ range 3, ((F x_1).qT ⋯ ⋯ ({ N := m ^ 2, ψ := ψ, h := hψ }.g1 x) + (F x_1).q2 ⋯ ({ N := m ^ 2, ψ := ψ, h := hψ }.g2 x)) ∂volume + ∫ (x : Space) in (box (0 - R) (side * ↑m + R))ᶜ, ∑ x_1 ∈ range 3, ((F x_1).qT ⋯ ⋯ ({ N := m ^ 2, ψ := ψ, h := hψ }.g1 x) + (F x_1).q2 ⋯ ({ N := m ^ 2, ψ := ψ, h := hψ }.g2 x)) ∂volume = v1 + v2
  --> a4 : -(δ / 3 * ↑m ^ 2 + C * ∑ x, ∫ (x_1 : Cf (m ^ 2)), (box 0 (side * ↑m))ᶜ.indicator 1 (x_1 x) * ψ x_1 ^ 2) ≤ ∫ (z : Space) in (box (0 - R) (side * ↑m + R))ᶜ, ∑ x ∈ range 3, (F x).q1 ⋯ ⋯ ({ N := m ^ 2, ψ := ψ, h := hψ }.g1 z)
  --> a6 : (… + C * ∑ x, ∫ (x_1 : Cf (m ^ 2)), (box 0 (side * ↑m))ᶜ.indicator 1 (x_1 x) * ψ x_1 ^ 2) + … ≤ …
  --> l1 : v1 ≤ -μ * ↑m ^ 2 + kinetic ψ
  --> l2 : v2 ≤ ∑ x, ∑ x_1 < x, ∫ (x_2 : Cf (m ^ 2)), (P.U ‖x_2 x - x_2 x_1‖)⁻¹ * ψ x_2 ^ 2
  rw [energy]
  --> ⊢ ↑m ^ 2 * bound ≤ kinetic ψ + ∫ (x : Fin (m ^ 2) → Space), coulomb m x * ψ x ^ 2
  linear_combination a1 + a2 + a3 + a4 + a5 + a6 + l1 + l2 + (m : ℝ) ^ 2 * e
end EG
end

/-! The facts of numerics.py are such a certificate. -/
noncomputable section
namespace EG
open Real Finset
def fam0 : Fam := ⟨Numerics.H_0, Numerics.R_0, Numerics.R1_0, Numerics.nb_0, Numerics.b_0, Numerics.bx_0, Numerics.L_0, Numerics.nu_0, Numerics.cm_0, Numerics.lamm_0, Numerics.beta_0, Numerics.Lc_0, Numerics.hf_0, Numerics.unB_0, Numerics.wB_0, Numerics.idx_0⟩
def fam1 : Fam := ⟨Numerics.H_1, Numerics.R_1, Numerics.R1_1, Numerics.nb_1, Numerics.b_1, Numerics.bx_1, Numerics.L_1, Numerics.nu_1, Numerics.cm_1, Numerics.lamm_1, Numerics.beta_1, Numerics.Lc_1, Numerics.hf_1, Numerics.unB_1, Numerics.wB_1, Numerics.idx_1⟩
def fam2 : Fam := ⟨Numerics.H_2, Numerics.R_2, Numerics.R1_2, Numerics.nb_2, Numerics.b_2, Numerics.bx_2, Numerics.L_2, Numerics.nu_2, Numerics.cm_2, Numerics.lamm_2, Numerics.beta_2, Numerics.Lc_2, Numerics.hf_2, Numerics.unB_2, Numerics.wB_2, Numerics.idx_2⟩
def blk4 : Blk := ⟨Numerics.n_b4, Numerics.ns_b4, Numerics.nT_b4, Numerics.c0_b4, Numerics.c1_b4, Numerics.D_b4, Numerics.e_b4, Numerics.T_b4, Numerics.wt_b4, Numerics.P_b4⟩
theorem kr0 : Numerics.kr = kr := rfl
theorem cp0 : Numerics.cp_0 = fam0.cp := rfl
theorem h2t0 : Numerics.h2t_0 = fam0.h2t := by
  unfold Numerics.h2t_0 Numerics.h2x_0 Numerics.h2f_0 Numerics.h2s_0 Numerics.both_0; rw [cp0]; rfl
theorem At0 : Numerics.At_0 = fam0.At := by
  unfold Numerics.At_0; rw [kr0, h2t0]; rfl
theorem Wt0 : Numerics.Wt_0 = fam0.Wt := by
  unfold Numerics.Wt_0 Numerics.KA_0 Numerics.Au_0; rw [kr0, At0]; rfl
theorem LWL0 : Numerics.LWL_0 = fam0.LWL := by
  unfold Numerics.LWL_0 Numerics.WLt_0 Numerics.WL_0; rw [Wt0]; rfl
theorem oc0 : Numerics.oc_0 = fam0.oc := rfl
theorem cst0 : Numerics.cst_0 = fam0.cst := rfl
theorem cp1 : Numerics.cp_1 = fam1.cp := rfl
theorem h2t1 : Numerics.h2t_1 = fam1.h2t := …  -- left out, as it's much like another proof
theorem At1 : Numerics.At_1 = fam1.At := by
  unfold Numerics.At_1; rw [kr0, h2t1]; rfl
theorem Wt1 : Numerics.Wt_1 = fam1.Wt := by
  unfold Numerics.Wt_1 Numerics.KA_1 Numerics.Au_1; rw [kr0, At1]; rfl
theorem LWL1 : Numerics.LWL_1 = fam1.LWL := by
  unfold Numerics.LWL_1 Numerics.WLt_1 Numerics.WL_1; rw [Wt1]; rfl
theorem oc1 : Numerics.oc_1 = fam1.oc := rfl
theorem cst1 : Numerics.cst_1 = fam1.cst := rfl
theorem cp2 : Numerics.cp_2 = fam2.cp := rfl
theorem h2t2 : Numerics.h2t_2 = fam2.h2t := …  -- left out, as it's much like another proof
theorem At2 : Numerics.At_2 = fam2.At := by
  unfold Numerics.At_2; rw [kr0, h2t2]; rfl
theorem Wt2 : Numerics.Wt_2 = fam2.Wt := by
  unfold Numerics.Wt_2 Numerics.KA_2 Numerics.Au_2; rw [kr0, At2]; rfl
theorem LWL2 : Numerics.LWL_2 = fam2.LWL := by
  unfold Numerics.LWL_2 Numerics.WLt_2 Numerics.WL_2; rw [Wt2]; rfl
theorem oc2 : Numerics.oc_2 = fam2.oc := rfl
theorem cst2 : Numerics.cst_2 = fam2.cst := rfl
def fam : ℕ → Fam
  | 0 => fam0
  | 1 => fam1
  | _ => fam2
theorem fam_all {p : Fam → Prop} (h0 : p fam0) (h1 : p fam1) (h2 : p fam2) : ∀ s, p (fam s)
  | 0 => h0
  | 1 => h1
  | _ + 2 => h2
def pot : Pot := ⟨Numerics.nU, Numerics.uc, Numerics.ua, Numerics.up⟩
theorem fam_b {s : ℕ} (h : s < 3) : (fam s).b = Numerics.fb s := by interval_cases s <;> rfl
theorem fam_H {s : ℕ} (h : s < 3) : (fam s).H = Numerics.fH s := by interval_cases s <;> rfl
theorem fam_Lam {s : ℕ} (h : s < 3) (k p : ℕ) (μ : Ix) : (fam s).Lam k p μ = Numerics.Lam k p s μ.1 μ.2 := by interval_cases s <;> rfl

theorem from_facts (h : Facts) : Claim (-0.3052149) := by
  obtain ⟨⟨hα, hx, hb⟩, ⟨hn, p0, p1, hP⟩, ⟨u1, u2⟩, u3, pl, hG, f0, f1, f2, k0, k1, k2, k3, k4, ⟨n0, n1, n2⟩, hB, -⟩ := h
  --> hα : 0 < Numerics.alpha;  hx : 0 < Numerics.par 2;  hb : ∀ s < 3, 0 < Numerics.fb s
  --> hn : 1 < Numerics.nU;  p0 : Numerics.up 0 = 0;  p1 : Numerics.up 1 = 0
  --> hP : ∀ l < Numerics.nU, 0 < Numerics.uc l ∧ 0 ≤ Numerics.ua l ∧ ∀ s < 3, Numerics.ua l < π ^ 2 / Numerics.fb s
  --> u1 : (1.1 * Numerics.alpha) ^ 2 ≤ Numerics.ua 1
  --> u2 : 1 ≤ Numerics.uc 1 * (2 / √π * (Numerics.alpha / 10)) * rexp ((Numerics.ua 1 - (1.1 * Numerics.alpha) ^ 2) * Numerics.rr Numerics.nr ^ 2)
  --> u3 : ∀ i < Numerics.nr, Numerics.rr (i + 1) ≤ Numerics.U (Numerics.rr i) * (1 - Numerics.erf (Numerics.alpha * Numerics.rr (i + 1)))
  --> pl : ∀ s < 3, ∀ i < 2 * Numerics.fH s - 1, ∀ j < 2 * Numerics.fH s - 1, Numerics.place s i j < Numerics.size 3 ∧ Numerics.who (Numerics.place s i j) 0 = s ∧ Numerics.who (Numerics.place s i j) 1 = i ∧ Numerics.who (Numerics.place s i j) 2 = j
  --> hG : Numerics.psd (Numerics.size 3) fun x y => ∑ k ∈ range 4, ∑ p ∈ range (Numerics.bsize k), Numerics.Lamt x k p * Numerics.Lamt y k p - Numerics.gram (Numerics.who x 0) (Numerics.who x 1) (Numerics.who x 2) (Numerics.who y 0) (Numerics.who y 1) (Numerics.who y 2)
  --> n0 : ∀ r < Numerics.R_0, 4 ≤ Numerics.nu_0 r;  n1 : ∀ r < Numerics.R_1, 4 ≤ Numerics.nu_1 r
  --> n2 : ∀ r < Numerics.R_2, 4 ≤ Numerics.nu_2 r
  --> hB : -0.3052149 < Numerics.mu - (Numerics.cst_0 + Numerics.cst_1 + Numerics.cst_2) * (π * 2 ^ 2) - (Numerics.alpha + 1 / 2 ^ 2 / Numerics.alpha) / √π
  have hP' : ∀ l < pot.n, 0 < pot.c l ∧ 0 ≤ pot.a l := fun l h => ⟨(hP l h).1, (hP l h).2.1⟩
  refine final fam pot Numerics.bsize (α := Numerics.alpha) (μ := Numerics.mu) hα (fam_all (p := Fam.OK) f0 f1 f2)
    (fam_all (p := fun F => 0 < F.b) (hb 0 (by omega)) (hb 1 (by omega)) (hb 2 (by omega))) (fam_all (p := fun F => 0 < F.bx) hx hx hx)
    (fam_all (p := fun F => ∀ r < F.R, kinds ≤ F.nu r) (fun r h => le_trans (by norm_num [kinds]) (n0 r h))
      (fun r h => le_trans (by norm_num [kinds]) (n1 r h)) fun r h => le_trans (by norm_num [kinds]) (n2 r h)) ?_ hP' (Nat.zero_lt_one.trans hn) p0
    (fam_all (p := fun F => ∀ l < pot.n, pot.a l < π ^ 2 / F.b) (fun l h => (hP l h).2.2 0 (by omega)) (fun l h => (hP l h).2.2 1 (by omega)) fun l h => (hP l h).2.2 2 (by omega))
    (fun r hr => pot.one_le hP' hn p1 hα Numerics.rr Numerics.nr (by simp [Numerics.rr]) (fun _ => sq_nonneg _) u1 u2 u3 hr) ?_ ?_ ?_ ?_
  --> ⊢ ∀ (s k : ℕ), k < 4 → ∀ (p : ℕ), (fam s).am k p % 2 = k / 2
  · have : ∀ k < 4, ∀ p, Numerics.am k p % 2 = k / 2 := fun k h p => by unfold Numerics.am; /-> k : ℕ;  h : k < 4;  p : ℕ  ⊢ (2 * Numerics.halfm k p + k / 2) % 2 = k / 2 -/ omega
    exact fam_all (p := fun F => ∀ k < 4, ∀ p, F.am k p % 2 = k / 2) this this this
  --> ⊢ ∀ (c : (_ : ℕ) × Ix → ℝ), 0 ≤ ∑ a ∈ (range 3).sigma fun s => Os (2 * (fam s).H - 1), c a * ∑ b ∈ (range 3).sigma fun s => Os (2 * (fam s).H - 1), c b * (∑ k ∈ range 4, ∑ p ∈ range (Numerics.bsize k), (fam a.fst).Lam k p a.snd * (fam b.fst).Lam k p b.snd - pot.gram (fam a.fst).b (fam b.fst).b a.snd.1 a.snd.2 b.snd.1 b.snd.2)
  · intro c
    --> c : (_ : ℕ) × Ix → ℝ
    have s3 {a} (h : a ∈ (range 3).sigma fun s => Os (2 * (fam s).H - 1)) : a.1 < 3 := mem_range.1 (mem_sigma.1 h).1
    have p (a) (h : a ∈ (range 3).sigma fun s => Os (2 * (fam s).H - 1)) :=
      pl a.1 (s3 h) a.2.1 (fam_H (s3 h) ▸ (mem_Os.1 (mem_sigma.1 h).2).1) a.2.2 (fam_H (s3 h) ▸ (mem_Os.1 (mem_sigma.1 h).2).2)
    --> p : ∀ a ∈ (range 3).sigma fun s => Os (2 * (fam s).H - 1), Numerics.place a.fst a.snd.1 a.snd.2 < Numerics.size 3 ∧ Numerics.who (Numerics.place a.fst a.snd.1 a.snd.2) 0 = a.fst ∧ Numerics.who (Numerics.place a.fst a.snd.1 a.snd.2) 1 = a.snd.1 ∧ Numerics.who (Numerics.place a.fst a.snd.1 a.snd.2) 2 = a.snd.2
    refine (psd_comp hG _ (fun a => Numerics.place a.1 a.2.1 a.2.2) (fun a h => (p a h).1) c).trans_eq
      (sum_congr rfl fun a ha => congrArg _ (sum_congr rfl fun b hb => congrArg _ ?_))
    --> a : (_ : ℕ) × Ix;  ha : a ∈ (range 3).sigma fun s => Os (2 * (fam s).H - 1);  b : (_ : ℕ) × Ix
    --> hb : b ∈ (range 3).sigma fun s => Os (2 * (fam s).H - 1)  ⊢ (long)
    simp only [Numerics.Lamt, (p a ha).2, (p b hb).2, fam_Lam (s3 ha), fam_Lam (s3 hb), fam_b (s3 ha), fam_b (s3 hb)]
    --> ⊢ ∑ x ∈ range 4, ∑ x_1 ∈ range (Numerics.bsize x), Numerics.Lam x x_1 a.fst a.snd.1 a.snd.2 * Numerics.Lam x x_1 b.fst b.snd.1 b.snd.2 - Numerics.gram a.fst a.snd.1 a.snd.2 b.fst b.snd.1 b.snd.2 = ∑ x ∈ range 4, ∑ x_1 ∈ range (Numerics.bsize x), Numerics.Lam x x_1 a.fst a.snd.1 a.snd.2 * Numerics.Lam x x_1 b.fst b.snd.1 b.snd.2 - pot.gram (Numerics.fb a.fst) (Numerics.fb b.fst) a.snd.1 a.snd.2 b.snd.1 b.snd.2
    rfl
  --> ⊢ ∀ k < 4, ∀ t ≥ 0, ∀ (x : ℕ → ℝ), (∑ s ∈ range 3, rexp (-(4 * (fam s).b) * t) * ∑ l ∈ range (4 * (fam s).H - 3), t ^ l * qf (Numerics.bsize k) x fun p q => (fam s).LWL k p q l) ≤ (1 / 2 + 0 * t) * ∑ p ∈ range (Numerics.bsize k), x p ^ 2
  · intro k hk t ht x
    --> k : ℕ;  hk : k < 4;  t : ℝ;  ht : t ≥ 0;  x : ℕ → ℝ
    let B : Blk := ⟨Numerics.bsize k, 3, Numerics.nnode k, 1 / 2, 0, fun s => 4 * Numerics.fH s - 3, fun s => 4 * Numerics.fb s, Numerics.node k, Numerics.weight k,
      fun s p q l => if l < 4 * Numerics.fH s - 3 then (if s = 0 then Numerics.LWL_0 k p q l else if s = 1 then Numerics.LWL_1 k p q l else Numerics.LWL_2 k p q l) else 0⟩
    have ok : B.OK := by
      obtain rfl | rfl | rfl | rfl : k = 0 ∨ k = 1 ∨ k = 2 ∨ k = 3 := by clear * - hk; omega
      exacts [k0, k1, k2, k3]
    refine le_trans (le_of_eq (sum_congr rfl fun s hs => ?_)) (B.bound ok ht x)
    --> s : ℕ;  hs : s ∈ range 3
    --> ⊢ (rexp (-(4 * (fam s).b) * t) * …) = rexp (-B.e s * t) * ∑ l ∈ range (B.D s), t ^ l * qf B.n x fun p q => B.P s p q l
    replace hs : s < 3 := mem_range.1 hs
    rw [fam_b hs, fam_H hs]
    --> ⊢ (rexp (-(4 * Numerics.fb s) * t) * ∑ l ∈ range (4 * Numerics.fH s - 3), …) = …
    refine congrArg _ (sum_congr rfl fun l hl => congrArg _ (congrArg _ (funext₂ fun p q => .trans ?_ (if_pos (mem_range.1 hl)).symm)))
    --> l : ℕ;  hl : l ∈ range (B.D s);  p q : ℕ
    --> ⊢ (fam s).LWL k p q l = if s = 0 then Numerics.LWL_0 k p q l else if s = 1 then Numerics.LWL_1 k p q l else Numerics.LWL_2 k p q l
    clear * - hs
    interval_cases s <;> simp [fam, LWL0, LWL1, LWL2]
  --> ⊢ ∀ t ≥ 0, ∑ s ∈ range 3, ∑ k ∈ range 2, rexp (-((fam s).b + (fam s).bb k) * t) * ∑ l ∈ range (2 * (fam s).H + (fam s).nb), t ^ l * (fam s).oc k l ≤ -Numerics.mu + 2 * π ^ 2 * t
  · intro t ht
    --> t : ℝ;  ht : t ≥ 0
    have := blk4.bound k4 ht fun _ => 1
    --> this : (∑ s ∈ range blk4.ns, rexp (-blk4.e s * t) * ∑ l ∈ range (blk4.D s), t ^ l * qf blk4.n (fun x => 1) fun p q => blk4.P s p q l) ≤ (blk4.c0 + blk4.c1 * t) * ∑ p ∈ range blk4.n, 1 ^ 2
    simp only [blk4, Numerics.n_b4, Numerics.ns_b4, qf, sum_range_one, one_mul, mul_one, one_pow, Numerics.P_b4, oc0, oc1, oc2] at this
    --> this : (∑ s ∈ range 6, rexp (-Numerics.e_b4 s * t) * ∑ l ∈ range (Numerics.D_b4 s), t ^ l * if s / 2 = 0 then fam0.oc (s % 2) l else if s / 2 = 1 then fam1.oc (s % 2) l else fam2.oc (s % 2) l) ≤ Numerics.c0_b4 + Numerics.c1_b4 * t
    have e (f : ℕ → ℝ) : ∑ s ∈ range 6, f s = ∑ s ∈ range 3, ∑ k ∈ range 2, f (2 * s + k) := by simp [sum_range_succ, add_assoc]
    rw [e] at this
    --> this : (∑ s ∈ range 3, ∑ k ∈ range 2, rexp (-Numerics.e_b4 (2 * s + k) * t) * ∑ l ∈ range (Numerics.D_b4 (2 * s + k)), t ^ l * if (2 * s + k) / 2 = 0 then fam0.oc ((2 * s + k) % 2) l else if (2 * s + k) / 2 = 1 then fam1.oc ((2 * s + k) % 2) l else fam2.oc ((2 * s + k) % 2) l) ≤ Numerics.c0_b4 + Numerics.c1_b4 * t
    refine le_trans (le_of_eq (sum_congr rfl fun s hs => sum_congr rfl fun k hk => ?_)) this
    --> s : ℕ;  hs : s ∈ range 3;  k : ℕ;  hk : k ∈ range 2
    --> ⊢ … = rexp (-Numerics.e_b4 (2 * s + k) * t) * ∑ l ∈ range (Numerics.D_b4 (2 * s + k)), t ^ l * if (2 * s + k) / 2 = 0 then fam0.oc ((2 * s + k) % 2) l else if (2 * s + k) / 2 = 1 then fam1.oc ((2 * s + k) % 2) l else fam2.oc ((2 * s + k) % 2) l
    rw [mem_range] at hs hk
    --> hs : s < 3;  hk : k < 2  ⊢ … = (fun k => …) k
    clear * - hs hk
    interval_cases s <;> interval_cases k <;> rfl
  --> ⊢ -0.3052149 < Numerics.mu - (∑ s ∈ range 3, (fam s).cst) * (π * rs ^ 2) - (Numerics.alpha + 1 / rs ^ 2 / Numerics.alpha) / √π
  · rw [cst0, cst1, cst2] at hB
    --> hB : -0.3052149 < Numerics.mu - (fam0.cst + fam1.cst + fam2.cst) * (π * 2 ^ 2) - …
    simp only [sum_range_succ, sum_range_zero, zero_add, fam]
    --> ⊢ -0.3052149 < Numerics.mu - (fam0.cst + fam1.cst + fam2.cst) * (π * rs ^ 2) - …
    refine lt_of_le_of_lt (by norm_num) (hB.trans_eq ?_)
    --> ⊢ Numerics.mu - (fam0.cst + fam1.cst + fam2.cst) * (π * 2 ^ 2) - (Numerics.alpha + 1 / 2 ^ 2 / Numerics.alpha) / √π = …
    norm_num [rs]
end EG
end

theorem main : Facts → Claim (-0.3052149) := EG.from_facts
```
